# Energy of the cluster CHBe⁻: bounds proved in Lean

## Problem

I want rigorous lower and upper bounds on the ground-state energy of the cluster CHBe⁻, in hartree. It has 12 electrons, whose total spin is free. The Hamiltonian is the nonrelativistic Coulomb one, with fixed point nuclei, and the energy includes their repulsion. The Lean file below gives their positions in bohr.

## Result

The exact value is between -53.73105 and -53.17225. The bounds differ by 1% of the size of the lower one.

## The claim in Lean 4

```lean
import Mathlib

open MeasureTheory

abbrev Space := EuclideanSpace ℝ (Fin 3)

/-- `N` quantum particles: their masses, their potential energy, and a condition on their wave function. -/
structure Particles (N : ℕ) where
  mass : Fin N → ℝ
  potential : (Fin N → Space) → ℝ
  Allowed : ((Fin N → Space) → ℝ) → Prop

def Particles.IsState {N : ℕ} (S : Particles N) (ψ : (Fin N → Space) → ℝ) : Prop :=
  ContDiff ℝ (⊤ : ℕ∞) ψ ∧ HasCompactSupport ψ ∧ S.Allowed ψ ∧ ∫ x, ψ x ^ 2 = 1

noncomputable def kinetic {N : ℕ} (mass : Fin N → ℝ) (ψ : (Fin N → Space) → ℝ)
    (x : Fin N → Space) : ℝ :=
  ∑ i, ∑ k, fderiv ℝ ψ x (Pi.single i (EuclideanSpace.single k 1)) ^ 2 / (2 * mass i)

noncomputable def Particles.energy {N : ℕ} (S : Particles N) (ψ : (Fin N → Space) → ℝ) : ℝ :=
  ∫ x, (kinetic S.mass ψ x + S.potential x * ψ x ^ 2)

noncomputable def Particles.groundEnergy {N : ℕ} (S : Particles N) : ℝ :=
  sInf (S.energy '' {ψ | S.IsState ψ})

/-- The Pauli principle for electrons, of which the first `up` have spin up and the rest spin down. -/
def Pauli {N : ℕ} (up : ℕ) (ψ : (Fin N → Space) → ℝ) : Prop :=
  ∀ i j : Fin N, i ≠ j → (i.val < up ↔ j.val < up) → ∀ x, ψ (x ∘ Equiv.swap i j) = -ψ x

/-- The Coulomb energy of electrons at `x`, among nuclei given as (charge, position). -/
noncomputable def coulomb {N : ℕ} (nuclei : List (ℝ × Space)) (x : Fin N → Space) : ℝ :=
  ∑ i, ((∑ j ∈ Finset.Iio i, 1 / ‖x i - x j‖) - (nuclei.map fun n => n.1 / ‖x i - n.2‖).sum)

/-- The Coulomb repulsion of the nuclei, with each pair counted once. -/
noncomputable def nuclearRepulsion : List (ℝ × Space) → ℝ
  | [] => 0
  | n :: rest => (rest.map fun m => n.1 * m.1 / ‖n.2 - m.2‖).sum + nuclearRepulsion rest

/-- `N` electrons, `up` of them with spin up, among fixed nuclei. -/
noncomputable def molecule (N up : ℕ) (nuclei : List (ℝ × Space)) : Particles N where
  mass _ := 1
  potential x := coulomb nuclei x + nuclearRepulsion nuclei
  Allowed := Pauli up

/-- The same particles, with a further condition on their wave function. -/
def Particles.restrict {N : ℕ} (S : Particles N) (P : ((Fin N → Space) → ℝ) → Prop) : Particles N :=
  { S with Allowed := fun ψ => S.Allowed ψ ∧ P ψ }

/-- The same particles, with `V` added to their potential energy. -/
def Particles.perturb {N : ℕ} (S : Particles N) (V : (Fin N → Space) → ℝ) : Particles N :=
  { S with potential := fun x => S.potential x + V x }

/-- The energy levels, by the min-max principle. They are counted from 0, with multiplicity. -/
noncomputable def Particles.level {N : ℕ} (S : Particles N) (k : ℕ) : ℝ :=
  sInf {E | ∃ ψ : Fin (k + 1) → (Fin N → Space) → ℝ, ∀ c : Fin (k + 1) → ℝ, ∑ a, c a ^ 2 = 1 →
    S.IsState (∑ a, c a • ψ a) ∧ S.energy (∑ a, c a • ψ a) ≤ E}

noncomputable def mean {N : ℕ} (f ψ : (Fin N → Space) → ℝ) : ℝ :=
  ∫ x, f x * ψ x ^ 2

/-- The value of `A` in the ground state, or its least value if there are several: the lower limit of
`A ψ` as the energy of `ψ` tends to the lowest. -/
noncomputable def Particles.groundValue {N : ℕ} (S : Particles N) (A : ((Fin N → Space) → ℝ) → ℝ) : ℝ :=
  sSup {a | ∃ ε > 0, ∀ ψ, S.IsState ψ → S.energy ψ ≤ S.groundEnergy + ε → a ≤ A ψ}

noncomputable def nuclei : List (ℝ × Space) :=
  [(4, !₂[0, 0, -1.474]), (6, !₂[0, 0, 1.663]), (1, !₂[0, 0, -4.082])]

noncomputable def quantity : ℝ :=
  (molecule 12 6 nuclei).groundEnergy

def Claim (bound : ℝ) : Prop :=
  bound ≤ quantity
```

## Numerical facts

These assertions were checked in ball arithmetic. The proof assumes them, as the proposition `Facts` about exact real numbers, with their definitions in the namespace `Numerics`. A body of `...` stands for an array in the certificate.

```python
# Ragged tables: XF is the definition, XT stores it, and X reads XT after checking the key XK.
def Par(a: Nat) -> Real: ...
def Kw(a: Nat, b: Nat) -> Real: ...
def Ksd(a: Nat, b: Nat) -> Real: ...
def Cq(a: Nat, b: Nat) -> Real: ...
def Cz(a: Nat, b: Nat) -> Real: ...
def Cbl(a: Nat) -> Real: ...
def La(a: Nat) -> Real: ...
def Lb(a: Nat) -> Real: ...
def Ez(a: Nat) -> Real: ...
def Cd(a: Nat, b: Nat, c: Nat, d: Nat) -> Real: ...
def Bm(a: Nat, b: Nat, c: Nat) -> Real: ...
def Wone(a: Nat, b: Nat, c: Nat) -> Real: ...
def Lam(a: Nat, b: Nat, c: Nat, d: Nat) -> Real: ...
def Gl(a: Nat, b: Nat, c: Nat) -> Real: ...
def Gh(a: Nat) -> Real: ...
def Gr(a: Nat) -> Real: ...
def Ed(a: Nat, b: Nat) -> Real: ...
def Bk(a: Nat) -> Real: ...
def Cic(a: Nat) -> Real: ...
def Zc(a: Nat, b: Nat, c: Nat) -> Real: ...
def Gz(a: Nat, b: Nat) -> Real: ...
def Zs(a: Nat, b: Nat, c: Nat) -> Real: ...
def Xsc(a: Nat, b: Nat, c: Nat) -> Real: ...
def Dim(a: Nat) -> Nat: ...
def Kn(a: Nat) -> Nat: ...
def Gn(a: Nat) -> Nat: ...
def Nb(a: Nat) -> Nat: ...
def Ia(a: Nat, b: Nat) -> Nat: ...
def Iz(a: Nat, b: Nat) -> Nat: ...
def Np(a: Nat, b: Nat) -> Nat: ...
def Nq(a: Nat, b: Nat) -> Nat: ...
def Pix(a: Nat, b: Nat, c: Nat) -> Nat: ...
def Om(a: Nat, b: Nat) -> Nat: ...
def Ok(a: Nat, b: Nat) -> Nat: ...
def Fo(a: Nat, b: Nat) -> Nat: ...
def Mo(a: Nat) -> Nat: ...
def Rid(a: Nat, b: Nat, c: Nat, d: Nat, e: Nat) -> Nat: ...
def Rty(a: Nat, b: Nat) -> Nat: ...
def Zid(a: Nat, b: Nat, c: Nat) -> Nat: ...
def Zty(a: Nat, b: Nat) -> Nat: ...
def Rro(a: Nat, b: Nat) -> Nat: ...
def Zro(a: Nat, b: Nat) -> Nat: ...
def Ned(a: Nat) -> Nat: ...
def Blo(a: Nat, b: Nat) -> Nat: ...
def Bhi(a: Nat, b: Nat) -> Nat: ...
def Bn(a: Nat) -> Nat: ...
def Do(a: Nat, b: Nat) -> Nat: ...
def Zi(a: Nat, b: Nat, c: Nat) -> Nat: ...
def Zn(a: Nat, b: Nat) -> Nat: ...
def Zr(a: Nat, b: Nat) -> Nat: ...
def Zo(a: Nat, b: Nat) -> Nat: ...
def Lby(a: Nat, b: Nat) -> Nat: ...
def Xby(a: Nat, b: Nat) -> Nat: ...
def Xo(a: Nat, b: Nat) -> Nat: ...
def Pn(a: Nat) -> Nat: ...
def Pp(a: Nat, b: Nat) -> Nat: ...
def Pq(a: Nat, b: Nat) -> Nat: ...
Ck=Par(0)
Kap=Par(1)
Del=Par(2)
Cc=Par(3)
Th1=Par(4)
Th2=Par(5)
Kap0=Par(6)
EpG=Par(7)
Rad=Par(8)
Cu=Par(9)
Znn=Par(10)
Nlo=Dim(0)
Nbx=Dim(1)
Ndet=Dim(2)
Na=Dim(3)
Nz=Dim(4)
Enuc=24/3.137+4/2.608+6/5.745
def Eps(a: Nat) -> Real: ...
def Zq(c: Nat) -> Real:
    return 4 if c==0 else 6 if c==1 else 1
def Zp(c: Nat) -> Real:
    return -1.474 if c==0 else 1.663 if c==1 else -4.082
@table(7,80)
def Ks(k: Nat, j: Nat) -> Real:
    return abs(Ksd(k,j))
@table(Na)
def Ea(i: Nat) -> Real:
    return exp(La(i))
@table(Nz)
def Eb(i: Nat) -> Real:
    return exp(Lb(i))
def Am(m: Nat) -> Nat:
    return (m-7)+(7-m)
def Dl(i: Nat, j: Nat) -> Nat:
    return 1 if i==j else 0
def Nhi() -> Nat:
    return Kn(0)-Nlo
def Sn(t: Nat) -> Real:
    return 1 if t%2==0 else -1
assert 0<Del and 0<Th1 and 0<Th2 and 0<Kap0 and 0<=EpG and 0<=Znn and 0<=Eps(0) and 0<=Eps(2) and Ck+88*Eps(0)<=1/2 and 1/2+88*Eps(2)<=Cu and Nlo<=Kn(0)
assert all(( 0<Ks(0,Nlo+g) and 0<=Kw(0,Nlo+g)) for g in range(Nhi()))
assert Th1+Th2+2*sum((11*Kw(0,Nlo+g)*(2/Ks(0,Nlo+g))) for g in range(Nhi()))<=Ck
assert all((0<Ks(4,j) and 0<=Kw(4,j)) for j in range(Kn(4)))
assert all((0<Ks(5,j)) for j in range(Kn(5)))

# Sums of Gaussians against 1/r and 1/(r^2+k), on grids.
def Grid(k: Nat, i: Nat) -> Real:
    return Gr(k)*(exp(abs(Gh(k))*i)-1)
def Tlo(w: Real, s: Real, u: Real, v: Real) -> Real:
    return w*exp(-s*(v if 0<=w else u))
def Low(k: Nat, u: Real, v: Real) -> Real:
    return sum((Tlo(Kw(k,j),Ks(k,j),u,v)) for j in range(Kn(k)))
def Linf(k: Nat, u: Real) -> Real:
    return sum((Kw(k,j) if Ks(k,j)==0 else min(0,Kw(k,j)*exp(-Ks(k,j)*u))) for j in range(Kn(k)))
def Uinf(k: Nat, u: Real) -> Real:
    return sum((max(0,Kw(k,j)*exp(-Ks(k,j)*u))) for j in range(Kn(k)))
def Gd(k: Nat, i: Nat) -> Real:
    return abs(Grid(k,i))
def Maj(k: Nat, a: Real, b: Real) -> Real:
    l=Low(k,a**2,b**2)
    return min(l,a*l+Eps(k)/b-1)
def Mino(k: Nat, y: Nat, c: Real, a: Real, b: Real) -> Real:
    l=Low(y,a**2,b**2)
    return min(l,1-b*(Low(k,b**2,a**2)-c+1/l))
assert all((0<Maj(0,Gd(0,i),Gd(0,i+1))) for i in range(Gn(0))) and 1<=Gd(0,Gn(0))*Linf(0,Gd(0,Gn(0))**2)
assert all((0<Maj(2,Gd(2,i),Gd(2,i+1))) for i in range(Gn(2))) and 1<=Gd(2,Gn(2))*Linf(2,Gd(2,Gn(2))**2)
assert all((0<Mino(4,1,Cc,Gd(4,i),Gd(4,i+1))) for i in range(Gn(4))) and 0<Linf(1,Gd(4,Gn(4))**2) and Uinf(4,Gd(4,Gn(4))**2)-Cc+1/Linf(1,Gd(4,Gn(4))**2)<=0
assert all((0<Mino(3,6,Par(11),Gd(3,i),Gd(3,i+1))) for i in range(Gn(3))) and 0<Linf(6,Gd(3,Gn(3))**2) and Uinf(3,Gd(3,Gn(3))**2)-Par(11)+1/Linf(6,Gd(3,Gn(3))**2)<=0
assert all((1/(Gd(5,i)**2+Kap0)<=EpG+Low(5,Gd(5,i)**2,Gd(5,i+1)**2)) for i in range(Gn(5))) and 1/(Gd(5,Gn(5))**2+Kap0)<=EpG+Linf(5,Gd(5,Gn(5))**2)

# One-electron integrals. Operators: 0 identity, 1 -Laplacian, 2 screened potential, 3 its short-range rest, 4 potential for the upper bound.
def Ov(a: Real, b: Real) -> Real:
    return sqrt(pi/(a+b))**3
def Cb(j: Nat) -> Real:
    return exp(Cbl(j))
@table(5)
def Ng(k: Nat) -> Nat:
    return 1 if k==0 else 2 if k==1 else Nlo+Kn(4) if k==2 else Nhi() if k==3 else Kn(3)
def Ms(j: Nat) -> Real:
    return 2*Ks(4,j)*Cb(j)/(2*Ks(4,j)+Cb(j))
def Mw(j: Nat, c: Nat) -> Real:
    return Kw(4,j)*Cq(j,c)*Ov(2*Ks(4,j),Cb(j))/Ov(2*Ks(4,j),2*Ks(4,j))
def Mj(j: Nat) -> Real:
    return Kw(4,j)*sum((sum((Cq(j,c)*(Ov(Cb(j),Cb(j))*exp(-(Cb(j)*Cb(j)/(Cb(j)+Cb(j)))*(Cz(j,c)-Cz(j,d))**2))*Cq(j,d)) for d in range(3))) for c in range(3))/Ov(2*Ks(4,j),2*Ks(4,j))
@table(5,45)
def Os(k: Nat, g: Nat) -> Real:
    return 0 if k<2 else (Ks(0,g) if g<Nlo else Ms(g-Nlo)) if k==2 else Ks(0,Nlo+g) if k==3 else Ks(3,g)
@table(5,45,3)
def Ow(k: Nat, g: Nat, c: Nat) -> Real:
    return (-Zq(c)*Kw(0,g) if g<Nlo else Mw(g-Nlo,c)) if k==2 else Zq(c)*Kw(0,Nlo+g) if k==3 else -Zq(c)*Kw(3,g)
@table(5,45,3)
def Oz(k: Nat, g: Nat, c: Nat) -> Real:
    return Cz(g-Nlo,c) if k==2 and Nlo<=g else Zp(c)
def Ra(k: Nat, g: Nat, m: Nat, i: Nat) -> Real:
    return 4*Ea(i)*(m+1) if k==1 and g==0 else 1
def Rb(k: Nat, g: Nat, i: Nat) -> Real:
    return -4*Ea(i)**2 if k==1 and g==0 else 0
def Za(k: Nat, g: Nat, c: Nat, z: Nat) -> Real:
    return Ow(k,g,c) if 2<=k else 0 if 0<c else 2*Eb(z) if k==1 and g==1 else 1
def Zb(k: Nat, g: Nat, c: Nat, z: Nat) -> Real:
    return -4*Eb(z)**2 if k==1 and g==1 and c==0 else 0
def Zz(k: Nat, g: Nat, c: Nat, z: Nat) -> Real:
    return Ez(z) if k<2 else Oz(k,g,c)
def Rm(m: Nat, a: Real) -> Real:
    return pi*factorial(m)/a**(m+1)
def RRF(k: Nat, l: Nat, m: Nat, i: Nat, j: Nat, g: Nat, h: Nat) -> Real:
    a=Ea(i)+Ea(j)+Os(k,g)+Os(l,h)
    return Ra(k,g,m,i)*Ra(l,h,m,j)*Rm(m,a)+(Ra(k,g,m,i)*Rb(l,h,j)+Rb(k,g,i)*Ra(l,h,m,j))*Rm(m+1,a)+Rb(k,g,i)*Rb(l,h,j)*Rm(m+2,a)
def RRS(bb: Nat) -> Nat:
    m=bb//1%8
    l=bb//8%5
    k=bb//40%5
    return ((Dim(13+m))*(Dim(13+m))*(Ng(k))*(Ng(l))) if bb<200 and ((k<3 and l<3) or k==0 or l==0) else 0
@table(257)
def RRO(bb: Nat) -> Nat:
    return 0 if bb==0 else RRO(bb-1)+RRS(bb-1)
@table(RRO(200))
def RRK(xx: Nat) -> Nat:
    lo0=0
    lo1=lo0+128 if RRO(lo0+128)<=xx else lo0
    lo2=lo1+64 if RRO(lo1+64)<=xx else lo1
    lo3=lo2+32 if RRO(lo2+32)<=xx else lo2
    lo4=lo3+16 if RRO(lo3+16)<=xx else lo3
    lo5=lo4+8 if RRO(lo4+8)<=xx else lo4
    lo6=lo5+4 if RRO(lo5+4)<=xx else lo5
    lo7=lo6+2 if RRO(lo6+2)<=xx else lo6
    lo8=lo7+1 if RRO(lo7+1)<=xx else lo7
    bb=lo8
    m=bb//1%8
    l=bb//8%5
    k=bb//40%5
    re0=xx-RRO(bb)
    h=re0%(Ng(l))
    re1=re0//(Ng(l))
    g=re1%(Ng(k))
    re2=re1//(Ng(k))
    j=re2%(Dim(13+m))
    re3=re2//(Dim(13+m))
    i=re3%(Dim(13+m))
    re4=re3//(Dim(13+m))
    return k*1+l*8+m*64+i*1024+j*1048576+g*1073741824+h*1099511627776
@table(RRO(200))
def RRT(xx: Nat) -> Real:
    kk=RRK(xx)
    return RRF(kk//1%8,kk//8%8,kk//64%16,kk//1024%1024,kk//1048576%1024,kk//1073741824%1024,kk//1099511627776%1024)
def RR(k: Nat, l: Nat, m: Nat, i: Nat, j: Nat, g: Nat, h: Nat) -> Real:
    xx=RRO(((k)*(5)+l)*(8)+m)+(((i)*(Dim(13+m))+j)*(Ng(k))+g)*(Ng(l))+h
    kk=RRK(xx)
    return RRT(xx) if kk//1%8==k and kk//8%8==l and kk//64%16==m and kk//1024%1024==i and kk//1048576%1024==j and kk//1073741824%1024==g and kk//1099511627776%1024==h else RRF(k,l,m,i,j,g,h)
def Zpol(a: Real, b: Real, c: Real, d: Real, x: Real, y: Real, v: Real) -> Real:
    return a*c if b==0 and d==0 else a*c+a*d*(y**2+v)+b*c*(x**2+v)+b*d*(x**2*y**2+(x**2+4*x*y+y**2)*v+3*v**2)
def Zone(a: Real, b: Real, c: Real, d: Real, t: Real, p: Real, q: Real, s: Real, x: Real, r: Real, y: Real) -> Real:
    u=s*x
    v=r*y
    w=p+u+v
    z=w/t
    return Zpol(a,b,c,d,z-x,z-y,1/(2*t))*exp(w*z-q-u*x-v*y)
def Ztwo(k: Nat, l: Nat, c: Nat, d: Nat, g: Nat, h: Nat, i: Nat, j: Nat, t: Real, p: Real, q: Real) -> Real:
    return 0 if (k<2 and 0<c) or (l<2 and 0<d) else Zone(Za(k,g,c,i),Zb(k,g,c,i),Za(l,h,d,j),Zb(l,h,d,j),t,p,q,Os(k,g),Zz(k,g,c,i),Os(l,h),Zz(l,h,d,j))
def ZZF(k: Nat, l: Nat, i: Nat, j: Nat, g: Nat, h: Nat) -> Real:
    t=Eb(i)+Eb(j)+Os(k,g)+Os(l,h)
    p=Eb(i)*Ez(i)+Eb(j)*Ez(j)
    q=Eb(i)*Ez(i)**2+Eb(j)*Ez(j)**2
    return sqrt(pi/t)*sum((sum((Ztwo(k,l,c,d,g,h,i,j,t,p,q)) for d in range(3))) for c in range(3))
def ZZS(bb: Nat) -> Nat:
    i=bb//1%300
    l=bb//300%5
    k=bb//1500%5
    return ((i+1)*(Ng(k))*(Ng(l))) if bb<7500 and (i<Nz and (k!=2 or l!=2) and ((k<3 and l<3) or k==0 or l==0)) else 0
@table(8193)
def ZZO(bb: Nat) -> Nat:
    return 0 if bb==0 else ZZO(bb-1)+ZZS(bb-1)
@table(ZZO(7500))
def ZZK(xx: Nat) -> Nat:
    lo0=0
    lo1=lo0+4096 if ZZO(lo0+4096)<=xx else lo0
    lo2=lo1+2048 if ZZO(lo1+2048)<=xx else lo1
    lo3=lo2+1024 if ZZO(lo2+1024)<=xx else lo2
    lo4=lo3+512 if ZZO(lo3+512)<=xx else lo3
    lo5=lo4+256 if ZZO(lo4+256)<=xx else lo4
    lo6=lo5+128 if ZZO(lo5+128)<=xx else lo5
    lo7=lo6+64 if ZZO(lo6+64)<=xx else lo6
    lo8=lo7+32 if ZZO(lo7+32)<=xx else lo7
    lo9=lo8+16 if ZZO(lo8+16)<=xx else lo8
    lo10=lo9+8 if ZZO(lo9+8)<=xx else lo9
    lo11=lo10+4 if ZZO(lo10+4)<=xx else lo10
    lo12=lo11+2 if ZZO(lo11+2)<=xx else lo11
    lo13=lo12+1 if ZZO(lo12+1)<=xx else lo12
    bb=lo13
    i=bb//1%300
    l=bb//300%5
    k=bb//1500%5
    re0=xx-ZZO(bb)
    h=re0%(Ng(l))
    re1=re0//(Ng(l))
    g=re1%(Ng(k))
    re2=re1//(Ng(k))
    j=re2%(i+1)
    re3=re2//(i+1)
    return k*1+l*8+i*64+j*32768+g*268435456+h*2199023255552
@table(ZZO(7500))
def ZZT(xx: Nat) -> Real:
    kk=ZZK(xx)
    return ZZF(kk//1%8,kk//8%8,kk//64%512,kk//32768%8192,kk//268435456%8192,kk//2199023255552%8192)
def ZZ(k: Nat, l: Nat, i: Nat, j: Nat, g: Nat, h: Nat) -> Real:
    xx=ZZO(((k)*(5)+l)*(300)+i)+((j)*(Ng(k))+g)*(Ng(l))+h
    kk=ZZK(xx)
    return ZZT(xx) if kk//1%8==k and kk//8%8==l and kk//64%512==i and kk//32768%8192==j and kk//268435456%8192==g and kk//2199023255552%8192==h else ZZF(k,l,i,j,g,h)
@table(Ng(2),Ng(2),3,3)
def Qa(g: Nat, h: Nat, c: Nat, d: Nat) -> Real:
    return Os(2,g)*Oz(2,g,c)+Os(2,h)*Oz(2,h,d)
@table(Ng(2),Ng(2),3,3)
def Qb(g: Nat, h: Nat, c: Nat, d: Nat) -> Real:
    return Os(2,g)*Oz(2,g,c)**2+Os(2,h)*Oz(2,h,d)**2
@table(Ng(2),Ng(2),3,3)
def Qw(g: Nat, h: Nat, c: Nat, d: Nat) -> Real:
    return Ow(2,g,c)*Ow(2,h,d)
def ZvF(i: Nat, g: Nat, j: Nat, h: Nat) -> Real:
    t=Eb(i)+Eb(j)+(Os(2,g)+Os(2,h))
    p=Eb(i)*Ez(i)+Eb(j)*Ez(j)
    q=Eb(i)*Ez(i)**2+Eb(j)*Ez(j)**2
    return sqrt(pi/t)*sum((sum((Qw(g,h,c,d)*exp((p+Qa(g,h,c,d))**2/t-q-Qb(g,h,c,d))) for d in range(3))) for c in range(3))
def ZvS(bb: Nat) -> Nat:
    g=bb//1%45
    i=bb//45%300
    return ((i+1)*(g+1)) if bb<13500 and (i<Nz and g<Ng(2)) else 0
@table(16385)
def ZvO(bb: Nat) -> Nat:
    return 0 if bb==0 else ZvO(bb-1)+ZvS(bb-1)
@table(ZvO(13500))
def ZvK(xx: Nat) -> Nat:
    lo0=0
    lo1=lo0+8192 if ZvO(lo0+8192)<=xx else lo0
    lo2=lo1+4096 if ZvO(lo1+4096)<=xx else lo1
    lo3=lo2+2048 if ZvO(lo2+2048)<=xx else lo2
    lo4=lo3+1024 if ZvO(lo3+1024)<=xx else lo3
    lo5=lo4+512 if ZvO(lo4+512)<=xx else lo4
    lo6=lo5+256 if ZvO(lo5+256)<=xx else lo5
    lo7=lo6+128 if ZvO(lo6+128)<=xx else lo6
    lo8=lo7+64 if ZvO(lo7+64)<=xx else lo7
    lo9=lo8+32 if ZvO(lo8+32)<=xx else lo8
    lo10=lo9+16 if ZvO(lo9+16)<=xx else lo9
    lo11=lo10+8 if ZvO(lo10+8)<=xx else lo10
    lo12=lo11+4 if ZvO(lo11+4)<=xx else lo11
    lo13=lo12+2 if ZvO(lo12+2)<=xx else lo12
    lo14=lo13+1 if ZvO(lo13+1)<=xx else lo13
    bb=lo14
    g=bb//1%45
    i=bb//45%300
    re0=xx-ZvO(bb)
    h=re0%(g+1)
    re1=re0//(g+1)
    j=re1%(i+1)
    re2=re1//(i+1)
    return i*1+g*512+j*32768+h*34359738368
@table(ZvO(13500))
def ZvT(xx: Nat) -> Real:
    kk=ZvK(xx)
    return ZvF(kk//1%512,kk//512%64,kk//32768%1048576,kk//34359738368%1048576)
def Zv(i: Nat, g: Nat, j: Nat, h: Nat) -> Real:
    xx=ZvO((i)*(45)+g)+(j)*(g+1)+h
    kk=ZvK(xx)
    return ZvT(xx) if kk//1%512==i and kk//512%64==g and kk//32768%1048576==j and kk//34359738368%1048576==h else ZvF(i,g,j,h)
def Zw(k: Nat, l: Nat, i: Nat, j: Nat, g: Nat, h: Nat) -> Real:
    return Zv(i,max(g,h),j,min(g,h)) if k==2 and l==2 else ZZ(k,l,i,j,g,h)
def G1(k: Nat, l: Nat, m: Nat, a: Nat, b: Nat) -> Real:
    i=Ia(m,a)
    j=Ia(m,b)
    y=Iz(m,a)
    z=Iz(m,b)
    return sum((sum((RR(k,l,m,i,j,g,h)*Zw(k,l,y,z,g,h)) for h in range(Ng(l)))) for g in range(Ng(k)))
def G2F(k: Nat, l: Nat, m: Nat, a: Nat, b: Nat) -> Real:
    return G1(k,l,m,a,b) if Iz(m,b)<=Iz(m,a) else 0
def G2S(bb: Nat) -> Nat:
    m=bb//1%8
    l=bb//8%5
    k=bb//40%5
    return ((Nb(m))*(Nb(m))) if bb<200 and (k==2 and l==2) else 0
@table(257)
def G2O(bb: Nat) -> Nat:
    return 0 if bb==0 else G2O(bb-1)+G2S(bb-1)
@table(G2O(200))
def G2K(xx: Nat) -> Nat:
    lo0=0
    lo1=lo0+128 if G2O(lo0+128)<=xx else lo0
    lo2=lo1+64 if G2O(lo1+64)<=xx else lo1
    lo3=lo2+32 if G2O(lo2+32)<=xx else lo2
    lo4=lo3+16 if G2O(lo3+16)<=xx else lo3
    lo5=lo4+8 if G2O(lo4+8)<=xx else lo4
    lo6=lo5+4 if G2O(lo5+4)<=xx else lo5
    lo7=lo6+2 if G2O(lo6+2)<=xx else lo6
    lo8=lo7+1 if G2O(lo7+1)<=xx else lo7
    bb=lo8
    m=bb//1%8
    l=bb//8%5
    k=bb//40%5
    re0=xx-G2O(bb)
    b=re0%(Nb(m))
    re1=re0//(Nb(m))
    a=re1%(Nb(m))
    re2=re1//(Nb(m))
    return k*1+l*8+m*64+a*1024+b*1073741824
@table(G2O(200))
def G2T(xx: Nat) -> Real:
    kk=G2K(xx)
    return G2F(kk//1%8,kk//8%8,kk//64%16,kk//1024%1048576,kk//1073741824%1048576)
def G2(k: Nat, l: Nat, m: Nat, a: Nat, b: Nat) -> Real:
    xx=G2O(((k)*(5)+l)*(8)+m)+(a)*(Nb(m))+b
    kk=G2K(xx)
    return G2T(xx) if kk//1%8==k and kk//8%8==l and kk//64%16==m and kk//1024%1048576==a and kk//1073741824%1048576==b else G2F(k,l,m,a,b)
def G3(k: Nat, l: Nat, m: Nat, a: Nat, b: Nat) -> Real:
    return G2(k,l,m,a,b) if k==2 and l==2 and Iz(m,b)<=Iz(m,a) else G1(k,l,m,a,b)
def GGF(k: Nat, l: Nat, m: Nat, a: Nat, b: Nat) -> Real:
    return G3(k,l,m,a,b) if Iz(m,b)<=Iz(m,a) else G3(l,k,m,b,a)
def GGS(bb: Nat) -> Nat:
    m=bb//1%8
    l=bb//8%5
    k=bb//40%5
    return ((Nb(m))*(Nb(m))) if bb<200 and ((k<3 and l<3) or k==0) else 0
@table(257)
def GGO(bb: Nat) -> Nat:
    return 0 if bb==0 else GGO(bb-1)+GGS(bb-1)
@table(GGO(200))
def GGK(xx: Nat) -> Nat:
    lo0=0
    lo1=lo0+128 if GGO(lo0+128)<=xx else lo0
    lo2=lo1+64 if GGO(lo1+64)<=xx else lo1
    lo3=lo2+32 if GGO(lo2+32)<=xx else lo2
    lo4=lo3+16 if GGO(lo3+16)<=xx else lo3
    lo5=lo4+8 if GGO(lo4+8)<=xx else lo4
    lo6=lo5+4 if GGO(lo5+4)<=xx else lo5
    lo7=lo6+2 if GGO(lo6+2)<=xx else lo6
    lo8=lo7+1 if GGO(lo7+1)<=xx else lo7
    bb=lo8
    m=bb//1%8
    l=bb//8%5
    k=bb//40%5
    re0=xx-GGO(bb)
    b=re0%(Nb(m))
    re1=re0//(Nb(m))
    a=re1%(Nb(m))
    re2=re1//(Nb(m))
    return k*1+l*8+m*64+a*1024+b*1073741824
@table(GGO(200))
def GGT(xx: Nat) -> Real:
    kk=GGK(xx)
    return GGF(kk//1%8,kk//8%8,kk//64%16,kk//1024%1048576,kk//1073741824%1048576)
def GG(k: Nat, l: Nat, m: Nat, a: Nat, b: Nat) -> Real:
    xx=GGO(((k)*(5)+l)*(8)+m)+(a)*(Nb(m))+b
    kk=GGK(xx)
    return GGT(xx) if kk//1%8==k and kk//8%8==l and kk//64%16==m and kk//1024%1048576==a and kk//1073741824%1048576==b else GGF(k,l,m,a,b)

# Orbital sets: 0 lower bound, 1 upper bound, 2 and 3 core geminals, 4 and 5 one-electron certificates.
assert all((all((all((Pix(s,m,a)<Nb(m)) for a in range(Np(s,m)))) for m in range(8))) for s in range(6))
def SdF(s: Nat, m: Nat, i: Nat, j: Nat) -> Real:
    return sum((sum((Cd(s,m,i,a)*GG(0,0,m,Pix(s,m,a),Pix(s,m,b))*Cd(s,m,j,b)) for b in range(Np(s,m)))) for a in range(Np(s,m)))
def SdS(bb: Nat) -> Nat:
    m=bb//1%8
    s=bb//8%2
    return ((Nq(s,m))*(Nq(s,m))) if bb<16 and (0<1) else 0
@table(33)
def SdO(bb: Nat) -> Nat:
    return 0 if bb==0 else SdO(bb-1)+SdS(bb-1)
@table(SdO(16))
def SdK(xx: Nat) -> Nat:
    lo0=0
    lo1=lo0+16 if SdO(lo0+16)<=xx else lo0
    lo2=lo1+8 if SdO(lo1+8)<=xx else lo1
    lo3=lo2+4 if SdO(lo2+4)<=xx else lo2
    lo4=lo3+2 if SdO(lo3+2)<=xx else lo3
    lo5=lo4+1 if SdO(lo4+1)<=xx else lo4
    bb=lo5
    m=bb//1%8
    s=bb//8%2
    re0=xx-SdO(bb)
    j=re0%(Nq(s,m))
    re1=re0//(Nq(s,m))
    i=re1%(Nq(s,m))
    re2=re1//(Nq(s,m))
    return s*1+m*4+i*64+j*67108864
@table(SdO(16))
def SdT(xx: Nat) -> Real:
    kk=SdK(xx)
    return SdF(kk//1%4,kk//4%16,kk//64%1048576,kk//67108864%1048576)
def Sd(s: Nat, m: Nat, i: Nat, j: Nat) -> Real:
    xx=SdO((s)*(8)+m)+(i)*(Nq(s,m))+j
    kk=SdK(xx)
    return SdT(xx) if kk//1%4==s and kk//4%16==m and kk//64%1048576==i and kk//67108864%1048576==j else SdF(s,m,i,j)
@table(48,2,8,48)
def Gs(k: Nat, s: Nat, m: Nat, i: Nat) -> Real:
    return (Dl(k,i)-sum((sum((Gs(j,s,m,l)*Sd(s,m,l,k)) for l in range(Nq(s,m)))*Gs(j,s,m,i)) for j in range(k)))/sqrt(Sd(s,m,k,k)-sum((sum((Gs(j,s,m,l)*Sd(s,m,l,k)) for l in range(Nq(s,m)))**2) for j in range(k))) if k<Nq(s,m) else 0
assert all((all((all((0<Sd(s,m,k,k)-sum((sum((Gs(j,s,m,l)*Sd(s,m,l,k)) for l in range(Nq(s,m)))**2) for j in range(k))) for k in range(Nq(s,m)))) for m in range(8))) for s in range(2))
@table(6,8,Dim(5),Dim(6))
def Co(s: Nat, m: Nat, i: Nat, a: Nat) -> Real:
    return sum((Gs(i,s,m,l)*Cd(s,m,l,a)) for l in range(Nq(s,m))) if s<2 and a<Np(s,m) and i<Nq(s,m) else Cd(s,m,i,a)
def OHF(k: Nat, s: Nat, t: Nat, m: Nat, j: Nat, a: Nat) -> Real:
    return sum((GG(0,k,m,Pix(s,m,a),Pix(t,m,b))*Co(t,m,j,b)) for b in range(Np(t,m)))
def OHS(bb: Nat) -> Nat:
    m=bb//1%8
    t=bb//8%6
    s=bb//48%6
    k=bb//288%5
    return ((Nq(t,m))*(Np(s,m))) if bb<1440 and ((k==0 and s==t and s!=4) or (k==0 and t==0 and s<4) or (s==t and ((s==1 and (k==1 or k==4)) or (s==4 and k==3) or (s==5 and k==1)))) else 0
@table(2049)
def OHO(bb: Nat) -> Nat:
    return 0 if bb==0 else OHO(bb-1)+OHS(bb-1)
@table(OHO(1440))
def OHK(xx: Nat) -> Nat:
    lo0=0
    lo1=lo0+1024 if OHO(lo0+1024)<=xx else lo0
    lo2=lo1+512 if OHO(lo1+512)<=xx else lo1
    lo3=lo2+256 if OHO(lo2+256)<=xx else lo2
    lo4=lo3+128 if OHO(lo3+128)<=xx else lo3
    lo5=lo4+64 if OHO(lo4+64)<=xx else lo4
    lo6=lo5+32 if OHO(lo5+32)<=xx else lo5
    lo7=lo6+16 if OHO(lo6+16)<=xx else lo6
    lo8=lo7+8 if OHO(lo7+8)<=xx else lo7
    lo9=lo8+4 if OHO(lo8+4)<=xx else lo8
    lo10=lo9+2 if OHO(lo9+2)<=xx else lo9
    lo11=lo10+1 if OHO(lo10+1)<=xx else lo10
    bb=lo11
    m=bb//1%8
    t=bb//8%6
    s=bb//48%6
    k=bb//288%5
    re0=xx-OHO(bb)
    a=re0%(Np(s,m))
    re1=re0//(Np(s,m))
    j=re1%(Nq(t,m))
    re2=re1//(Nq(t,m))
    return k*1+s*8+t*64+m*512+j*8192+a*8589934592
@table(OHO(1440))
def OHT(xx: Nat) -> Real:
    kk=OHK(xx)
    return OHF(kk//1%8,kk//8%8,kk//64%8,kk//512%16,kk//8192%1048576,kk//8589934592%1048576)
def OH(k: Nat, s: Nat, t: Nat, m: Nat, j: Nat, a: Nat) -> Real:
    xx=OHO((((k)*(6)+s)*(6)+t)*(8)+m)+(j)*(Np(s,m))+a
    kk=OHK(xx)
    return OHT(xx) if kk//1%8==k and kk//8%8==s and kk//64%8==t and kk//512%16==m and kk//8192%1048576==j and kk//8589934592%1048576==a else OHF(k,s,t,m,j,a)
def OMF(k: Nat, s: Nat, t: Nat, m: Nat, i: Nat, j: Nat) -> Real:
    return sum((Co(s,m,i,a)*OH(k,s,t,m,j,a)) for a in range(Np(s,m)))
def OMS(bb: Nat) -> Nat:
    m=bb//1%8
    t=bb//8%6
    s=bb//48%6
    k=bb//288%5
    return ((Nq(s,m))*(Nq(t,m))) if bb<1440 and ((k==0 and s==t and s!=4) or (k==0 and t==0 and s<4) or (s==t and ((s==1 and (k==1 or k==4)) or (s==4 and k==3) or (s==5 and k==1)))) else 0
@table(2049)
def OMO(bb: Nat) -> Nat:
    return 0 if bb==0 else OMO(bb-1)+OMS(bb-1)
@table(OMO(1440))
def OMK(xx: Nat) -> Nat:
    lo0=0
    lo1=lo0+1024 if OMO(lo0+1024)<=xx else lo0
    lo2=lo1+512 if OMO(lo1+512)<=xx else lo1
    lo3=lo2+256 if OMO(lo2+256)<=xx else lo2
    lo4=lo3+128 if OMO(lo3+128)<=xx else lo3
    lo5=lo4+64 if OMO(lo4+64)<=xx else lo4
    lo6=lo5+32 if OMO(lo5+32)<=xx else lo5
    lo7=lo6+16 if OMO(lo6+16)<=xx else lo6
    lo8=lo7+8 if OMO(lo7+8)<=xx else lo7
    lo9=lo8+4 if OMO(lo8+4)<=xx else lo8
    lo10=lo9+2 if OMO(lo9+2)<=xx else lo9
    lo11=lo10+1 if OMO(lo10+1)<=xx else lo10
    bb=lo11
    m=bb//1%8
    t=bb//8%6
    s=bb//48%6
    k=bb//288%5
    re0=xx-OMO(bb)
    j=re0%(Nq(t,m))
    re1=re0//(Nq(t,m))
    i=re1%(Nq(s,m))
    re2=re1//(Nq(s,m))
    return k*1+s*8+t*64+m*512+i*8192+j*8589934592
@table(OMO(1440))
def OMT(xx: Nat) -> Real:
    kk=OMK(xx)
    return OMF(kk//1%8,kk//8%8,kk//64%8,kk//512%16,kk//8192%1048576,kk//8589934592%1048576)
def OM(k: Nat, s: Nat, t: Nat, m: Nat, i: Nat, j: Nat) -> Real:
    xx=OMO((((k)*(6)+s)*(6)+t)*(8)+m)+(i)*(Nq(t,m))+j
    kk=OMK(xx)
    return OMT(xx) if kk//1%8==k and kk//8%8==s and kk//64%8==t and kk//512%16==m and kk//8192%1048576==i and kk//8589934592%1048576==j else OMF(k,s,t,m,i,j)
assert all((all((all((Fo(s,m)+k<Mo(s) and Om(s,Fo(s,m)+k)==m and Ok(s,Fo(s,m)+k)==k) for k in range(Nq(s,Am(m))))) for m in range(15))) for s in range(2))
assert all((all((Om(s,p)<15 and Ok(s,p)<Nq(s,Am(Om(s,p))) and Fo(s,Om(s,p))+Ok(s,p)==p) for p in range(Mo(s)))) for s in range(2))

# A rough one-electron bound, from Poincare inequalities on boxes.
def Bl(k: Nat, d: Nat) -> Real:
    return Ed(d,Blo(k,d))
def Bh(k: Nat, d: Nat) -> Real:
    return Ed(d,Bhi(k,d))
def Vol(k: Nat) -> Real:
    return (Bh(k,0)-Bl(k,0))*((Bh(k,1)-Bl(k,1))*(Bh(k,2)-Bl(k,2)))
assert all((Ed(d,0)<=-Rad and Rad<=Ed(d,Ned(d)) and all((Ed(d,i)<Ed(d,i+1)) for i in range(Ned(d)))) for d in range(3))
assert all((0<Bk(k) and 0<Bn(k) and all((Blo(k,d)<=Ned(d) and Bhi(k,d)<=Ned(d) and Bl(k,d)<Bh(k,d) and Bk(k)*(Bh(k,d)-Bl(k,d))<pi) for d in range(3))) for k in range(Nbx))
assert all((all((all((sum((1 if (Blo(k,0)<=a and a<Bhi(k,0)) and (Blo(k,1)<=b and b<Bhi(k,1)) and (Blo(k,2)<=c and c<Bhi(k,2)) else 0) for k in range(Nbx))==1) for c in range(Ned(2)))) for b in range(Ned(1)))) for a in range(Ned(0)))
def Dlo(a: Real, b: Real, c: Real) -> Real:
    return max(0,max(a-c,c-b))**2
def Dhi(a: Real, b: Real, c: Real) -> Real:
    return max(c-a,b-c)**2
def Lin(a: Real, b: Real, n: Nat, i: Nat) -> Real:
    return a+(b-a)*i/n
def Bu(k: Nat, i: Nat) -> Real:
    return Lin(Dlo(Bl(k,0),Bh(k,0),0)+Dlo(Bl(k,1),Bh(k,1),0),Dhi(Bl(k,0),Bh(k,0),0)+Dhi(Bl(k,1),Bh(k,1),0)+1/1000000000,Bn(k),i)
def Bz(k: Nat, i: Nat) -> Real:
    return Lin(Bl(k,2),Bh(k,2),Bn(k),i)
def Vlo(u: Real, v: Real, a: Real, b: Real) -> Real:
    return sum((sum((Tlo(Ow(2,g,c),Os(2,g),u+Dlo(a,b,Oz(2,g,c)),v+Dhi(a,b,Oz(2,g,c)))) for c in range(3))) for g in range(Ng(2)))
def Vbad(k: Nat) -> Nat:
    @table(Bn(k),Ng(2),3)
    def ta(i: Nat, g: Nat, c: Nat) -> Real:
        return Tlo(Ow(2,g,c),Os(2,g),Bu(k,i),Bu(k,i+1))
    @table(Bn(k),Ng(2),3)
    def tb(j: Nat, g: Nat, c: Nat) -> Real:
        return exp(-Os(2,g)*(Dhi(Bz(k,j),Bz(k,j+1),Oz(2,g,c)) if 0<=Ow(2,g,c) else Dlo(Bz(k,j),Bz(k,j+1),Oz(2,g,c))))
    return sum((sum((0 if Del+Th1*Kap0-Kap<=Th2*Bk(k)**2+sum((sum((ta(i,g,c)*tb(j,g,c)) for c in range(3))) for g in range(Ng(2))) else 1) for j in range(Bn(k)))) for i in range(Bn(k)))
assert all((Vbad(k)==0) for k in range(Nbx))
assert Del+Th1*Kap0-Kap<=sum((sum((min(0,Ow(2,g,c)*exp(-Os(2,g)*max(0,Rad-abs(Oz(2,g,c)))**2))) for c in range(3))) for g in range(Ng(2)))
def Ad(n: Nat, a: Real, x: Real) -> Real:
    return sqrt(pi)/(2*sqrt(a))*erf(sqrt(a)*x) if n==0 else -exp(-a*x**2)/(2*a) if n==1 else ((n-1)*Ad(n-2,a,x)-x**(n-1)*exp(-a*x**2))/(2*a)
def Hf(s: Real, x: Real) -> Real:
    return sqrt(s/pi)*(x*Ad(0,s,x)-Ad(1,s,x))
@table(3,Dim(7),Dim(7),Kn(5))
def Ht(d: Nat, a: Nat, b: Nat, j: Nat) -> Real:
    return Hf(1/4/Ks(5,j),Ed(d,a)-Ed(d,b))
def Hb(d: Nat, k: Nat, l: Nat, j: Nat) -> Real:
    return Ht(d,Bhi(k,d),Blo(l,d),j)-Ht(d,Blo(k,d),Blo(l,d),j)-Ht(d,Bhi(k,d),Bhi(l,d),j)+Ht(d,Blo(k,d),Bhi(l,d),j)
@table(2,Dim(7),8,Na)
def At(d: Nat, e: Nat, n: Nat, i: Nat) -> Real:
    return Ad(n,Ea(i),Ed(d,e))
def Ipw(r: Nat, j: Nat) -> Real:
    return 1 if j%4==r else -1 if j%4==r+2 else 0
@table(2,8,Nbx,Na)
def Bxy(r: Nat, m: Nat, k: Nat, i: Nat) -> Real:
    return sum((Ipw(r,j)*choose(m,j)*((At(0,Bhi(k,0),m-j,i)-At(0,Blo(k,0),m-j,i))*(At(1,Bhi(k,1),j,i)-At(1,Blo(k,1),j,i)))) for j in range(m+1))
@table(Nbx,Nz)
def Bzz(k: Nat, z: Nat) -> Real:
    return Ad(0,Eb(z),Bh(k,2)-Ez(z))-Ad(0,Eb(z),Bl(k,2)-Ez(z))
@table(8,Nbx,Nq(5,0),2)
def Bo(m: Nat, k: Nat, i: Nat, r: Nat) -> Real:
    return sum((Co(5,m,i,a)*(Bxy(r,m,k,Ia(m,Pix(5,m,a)))*Bzz(k,Iz(m,Pix(5,m,a))))) for a in range(Np(5,m)))
def Boo(k: Nat, l: Nat) -> Real:
    return -sum(((1 if m==0 else 2)*sum((sum((Bo(m,k,i,r)*Bo(m,l,i,r)) for r in range(2))) for i in range(Nq(5,m)))) for m in range(8))
def Bdg(k: Nat) -> Real:
    return Th1*Vol(k)/(Th2*Bk(k)**2)
assert all((psd(Nq(5,m),lambda i,j: 999/1000*Dl(i,j)-(OM(1,5,5,m,i,j)+Kap0*OM(0,5,5,m,i,j)))) for m in range(8))
assert psd(Nbx,lambda k,l: ((Bdg(k)-EpG*Nbx*Vol(k) if k==l else 0)-sum((Kw(5,j)*(Hb(0,k,l,j)*(Hb(1,k,l,j)*Hb(2,k,l,j)))) for j in range(Kn(5))))-(2*Boo(k,l) if l<k else Boo(k,l) if k==l else 0))

# The sharp one-electron bound.
def PadF(s: Nat, m: Nat, i: Nat, a: Nat) -> Real:
    return sum((Co(s,m,i,b) if Pix(s,m,b)==a else 0) for b in range(Np(s,m)))
def PadS(bb: Nat) -> Nat:
    m=bb//1%8
    s=bb//8%6
    return ((Nq(s,m))*(Nb(m))) if bb<48 and (0<1) else 0
@table(65)
def PadO(bb: Nat) -> Nat:
    return 0 if bb==0 else PadO(bb-1)+PadS(bb-1)
@table(PadO(48))
def PadK(xx: Nat) -> Nat:
    lo0=0
    lo1=lo0+32 if PadO(lo0+32)<=xx else lo0
    lo2=lo1+16 if PadO(lo1+16)<=xx else lo1
    lo3=lo2+8 if PadO(lo2+8)<=xx else lo2
    lo4=lo3+4 if PadO(lo3+4)<=xx else lo3
    lo5=lo4+2 if PadO(lo4+2)<=xx else lo4
    lo6=lo5+1 if PadO(lo5+1)<=xx else lo5
    bb=lo6
    m=bb//1%8
    s=bb//8%6
    re0=xx-PadO(bb)
    a=re0%(Nb(m))
    re1=re0//(Nb(m))
    i=re1%(Nq(s,m))
    re2=re1//(Nq(s,m))
    return s*1+m*8+i*128+a*134217728
@table(PadO(48))
def PadT(xx: Nat) -> Real:
    kk=PadK(xx)
    return PadF(kk//1%8,kk//8%16,kk//128%1048576,kk//134217728%1048576)
def Pad(s: Nat, m: Nat, i: Nat, a: Nat) -> Real:
    xx=PadO((s)*(8)+m)+(i)*(Nb(m))+a
    kk=PadK(xx)
    return PadT(xx) if kk//1%8==s and kk//8%16==m and kk//128%1048576==i and kk//134217728%1048576==a else PadF(s,m,i,a)
def Nr(m: Nat) -> Nat:
    return Nq(0,m)+Nq(2,m)+Nq(3,m)
@table(8)
def Nt(m: Nat) -> Nat:
    return Nr(m)+Nq(5,m)
def Pe(c: Nat, m: Nat, i: Nat, a: Nat) -> Real:
    return Pad(c+2,m,i,a)-sum((Lam(c,m,i,p)*Pad(0,m,p,a)) for p in range(Nq(0,m)))
def TcF(m: Nat, i: Nat, k: Nat, a: Nat) -> Real:
    return Dl(k,0)*(Pad(0,m,i,a) if i<Nq(0,m) else Pe(0,m,i-Nq(0,m),a) if i<Nq(0,m)+Nq(2,m) else Pe(1,m,i-(Nq(0,m)+Nq(2,m)),a)) if i<Nr(m) else (Dl(k,1)+Kap0*Dl(k,0))*Pad(5,m,i-Nr(m),a)
def TcS(bb: Nat) -> Nat:
    m=bb//1%8
    return ((Nt(m))*(3)*(Nb(m))) if bb<8 and (0<1) else 0
@table(17)
def TcO(bb: Nat) -> Nat:
    return 0 if bb==0 else TcO(bb-1)+TcS(bb-1)
@table(TcO(8))
def TcK(xx: Nat) -> Nat:
    lo0=0
    lo1=lo0+8 if TcO(lo0+8)<=xx else lo0
    lo2=lo1+4 if TcO(lo1+4)<=xx else lo1
    lo3=lo2+2 if TcO(lo2+2)<=xx else lo2
    lo4=lo3+1 if TcO(lo3+1)<=xx else lo3
    bb=lo4
    m=bb//1%8
    re0=xx-TcO(bb)
    a=re0%(Nb(m))
    re1=re0//(Nb(m))
    k=re1%(3)
    re2=re1//(3)
    i=re2%(Nt(m))
    re3=re2//(Nt(m))
    return m*1+i*16+k*131072+a*1073741824
@table(TcO(8))
def TcT(xx: Nat) -> Real:
    kk=TcK(xx)
    return TcF(kk//1%16,kk//16%8192,kk//131072%8192,kk//1073741824%8192)
def Tc(m: Nat, i: Nat, k: Nat, a: Nat) -> Real:
    xx=TcO(m)+((i)*(3)+k)*(Nb(m))+a
    kk=TcK(xx)
    return TcT(xx) if kk//1%16==m and kk//16%8192==i and kk//131072%8192==k and kk//1073741824%8192==a else TcF(m,i,k,a)
def Hc(k: Nat) -> Real:
    return Kap if k==0 else Ck if k==1 else 1
def VcF(v: Nat, m: Nat, i: Nat, k: Nat, a: Nat) -> Real:
    return Dl(k,0)*Pad(4,m,i,a) if v==0 else Hc(k)*Pad(4,m,i,a) if v==1 else Tc(m,i,k,a) if v==2 else Hc(k)*Pad(4,m,i,a)-sum((Bm(m,i,l)*Tc(m,l,k,a)) for l in range(Nt(m)))
def VcS(bb: Nat) -> Nat:
    m=bb//1%8
    v=bb//8%4
    return ((Nt(m))*(3)*(Nb(m))) if bb<32 and (0<1) else 0
@table(65)
def VcO(bb: Nat) -> Nat:
    return 0 if bb==0 else VcO(bb-1)+VcS(bb-1)
@table(VcO(32))
def VcK(xx: Nat) -> Nat:
    lo0=0
    lo1=lo0+32 if VcO(lo0+32)<=xx else lo0
    lo2=lo1+16 if VcO(lo1+16)<=xx else lo1
    lo3=lo2+8 if VcO(lo2+8)<=xx else lo2
    lo4=lo3+4 if VcO(lo3+4)<=xx else lo3
    lo5=lo4+2 if VcO(lo4+2)<=xx else lo4
    lo6=lo5+1 if VcO(lo5+1)<=xx else lo5
    bb=lo6
    m=bb//1%8
    v=bb//8%4
    re0=xx-VcO(bb)
    a=re0%(Nb(m))
    re1=re0//(Nb(m))
    k=re1%(3)
    re2=re1//(3)
    i=re2%(Nt(m))
    re3=re2//(Nt(m))
    return v*1+m*8+i*128+k*1048576+a*8589934592
@table(VcO(32))
def VcT(xx: Nat) -> Real:
    kk=VcK(xx)
    return VcF(kk//1%8,kk//8%16,kk//128%8192,kk//1048576%8192,kk//8589934592%8192)
def Vc(v: Nat, m: Nat, i: Nat, k: Nat, a: Nat) -> Real:
    xx=VcO((v)*(8)+m)+((i)*(3)+k)*(Nb(m))+a
    kk=VcK(xx)
    return VcT(xx) if kk//1%8==v and kk//8%16==m and kk//128%8192==i and kk//1048576%8192==k and kk//8589934592%8192==a else VcF(v,m,i,k,a)
def GGI(k: Nat, l: Nat, m: Nat, a: Nat) -> Nat:
    return GGO(((k)*(5)+l)*(8)+m)+(a)*(Nb(m))
def GGB(kk: Nat, k: Nat, l: Nat, m: Nat, a: Nat, b: Nat) -> Nat:
    return 0 if kk//1%8==k and kk//8%8==l and kk//64%16==m and kk//1024%1048576==a and kk//1073741824%1048576==b else 1
@table(5,5,8,1400)
def GGR(k: Nat, l: Nat, m: Nat, a: Nat) -> Nat:
    return sum((GGB(GGK(GGI(k,l,m,a)+b),k,l,m,a,b)) for b in range(Nb(m))) if ((k<3 and l<3) or k==0) and a<Nb(m) else 1
def VcI(v: Nat, m: Nat, i: Nat, k: Nat) -> Nat:
    return VcO((v)*(8)+m)+((i)*(3)+k)*(Nb(m))
def VcB(kk: Nat, v: Nat, m: Nat, i: Nat, k: Nat, a: Nat) -> Nat:
    return 0 if kk//1%8==v and kk//8%16==m and kk//128%8192==i and kk//1048576%8192==k and kk//8589934592%8192==a else 1
@table(4,8,1400,3)
def VcR(v: Nat, m: Nat, i: Nat, k: Nat) -> Nat:
    return sum((VcB(VcK(VcI(v,m,i,k)+a),v,m,i,k,a)) for a in range(Nb(m))) if (0<1) and i<Nt(m) and k<3 else 1
def Dgv(k: Nat, l: Nat, m: Nat, a: Nat, v: Nat, i: Nat) -> Real:
    x=GGI(k,l,m,a)
    y=VcI(v,m,i,l)
    return sum((GGT(x+e)*VcT(y+e)) for e in range(Nb(m))) if GGR(k,l,m,a)==0 and VcR(v,m,i,l)==0 else sum((GG(k,l,m,a,e)*Vc(v,m,i,l,e)) for e in range(Nb(m)))
def GcF(v: Nat, m: Nat, i: Nat, k: Nat, a: Nat) -> Real:
    return sum((Dgv(k,l,m,a,v,i)) for l in range(3))
def GcS(bb: Nat) -> Nat:
    m=bb//1%8
    v=bb//8%4
    return ((Nt(m))*(3)*(Nb(m))) if bb<32 and (v==0 or v==3) else 0
@table(65)
def GcO(bb: Nat) -> Nat:
    return 0 if bb==0 else GcO(bb-1)+GcS(bb-1)
@table(GcO(32))
def GcK(xx: Nat) -> Nat:
    lo0=0
    lo1=lo0+32 if GcO(lo0+32)<=xx else lo0
    lo2=lo1+16 if GcO(lo1+16)<=xx else lo1
    lo3=lo2+8 if GcO(lo2+8)<=xx else lo2
    lo4=lo3+4 if GcO(lo3+4)<=xx else lo3
    lo5=lo4+2 if GcO(lo4+2)<=xx else lo4
    lo6=lo5+1 if GcO(lo5+1)<=xx else lo5
    bb=lo6
    m=bb//1%8
    v=bb//8%4
    re0=xx-GcO(bb)
    a=re0%(Nb(m))
    re1=re0//(Nb(m))
    k=re1%(3)
    re2=re1//(3)
    i=re2%(Nt(m))
    re3=re2//(Nt(m))
    return v*1+m*8+i*128+k*1048576+a*8589934592
@table(GcO(32))
def GcT(xx: Nat) -> Real:
    kk=GcK(xx)
    return GcF(kk//1%8,kk//8%16,kk//128%8192,kk//1048576%8192,kk//8589934592%8192)
def Gc(v: Nat, m: Nat, i: Nat, k: Nat, a: Nat) -> Real:
    xx=GcO((v)*(8)+m)+((i)*(3)+k)*(Nb(m))+a
    kk=GcK(xx)
    return GcT(xx) if kk//1%8==v and kk//8%16==m and kk//128%8192==i and kk//1048576%8192==k and kk//8589934592%8192==a else GcF(v,m,i,k,a)
def FFF(u: Nat, v: Nat, m: Nat, i: Nat, j: Nat) -> Real:
    return sum((sum((Vc(u,m,i,k,a)*Gc(v,m,j,k,a)) for a in range(Nb(m)))) for k in range(3))
def FFS(bb: Nat) -> Nat:
    m=bb//1%8
    v=bb//8%4
    u=bb//32%4
    return ((Nt(m))*(Nt(m))) if bb<128 and ((v==0 and (u==1 or u==2)) or (u==3 and v==3)) else 0
@table(257)
def FFO(bb: Nat) -> Nat:
    return 0 if bb==0 else FFO(bb-1)+FFS(bb-1)
@table(FFO(128))
def FFK(xx: Nat) -> Nat:
    lo0=0
    lo1=lo0+128 if FFO(lo0+128)<=xx else lo0
    lo2=lo1+64 if FFO(lo1+64)<=xx else lo1
    lo3=lo2+32 if FFO(lo2+32)<=xx else lo2
    lo4=lo3+16 if FFO(lo3+16)<=xx else lo3
    lo5=lo4+8 if FFO(lo4+8)<=xx else lo4
    lo6=lo5+4 if FFO(lo5+4)<=xx else lo5
    lo7=lo6+2 if FFO(lo6+2)<=xx else lo6
    lo8=lo7+1 if FFO(lo7+1)<=xx else lo7
    bb=lo8
    m=bb//1%8
    v=bb//8%4
    u=bb//32%4
    re0=xx-FFO(bb)
    j=re0%(Nt(m))
    re1=re0//(Nt(m))
    i=re1%(Nt(m))
    re2=re1//(Nt(m))
    return u*1+v*8+m*64+i*1024+j*1073741824
@table(FFO(128))
def FFT(xx: Nat) -> Real:
    kk=FFK(xx)
    return FFF(kk//1%8,kk//8%8,kk//64%16,kk//1024%1048576,kk//1073741824%1048576)
def FF(u: Nat, v: Nat, m: Nat, i: Nat, j: Nat) -> Real:
    xx=FFO(((u)*(4)+v)*(8)+m)+(i)*(Nt(m))+j
    kk=FFK(xx)
    return FFT(xx) if kk//1%8==u and kk//8%8==v and kk//64%16==m and kk//1024%1048576==i and kk//1073741824%1048576==j else FFF(u,v,m,i,j)
def Ty(m: Nat, l: Nat, i: Nat) -> Real:
    return Dl(l,i)-FF(2,0,m,l,i)
def Dm(m: Nat) -> Real:
    return 2 if m==0 else 1
def Wt(m: Nat, i: Nat, j: Nat) -> Real:
    return (Wone(m,i,j) if j<Nq(0,m) else 0) if i<Nq(0,m) else Dm(m) if i==j and i<Nr(m) else 0
def MxF(m: Nat, i: Nat, j: Nat) -> Real:
    return 2*sum((Bm(m,i,l)*Ty(m,l,j)) for l in range(Nt(m)))+FF(1,0,m,i,j)-FF(3,3,m,i,j)/Del-2*OM(3,4,4,m,i,j)-1000*Th1*sum((Ty(m,Nr(m)+l,i)*Ty(m,Nr(m)+l,j)) for l in range(Nq(5,m)))
def MxS(bb: Nat) -> Nat:
    m=bb//1%8
    return ((Nt(m))*(Nt(m))) if bb<8 and (0<1) else 0
@table(17)
def MxO(bb: Nat) -> Nat:
    return 0 if bb==0 else MxO(bb-1)+MxS(bb-1)
@table(MxO(8))
def MxK(xx: Nat) -> Nat:
    lo0=0
    lo1=lo0+8 if MxO(lo0+8)<=xx else lo0
    lo2=lo1+4 if MxO(lo1+4)<=xx else lo1
    lo3=lo2+2 if MxO(lo2+2)<=xx else lo2
    lo4=lo3+1 if MxO(lo3+1)<=xx else lo3
    bb=lo4
    m=bb//1%8
    re0=xx-MxO(bb)
    j=re0%(Nt(m))
    re1=re0//(Nt(m))
    i=re1%(Nt(m))
    re2=re1//(Nt(m))
    return m*1+i*16+j*16777216
@table(MxO(8))
def MxT(xx: Nat) -> Real:
    kk=MxK(xx)
    return MxF(kk//1%16,kk//16%1048576,kk//16777216%1048576)
def Mx(m: Nat, i: Nat, j: Nat) -> Real:
    xx=MxO(m)+(i)*(Nt(m))+j
    kk=MxK(xx)
    return MxT(xx) if kk//1%16==m and kk//16%1048576==i and kk//16777216%1048576==j else MxF(m,i,j)
assert all((psd(Nt(m),lambda i,j: Mx(m,i,j)-Wt(m,i,j))) for m in range(8))

# Two-electron integrals.
def Xy(s: Real, x: Real, y: Real, a: Nat, b: Nat, c: Nat) -> Real:
    t=x+s
    l=s/t
    u=y+x*s/t
    return sum((choose(a,i)*choose(b,i)*Rm(i,t)*l**(a-i+(b-i))*Rm(a-i+c,u)) for i in range(a+1))
def Zy(s: Real, a: Real, x: Real, b: Real, y: Real, c: Real, z: Real, d: Real, w: Real) -> Real:
    p=a+b
    q=c+d
    u=p*s/(p+s)
    return sqrt(pi/(p+s))*sqrt(pi/(q+u))*exp(-(a*b/p)*(x-y)**2-c*d/q*(z-w)**2-q*u/(q+u)*((c*z+d*w)/q-(a*x+b*y)/p)**2)
def Xf(s: Nat, i: Nat, k: Nat, u: Nat, v: Nat, a: Nat, b: Nat, c: Nat, j: Nat) -> Real:
    return Kw(s+1,j)*Xy(Ks(s+1,j),Ea(i)+Ea(k),Ea(u)+Ea(v),a,b,c)
def Zf(s: Nat, a: Nat, b: Nat, c: Nat, d: Nat, j: Nat) -> Real:
    return Zy(Ks(s+1,j),Eb(a),Ez(a),Eb(b),Ez(b),Eb(c),Ez(c),Eb(d),Ez(d))
@table(Dim(8),Dim(10))
def Xt(r: Nat, j: Nat) -> Real:
    t=Rro(0,r)
    u=Rro(1,r)
    return Xf(Rty(t,0),Rty(t,1),Rty(t,2),Rty(u,1),Rty(u,2),Rty(t,3),Rty(t,4),Rty(u,3),j)
@table(Dim(9),Dim(10))
def Zt(r: Nat, j: Nat) -> Real:
    t=Zro(0,r)
    u=Zro(1,r)
    return Zf(Zty(t,0),Zty(t,1),Zty(t,2),Zty(u,1),Zty(u,2),j)
def Eo(f: Nat, s: Nat, i: Nat, k: Nat, u: Nat, v: Nat, a: Nat, b: Nat, c: Nat, d: Nat, w: Nat, x: Nat, y: Nat, z: Nat) -> Real:
    r=Rty(Rid(f,i,k,a,b),5)+Rty(Rid(f,u,v,c,d),6)
    q=Zty(Zid(f,w,x),3)+Zty(Zid(f,y,z),4)
    t=Rro(0,r)
    o=Rro(1,r)
    g=Zro(0,q)
    h=Zro(1,q)
    return sum((Xt(r,j)*Zt(q,j)) for j in range(Kn(s+1))) if Rty(t,0)==s and Rty(t,1)==i and Rty(t,2)==k and Rty(o,1)==u and Rty(o,2)==v and Rty(t,3)==a and Rty(t,4)==b and Rty(o,3)==c and Zty(g,0)==s and Zty(g,1)==w and Zty(g,2)==x and Zty(h,1)==y and Zty(h,2)==z else sum((Xf(s,i,k,u,v,a,b,c,j)*Zf(s,w,x,y,z,j)) for j in range(Kn(s+1)))
def Ep(f: Nat, s: Nat, m: Nat, n: Nat, o: Nat, p: Nat, a: Nat, b: Nat, c: Nat, d: Nat) -> Real:
    i=Ia(Am(m),a)
    k=Ia(Am(n),b)
    u=Ia(Am(o),c)
    v=Ia(Am(p),d)
    w=Iz(Am(m),a)
    x=Iz(Am(n),b)
    y=Iz(Am(o),c)
    z=Iz(Am(p),d)
    return Eo(f,s,min(i,k),max(i,k),min(u,v),max(u,v),(m-7)+(n-7),(7-m)+(7-n),(o-7)+(p-7),(7-o)+(7-p),min(w,x),max(w,x),min(y,z),max(y,z))
def Sa0F(s: Nat, m: Nat, n: Nat, o: Nat, p: Nat, a: Nat, b: Nat, c: Nat, d: Nat) -> Real:
    return Ep(s,s,m,n,o,p,Pix(s,Am(m),a),Pix(s,Am(n),b),Pix(s,Am(o),c),Pix(s,Am(p),d))
def Sa0S(bb: Nat) -> Nat:
    p=bb//1%15
    o=bb//15%15
    n=bb//225%15
    m=bb//3375%15
    s=bb//50625%2
    return ((Np(s,Am(m)))*(Np(s,Am(n)))*(Np(s,Am(o)))*(Np(s,Am(p)))) if bb<101250 and (m+n+o+p==28 and n<=m and p<=o and 14<=m+n and 14<=m+p) else 0
@table(131073)
def Sa0O(bb: Nat) -> Nat:
    return 0 if bb==0 else Sa0O(bb-1)+Sa0S(bb-1)
@table(Sa0O(101250))
def Sa0K(xx: Nat) -> Nat:
    lo0=0
    lo1=lo0+65536 if Sa0O(lo0+65536)<=xx else lo0
    lo2=lo1+32768 if Sa0O(lo1+32768)<=xx else lo1
    lo3=lo2+16384 if Sa0O(lo2+16384)<=xx else lo2
    lo4=lo3+8192 if Sa0O(lo3+8192)<=xx else lo3
    lo5=lo4+4096 if Sa0O(lo4+4096)<=xx else lo4
    lo6=lo5+2048 if Sa0O(lo5+2048)<=xx else lo5
    lo7=lo6+1024 if Sa0O(lo6+1024)<=xx else lo6
    lo8=lo7+512 if Sa0O(lo7+512)<=xx else lo7
    lo9=lo8+256 if Sa0O(lo8+256)<=xx else lo8
    lo10=lo9+128 if Sa0O(lo9+128)<=xx else lo9
    lo11=lo10+64 if Sa0O(lo10+64)<=xx else lo10
    lo12=lo11+32 if Sa0O(lo11+32)<=xx else lo11
    lo13=lo12+16 if Sa0O(lo12+16)<=xx else lo12
    lo14=lo13+8 if Sa0O(lo13+8)<=xx else lo13
    lo15=lo14+4 if Sa0O(lo14+4)<=xx else lo14
    lo16=lo15+2 if Sa0O(lo15+2)<=xx else lo15
    lo17=lo16+1 if Sa0O(lo16+1)<=xx else lo16
    bb=lo17
    p=bb//1%15
    o=bb//15%15
    n=bb//225%15
    m=bb//3375%15
    s=bb//50625%2
    re0=xx-Sa0O(bb)
    d=re0%(Np(s,Am(p)))
    re1=re0//(Np(s,Am(p)))
    c=re1%(Np(s,Am(o)))
    re2=re1//(Np(s,Am(o)))
    b=re2%(Np(s,Am(n)))
    re3=re2//(Np(s,Am(n)))
    a=re3%(Np(s,Am(m)))
    re4=re3//(Np(s,Am(m)))
    return s*1+m*4+n*64+o*1024+p*16384+a*262144+b*268435456+c*274877906944+d*281474976710656
@table(Sa0O(101250))
def Sa0T(xx: Nat) -> Real:
    kk=Sa0K(xx)
    return Sa0F(kk//1%4,kk//4%16,kk//64%16,kk//1024%16,kk//16384%16,kk//262144%1024,kk//268435456%1024,kk//274877906944%1024,kk//281474976710656%1024)
def Sa0(s: Nat, m: Nat, n: Nat, o: Nat, p: Nat, a: Nat, b: Nat, c: Nat, d: Nat) -> Real:
    xx=Sa0O(((((s)*(15)+m)*(15)+n)*(15)+o)*(15)+p)+(((a)*(Np(s,Am(n)))+b)*(Np(s,Am(o)))+c)*(Np(s,Am(p)))+d
    kk=Sa0K(xx)
    return Sa0T(xx) if kk//1%4==s and kk//4%16==m and kk//64%16==n and kk//1024%16==o and kk//16384%16==p and kk//262144%1024==a and kk//268435456%1024==b and kk//274877906944%1024==c and kk//281474976710656%1024==d else Sa0F(s,m,n,o,p,a,b,c,d)
def Sa1F(s: Nat, m: Nat, n: Nat, o: Nat, p: Nat, a: Nat, b: Nat, c: Nat, d: Nat) -> Real:
    return sum((Co(s,Am(p),d,e)*Sa0(s,m,n,o,p,a,b,c,e)) for e in range(Np(s,Am(p))))
# Left out here: 54 repetitive lines, which define Sa1S, Sa1O, Sa1K, Sa1T, Sa1.

def Sa2F(s: Nat, m: Nat, n: Nat, o: Nat, p: Nat, a: Nat, b: Nat, c: Nat, d: Nat) -> Real:
    return sum((Co(s,Am(o),c,e)*Sa1(s,m,n,o,p,a,b,e,d)) for e in range(Np(s,Am(o))))
def Sa2S(bb: Nat) -> Nat:
    p=bb//1%15
    o=bb//15%15
    n=bb//225%15
    m=bb//3375%15
    s=bb//50625%2
    return ((Np(s,Am(m)))*(Np(s,Am(n)))*(Nq(s,Am(o)))*(Nq(s,Am(p)))) if bb<101250 and (m+n+o+p==28 and n<=m and p<=o and 14<=m+n and 14<=m+p) else 0
@table(131073)
def Sa2O(bb: Nat) -> Nat:
    return 0 if bb==0 else Sa2O(bb-1)+Sa2S(bb-1)
@table(Sa2O(101250))
def Sa2K(xx: Nat) -> Nat:
    lo0=0
    lo1=lo0+65536 if Sa2O(lo0+65536)<=xx else lo0
    lo2=lo1+32768 if Sa2O(lo1+32768)<=xx else lo1
    lo3=lo2+16384 if Sa2O(lo2+16384)<=xx else lo2
    lo4=lo3+8192 if Sa2O(lo3+8192)<=xx else lo3
    lo5=lo4+4096 if Sa2O(lo4+4096)<=xx else lo4
    lo6=lo5+2048 if Sa2O(lo5+2048)<=xx else lo5
    lo7=lo6+1024 if Sa2O(lo6+1024)<=xx else lo6
    lo8=lo7+512 if Sa2O(lo7+512)<=xx else lo7
    lo9=lo8+256 if Sa2O(lo8+256)<=xx else lo8
    lo10=lo9+128 if Sa2O(lo9+128)<=xx else lo9
    lo11=lo10+64 if Sa2O(lo10+64)<=xx else lo10
    lo12=lo11+32 if Sa2O(lo11+32)<=xx else lo11
    lo13=lo12+16 if Sa2O(lo12+16)<=xx else lo12
    lo14=lo13+8 if Sa2O(lo13+8)<=xx else lo13
    lo15=lo14+4 if Sa2O(lo14+4)<=xx else lo14
    lo16=lo15+2 if Sa2O(lo15+2)<=xx else lo15
    lo17=lo16+1 if Sa2O(lo16+1)<=xx else lo16
    bb=lo17
    p=bb//1%15
    o=bb//15%15
    n=bb//225%15
    m=bb//3375%15
    s=bb//50625%2
    re0=xx-Sa2O(bb)
    d=re0%(Nq(s,Am(p)))
    re1=re0//(Nq(s,Am(p)))
    c=re1%(Nq(s,Am(o)))
    re2=re1//(Nq(s,Am(o)))
    b=re2%(Np(s,Am(n)))
    re3=re2//(Np(s,Am(n)))
    a=re3%(Np(s,Am(m)))
    re4=re3//(Np(s,Am(m)))
    return s*1+m*4+n*64+o*1024+p*16384+a*262144+b*268435456+c*274877906944+d*281474976710656
@table(Sa2O(101250))
def Sa2T(xx: Nat) -> Real:
    kk=Sa2K(xx)
    return Sa2F(kk//1%4,kk//4%16,kk//64%16,kk//1024%16,kk//16384%16,kk//262144%1024,kk//268435456%1024,kk//274877906944%1024,kk//281474976710656%1024)
def Sa2(s: Nat, m: Nat, n: Nat, o: Nat, p: Nat, a: Nat, b: Nat, c: Nat, d: Nat) -> Real:
    xx=Sa2O(((((s)*(15)+m)*(15)+n)*(15)+o)*(15)+p)+(((a)*(Np(s,Am(n)))+b)*(Nq(s,Am(o)))+c)*(Nq(s,Am(p)))+d
    kk=Sa2K(xx)
    return Sa2T(xx) if kk//1%4==s and kk//4%16==m and kk//64%16==n and kk//1024%16==o and kk//16384%16==p and kk//262144%1024==a and kk//268435456%1024==b and kk//274877906944%1024==c and kk//281474976710656%1024==d else Sa2F(s,m,n,o,p,a,b,c,d)
def Sa3F(s: Nat, m: Nat, n: Nat, o: Nat, p: Nat, a: Nat, b: Nat, c: Nat, d: Nat) -> Real:
    return sum((Co(s,Am(n),b,e)*Sa2(s,m,n,o,p,a,e,c,d)) for e in range(Np(s,Am(n))))
def Sa3S(bb: Nat) -> Nat:
    p=bb//1%15
    o=bb//15%15
    n=bb//225%15
    m=bb//3375%15
    s=bb//50625%2
    return ((Np(s,Am(m)))*(Nq(s,Am(n)))*(Nq(s,Am(o)))*(Nq(s,Am(p)))) if bb<101250 and (m+n+o+p==28 and n<=m and p<=o and 14<=m+n and 14<=m+p) else 0
# Left out here: 47 repetitive lines, which define Sa3O, Sa3K, Sa3T, Sa3.

def Sa4F(s: Nat, m: Nat, n: Nat, o: Nat, p: Nat, a: Nat, b: Nat, c: Nat, d: Nat) -> Real:
    return sum((Co(s,Am(m),a,e)*Sa3(s,m,n,o,p,e,b,c,d)) for e in range(Np(s,Am(m))))
def Sa4S(bb: Nat) -> Nat:
    p=bb//1%15
    o=bb//15%15
    n=bb//225%15
    m=bb//3375%15
    s=bb//50625%2
    return ((Nq(s,Am(m)))*(Nq(s,Am(n)))*(Nq(s,Am(o)))*(Nq(s,Am(p)))) if bb<101250 and (m+n+o+p==28 and n<=m and p<=o and 14<=m+n and 14<=m+p) else 0
@table(131073)
def Sa4O(bb: Nat) -> Nat:
    return 0 if bb==0 else Sa4O(bb-1)+Sa4S(bb-1)
@table(Sa4O(101250))
def Sa4K(xx: Nat) -> Nat:
    lo0=0
    lo1=lo0+65536 if Sa4O(lo0+65536)<=xx else lo0
    lo2=lo1+32768 if Sa4O(lo1+32768)<=xx else lo1
    lo3=lo2+16384 if Sa4O(lo2+16384)<=xx else lo2
    lo4=lo3+8192 if Sa4O(lo3+8192)<=xx else lo3
    lo5=lo4+4096 if Sa4O(lo4+4096)<=xx else lo4
    lo6=lo5+2048 if Sa4O(lo5+2048)<=xx else lo5
    lo7=lo6+1024 if Sa4O(lo6+1024)<=xx else lo6
    lo8=lo7+512 if Sa4O(lo7+512)<=xx else lo7
    lo9=lo8+256 if Sa4O(lo8+256)<=xx else lo8
    lo10=lo9+128 if Sa4O(lo9+128)<=xx else lo9
    lo11=lo10+64 if Sa4O(lo10+64)<=xx else lo10
    lo12=lo11+32 if Sa4O(lo11+32)<=xx else lo11
    lo13=lo12+16 if Sa4O(lo12+16)<=xx else lo12
    lo14=lo13+8 if Sa4O(lo13+8)<=xx else lo13
    lo15=lo14+4 if Sa4O(lo14+4)<=xx else lo14
    lo16=lo15+2 if Sa4O(lo15+2)<=xx else lo15
    lo17=lo16+1 if Sa4O(lo16+1)<=xx else lo16
    bb=lo17
    p=bb//1%15
    o=bb//15%15
    n=bb//225%15
    m=bb//3375%15
    s=bb//50625%2
    re0=xx-Sa4O(bb)
    d=re0%(Nq(s,Am(p)))
    re1=re0//(Nq(s,Am(p)))
    c=re1%(Nq(s,Am(o)))
    re2=re1//(Nq(s,Am(o)))
    b=re2%(Nq(s,Am(n)))
    re3=re2//(Nq(s,Am(n)))
    a=re3%(Nq(s,Am(m)))
    re4=re3//(Nq(s,Am(m)))
    return s*1+m*4+n*64+o*1024+p*16384+a*262144+b*268435456+c*274877906944+d*281474976710656
@table(Sa4O(101250))
def Sa4T(xx: Nat) -> Real:
    kk=Sa4K(xx)
    return Sa4F(kk//1%4,kk//4%16,kk//64%16,kk//1024%16,kk//16384%16,kk//262144%1024,kk//268435456%1024,kk//274877906944%1024,kk//281474976710656%1024)
def Sa4(s: Nat, m: Nat, n: Nat, o: Nat, p: Nat, a: Nat, b: Nat, c: Nat, d: Nat) -> Real:
    xx=Sa4O(((((s)*(15)+m)*(15)+n)*(15)+o)*(15)+p)+(((a)*(Nq(s,Am(n)))+b)*(Nq(s,Am(o)))+c)*(Nq(s,Am(p)))+d
    kk=Sa4K(xx)
    return Sa4T(xx) if kk//1%4==s and kk//4%16==m and kk//64%16==n and kk//1024%16==o and kk//16384%16==p and kk//262144%1024==a and kk//268435456%1024==b and kk//274877906944%1024==c and kk//281474976710656%1024==d else Sa4F(s,m,n,o,p,a,b,c,d)
def Sb1(s: Nat, m: Nat, n: Nat, o: Nat, p: Nat, a: Nat, b: Nat, c: Nat, d: Nat) -> Real:
    return Sa4(s,m,n,o,p,a,b,c,d) if 14<=m+p else Sa4(s,14-p,14-o,14-n,14-m,d,c,b,a)
def Sb2(s: Nat, m: Nat, n: Nat, o: Nat, p: Nat, a: Nat, b: Nat, c: Nat, d: Nat) -> Real:
    return Sb1(s,m,n,o,p,a,b,c,d) if n<=m else Sb1(s,n,m,o,p,b,a,c,d)
def Sb3(s: Nat, m: Nat, n: Nat, o: Nat, p: Nat, a: Nat, b: Nat, c: Nat, d: Nat) -> Real:
    return Sb2(s,m,n,o,p,a,b,c,d) if p<=o else Sb2(s,m,n,p,o,a,b,d,c)
def Sb4(s: Nat, m: Nat, n: Nat, o: Nat, p: Nat, a: Nat, b: Nat, c: Nat, d: Nat) -> Real:
    return Sb3(s,m,n,o,p,a,b,c,d) if 14<=m+n else Sb3(s,o,p,m,n,c,d,a,b)
def Yp(s: Nat, m: Nat, n: Nat, o: Nat, p: Nat, a: Nat, b: Nat, c: Nat, d: Nat) -> Real:
    return Sb4(s,14-m,o,14-n,p,a,c,b,d) if m+n==o+p else 0
def Ys(t: Nat, m: Nat, n: Nat, o: Nat, p: Nat, a: Nat, b: Nat, c: Nat, d: Nat) -> Real:
    return 2*(Yp(0,m,n,o,p,a,b,c,d)+Sn(t)*Yp(0,m,n,p,o,a,b,d,c))

# Core geminals.
def GpF(c: Nat, m: Nat, a: Nat, b: Nat) -> Real:
    return sum((Gl(c,m,k)*Co(c+2,m,k,a)*Co(c+2,m,k,b)) for k in range(Nq(c+2,m)))
def GpS(bb: Nat) -> Nat:
    m=bb//1%8
    c=bb//8%2
    return ((Np(c+2,m))*(Np(c+2,m))) if bb<16 and (0<1) else 0
@table(33)
def GpO(bb: Nat) -> Nat:
    return 0 if bb==0 else GpO(bb-1)+GpS(bb-1)
@table(GpO(16))
def GpK(xx: Nat) -> Nat:
    lo0=0
    lo1=lo0+16 if GpO(lo0+16)<=xx else lo0
    lo2=lo1+8 if GpO(lo1+8)<=xx else lo1
    lo3=lo2+4 if GpO(lo2+4)<=xx else lo2
    lo4=lo3+2 if GpO(lo3+2)<=xx else lo3
    lo5=lo4+1 if GpO(lo4+1)<=xx else lo4
    bb=lo5
    m=bb//1%8
    c=bb//8%2
    re0=xx-GpO(bb)
    b=re0%(Np(c+2,m))
    re1=re0//(Np(c+2,m))
    a=re1%(Np(c+2,m))
    re2=re1//(Np(c+2,m))
    return c*1+m*4+a*64+b*67108864
@table(GpO(16))
def GpT(xx: Nat) -> Real:
    kk=GpK(xx)
    return GpF(kk//1%4,kk//4%16,kk//64%1048576,kk//67108864%1048576)
def Gp(c: Nat, m: Nat, a: Nat, b: Nat) -> Real:
    xx=GpO((c)*(8)+m)+(a)*(Np(c+2,m))+b
    kk=GpK(xx)
    return GpT(xx) if kk//1%4==c and kk//4%16==m and kk//64%1048576==a and kk//67108864%1048576==b else GpF(c,m,a,b)
def GpiF(c: Nat, m: Nat, a: Nat, b: Nat) -> Real:
    return sum((Gl(c,m,k)*Lam(c,m,k,a)*Lam(c,m,k,b)) for k in range(Nq(c+2,m)))
def GpiS(bb: Nat) -> Nat:
    m=bb//1%8
    c=bb//8%2
    return ((Nq(0,m))*(Nq(0,m))) if bb<16 and (0<1) else 0
@table(33)
def GpiO(bb: Nat) -> Nat:
    return 0 if bb==0 else GpiO(bb-1)+GpiS(bb-1)
@table(GpiO(16))
def GpiK(xx: Nat) -> Nat:
    lo0=0
    lo1=lo0+16 if GpiO(lo0+16)<=xx else lo0
    lo2=lo1+8 if GpiO(lo1+8)<=xx else lo1
    lo3=lo2+4 if GpiO(lo2+4)<=xx else lo2
    lo4=lo3+2 if GpiO(lo3+2)<=xx else lo3
    lo5=lo4+1 if GpiO(lo4+1)<=xx else lo4
    bb=lo5
    m=bb//1%8
    c=bb//8%2
    re0=xx-GpiO(bb)
    b=re0%(Nq(0,m))
    re1=re0//(Nq(0,m))
    a=re1%(Nq(0,m))
    re2=re1//(Nq(0,m))
    return c*1+m*4+a*64+b*67108864
@table(GpiO(16))
def GpiT(xx: Nat) -> Real:
    kk=GpiK(xx)
    return GpiF(kk//1%4,kk//4%16,kk//64%1048576,kk//67108864%1048576)
def Gpi(c: Nat, m: Nat, a: Nat, b: Nat) -> Real:
    xx=GpiO((c)*(8)+m)+(a)*(Nq(0,m))+b
    kk=GpiK(xx)
    return GpiT(xx) if kk//1%4==c and kk//4%16==m and kk//64%1048576==a and kk//67108864%1048576==b else GpiF(c,m,a,b)
def Yq(f: Nat, m: Nat, n: Nat, o: Nat, p: Nat, a: Nat, b: Nat, c: Nat, d: Nat) -> Real:
    return 2*(Ep(f,0,14-m,o,14-n,p,a,c,b,d)+Ep(f,0,14-m,p,14-n,o,a,d,b,c))
def GyF(c: Nat, s: Nat, n: Nat, u: Nat, v: Nat) -> Real:
    return sum((sum((sum((Gp(c,m,a,b)*Yq(2+c if s==0 else 2+c+s,7+m,7-m,n,14-n,Pix(c+2,m,a),Pix(c+2,m,b),Pix(s,Am(n),u),Pix(s,Am(n),v))) for b in range(Np(c+2,m)))) for a in range(Np(c+2,m)))) for m in range(8))
def GyS(bb: Nat) -> Nat:
    n=bb//1%15
    s=bb//15%4
    c=bb//60%2
    return ((Np(s,Am(n)))*(Np(s,Am(n)))) if bb<120 and (s!=1 and 7<=n) else 0
@table(129)
def GyO(bb: Nat) -> Nat:
    return 0 if bb==0 else GyO(bb-1)+GyS(bb-1)
@table(GyO(120))
def GyK(xx: Nat) -> Nat:
    lo0=0
    lo1=lo0+64 if GyO(lo0+64)<=xx else lo0
    lo2=lo1+32 if GyO(lo1+32)<=xx else lo1
    lo3=lo2+16 if GyO(lo2+16)<=xx else lo2
    lo4=lo3+8 if GyO(lo3+8)<=xx else lo3
    lo5=lo4+4 if GyO(lo4+4)<=xx else lo4
    lo6=lo5+2 if GyO(lo5+2)<=xx else lo5
    lo7=lo6+1 if GyO(lo6+1)<=xx else lo6
    bb=lo7
    n=bb//1%15
    s=bb//15%4
    c=bb//60%2
    re0=xx-GyO(bb)
    v=re0%(Np(s,Am(n)))
    re1=re0//(Np(s,Am(n)))
    u=re1%(Np(s,Am(n)))
    re2=re1//(Np(s,Am(n)))
    return c*1+s*4+n*32+u*512+v*536870912
@table(GyO(120))
def GyT(xx: Nat) -> Real:
    kk=GyK(xx)
    return GyF(kk//1%4,kk//4%8,kk//32%16,kk//512%1048576,kk//536870912%1048576)
def Gy(c: Nat, s: Nat, n: Nat, u: Nat, v: Nat) -> Real:
    xx=GyO(((c)*(4)+s)*(15)+n)+(u)*(Np(s,Am(n)))+v
    kk=GyK(xx)
    return GyT(xx) if kk//1%4==c and kk//4%8==s and kk//32%16==n and kk//512%1048576==u and kk//536870912%1048576==v else GyF(c,s,n,u,v)
def GoF(c: Nat, n: Nat, i: Nat, j: Nat) -> Real:
    return sum((sum((Co(0,Am(n),i,u)*Co(0,Am(n),j,v)*Gy(c,0,n,u,v)) for v in range(Np(0,Am(n))))) for u in range(Np(0,Am(n))))
def GoS(bb: Nat) -> Nat:
    n=bb//1%15
    c=bb//15%2
    return ((Nq(0,Am(n)))*(Nq(0,Am(n)))) if bb<30 and (7<=n) else 0
@table(33)
def GoO(bb: Nat) -> Nat:
    return 0 if bb==0 else GoO(bb-1)+GoS(bb-1)
@table(GoO(30))
def GoK(xx: Nat) -> Nat:
    lo0=0
    lo1=lo0+16 if GoO(lo0+16)<=xx else lo0
    lo2=lo1+8 if GoO(lo1+8)<=xx else lo1
    lo3=lo2+4 if GoO(lo2+4)<=xx else lo2
    lo4=lo3+2 if GoO(lo3+2)<=xx else lo3
    lo5=lo4+1 if GoO(lo4+1)<=xx else lo4
    bb=lo5
    n=bb//1%15
    c=bb//15%2
    re0=xx-GoO(bb)
    j=re0%(Nq(0,Am(n)))
    re1=re0//(Nq(0,Am(n)))
    i=re1%(Nq(0,Am(n)))
    re2=re1//(Nq(0,Am(n)))
    return c*1+n*4+i*64+j*67108864
@table(GoO(30))
def GoT(xx: Nat) -> Real:
    kk=GoK(xx)
    return GoF(kk//1%4,kk//4%16,kk//64%1048576,kk//67108864%1048576)
def Go(c: Nat, n: Nat, i: Nat, j: Nat) -> Real:
    xx=GoO((c)*(15)+n)+(i)*(Nq(0,Am(n)))+j
    kk=GoK(xx)
    return GoT(xx) if kk//1%4==c and kk//4%16==n and kk//64%1048576==i and kk//67108864%1048576==j else GoF(c,n,i,j)
def GxF(c: Nat, n: Nat, i: Nat, j: Nat) -> Real:
    return Go(c,n,i,j)-sum((sum((sum((Gpi(c,m,a,b)*Ys(0,7+m,7-m,n,14-n,a,b,i,j)) for b in range(Nq(0,m)))) for a in range(Nq(0,m)))) for m in range(8))
def GxS(bb: Nat) -> Nat:
    n=bb//1%15
    c=bb//15%2
    return ((Nq(0,Am(n)))*(Nq(0,Am(n)))) if bb<30 and (7<=n) else 0
@table(33)
def GxO(bb: Nat) -> Nat:
    return 0 if bb==0 else GxO(bb-1)+GxS(bb-1)
@table(GxO(30))
def GxK(xx: Nat) -> Nat:
    lo0=0
    lo1=lo0+16 if GxO(lo0+16)<=xx else lo0
    lo2=lo1+8 if GxO(lo1+8)<=xx else lo1
    lo3=lo2+4 if GxO(lo2+4)<=xx else lo2
    lo4=lo3+2 if GxO(lo3+2)<=xx else lo3
    lo5=lo4+1 if GxO(lo4+1)<=xx else lo4
    bb=lo5
    n=bb//1%15
    c=bb//15%2
    re0=xx-GxO(bb)
    j=re0%(Nq(0,Am(n)))
    re1=re0//(Nq(0,Am(n)))
    i=re1%(Nq(0,Am(n)))
    re2=re1//(Nq(0,Am(n)))
    return c*1+n*4+i*64+j*67108864
@table(GxO(30))
def GxT(xx: Nat) -> Real:
    kk=GxK(xx)
    return GxF(kk//1%4,kk//4%16,kk//64%1048576,kk//67108864%1048576)
def Gx(c: Nat, n: Nat, i: Nat, j: Nat) -> Real:
    xx=GxO((c)*(15)+n)+(i)*(Nq(0,Am(n)))+j
    kk=GxK(xx)
    return GxT(xx) if kk//1%4==c and kk//4%16==n and kk//64%1048576==i and kk//67108864%1048576==j else GxF(c,n,i,j)
def Gxx(c: Nat, d: Nat) -> Real:
    return sum((sum((sum((Gp(d,m,a,b)*Gy(c,d+2,7+m,a,b)) for b in range(Np(d+2,m)))) for a in range(Np(d+2,m)))) for m in range(8))-sum((sum((sum((Gpi(c,m,a,b)*Go(d,7+m,a,b)) for b in range(Nq(0,m)))) for a in range(Nq(0,m)))) for m in range(8))-sum((sum((sum((Gpi(d,m,a,b)*Gx(c,7+m,a,b)) for b in range(Nq(0,m)))) for a in range(Nq(0,m)))) for m in range(8))
def Fn(c: Nat, m: Nat, k: Nat) -> Real:
    return OM(0,c+2,c+2,m,k,k)+2*sum((Lam(c,m,k,p)*OM(0,c+2,0,m,k,p)) for p in range(Nq(0,m)))+sum((sum((Lam(c,m,k,p)*OM(0,0,0,m,p,q)*Lam(c,m,k,q)) for q in range(Nq(0,m)))) for p in range(Nq(0,m)))
@table(2)
def Fg(c: Nat) -> Real:
    return sum((sum((2*Gl(c,m,k)**2*Fn(c,m,k)) for k in range(Nq(c+2,m)))) for m in range(8))
assert all((0<Fg(c)) for c in range(2))

# The density-matrix certificate.
def Abk(b: Nat) -> Nat:
    return (b-14)+(14-b)
def Zig(x: Nat) -> Nat:
    return 4194304+x//2 if x%2==0 else 4194304-(x+1)//2
@table(Dim(11))
def Lv(x: Nat) -> Nat:
    return Zig(Lby(0,x)+256*Lby(1,x)+65536*Lby(2,x))
@table(4,15,Dim(12))
def Ls(x: Nat, b: Nat, i: Nat) -> Nat:
    return sum((Lv(Zo(x,b)+i*Zr(x,b)+k)) for k in range(Zr(x,b))) if i<Zn(x,b) else 0
def ZmF(x: Nat, b: Nat, i: Nat, j: Nat) -> Real:
    r=Zr(x,b)
    u=Zo(x,b)+i*r
    v=Zo(x,b)+j*r
    return real(sum((Lv(u+k)*Lv(v+k)) for k in range(r))+r*17592186044416)-4194304*(Ls(x,b,i)+Ls(x,b,j))+Dl(i,j)/1024
def ZmS(bb: Nat) -> Nat:
    b=bb//1%15
    x=bb//15%4
    return ((Zn(x,b))*(Zn(x,b))) if bb<60 and (0<1) else 0
@table(65)
def ZmO(bb: Nat) -> Nat:
    return 0 if bb==0 else ZmO(bb-1)+ZmS(bb-1)
@table(ZmO(60))
def ZmK(xx: Nat) -> Nat:
    lo0=0
    lo1=lo0+32 if ZmO(lo0+32)<=xx else lo0
    lo2=lo1+16 if ZmO(lo1+16)<=xx else lo1
    lo3=lo2+8 if ZmO(lo2+8)<=xx else lo2
    lo4=lo3+4 if ZmO(lo3+4)<=xx else lo3
    lo5=lo4+2 if ZmO(lo4+2)<=xx else lo4
    lo6=lo5+1 if ZmO(lo5+1)<=xx else lo5
    bb=lo6
    b=bb//1%15
    x=bb//15%4
    re0=xx-ZmO(bb)
    j=re0%(Zn(x,b))
    re1=re0//(Zn(x,b))
    i=re1%(Zn(x,b))
    re2=re1//(Zn(x,b))
    return x*1+b*8+i*128+j*134217728
@table(ZmO(60))
def ZmT(xx: Nat) -> Real:
    kk=ZmK(xx)
    return ZmF(kk//1%8,kk//8%16,kk//128%1048576,kk//134217728%1048576)
def Zm(x: Nat, b: Nat, i: Nat, j: Nat) -> Real:
    xx=ZmO((x)*(15)+b)+(i)*(Zn(x,b))+j
    kk=ZmK(xx)
    return ZmT(xx) if kk//1%8==x and kk//8%16==b and kk//128%1048576==i and kk//134217728%1048576==j else ZmF(x,b,i,j)
assert all((all((all((psd(Zn(x,5*u+v),lambda i,j: Zm(x,5*u+v,i,j))) for v in range(5))) for u in range(3))) for x in range(4))
def Zbl(x: Nat, p: Nat, q: Nat) -> Nat:
    return Om(0,p)+14-Om(0,q) if x<2 else Om(0,p)+Om(0,q)
assert all((all((all((Zi(x,p,q)<Zn(x,Abk(Zbl(x,p,q)))) for q in range(Mo(0)))) for p in range(Mo(0)))) for x in range(4))
def Zk(x: Nat, p: Nat, q: Nat, r: Nat, s: Nat) -> Real:
    return Zc(x,p,q)*Zc(x,r,s)*Zm(x,Abk(Zbl(x,p,q)),Zi(x,p,q),Zi(x,r,s)) if Zbl(x,p,q)==Zbl(x,r,s) else 0
def Zu(x: Nat, p: Nat, q: Nat) -> Real:
    return Zs(x,p,q) if Om(0,p)==Om(0,q) else 0
assert all((psd(Mo(0),lambda p,q: Zu(x,p,q))) for x in range(3))
def Zqq(p: Nat, q: Nat, r: Nat, s: Nat) -> Real:
    return Zk(2,p,q,r,s)+Zk(3,p,q,r,s)
def Wa(p: Nat, q: Nat, r: Nat, s: Nat) -> Real:
    return Zk(0,r,p,q,s)-(Zk(1,r,p,q,s)+2*Zk(1,s,p,q,r))/3+Zqq(p,q,r,s)
def Wtwo(p: Nat, q: Nat, r: Nat, s: Nat) -> Real:
    return Wa(p,q,r,s)+(Zu(1,p,r)-Zu(0,p,r)+Znn*Dl(p,r) if q==s else 0)
@table(Mo(0),Mo(0))
def Wg(p: Nat, q: Nat) -> Real:
    return sum((sum((Gz(r,s)*(Zk(0,r,s,p,q)+Zk(0,p,q,r,s))) for s in range(Mo(0)))) for r in range(Mo(0)))
def Wb(p: Nat, q: Nat) -> Real:
    return sum((Zk(0,r,p,r,q)+Zk(1,r,p,r,q)-2*Zqq(r,p,r,q)-2*Zqq(p,r,q,r)+Zqq(r,p,q,r)+Zqq(p,r,r,q)) for r in range(Mo(0)))-Wg(p,q)
@table(3)
def Trz(x: Nat) -> Real:
    return sum((Zu(x,p,p)) for p in range(Mo(0)))
def Wc(p: Nat, q: Nat) -> Real:
    return Wb(p,q)+(11*(Zu(0,p,q)-Zu(1,p,q))-Zu(2,p,q)-(2*Trz(1)+22*Znn)*Dl(p,q))
Wz=sum((sum((Gz(p,q)*Wg(p,q)/2+4*Zqq(p,q,p,q)-2*Zqq(p,q,q,p)) for q in range(Mo(0)))) for p in range(Mo(0)))
assert psd(Mo(0),lambda p,q: (Wone(Am(Om(0,p)),Ok(0,p),Ok(0,q)) if Om(0,p)==Om(0,q) else 0)-Wc(p,q))
assert all((all((Pp(b,i)<Mo(0) and Pq(b,i)<Mo(0) and Om(0,Pp(b,i))+Om(0,Pq(b,i))==b) for i in range(Pn(b)))) for b in range(29))
def Pw(b: Nat, i: Nat) -> Nat:
    return 1 if Pp(b,i)==Pq(b,i) else 2
assert all((all((sum((sum((Pw(b,i)*(Dl(Pp(b,i),p)*Dl(Pq(b,i),q)+Dl(Pq(b,i),p)*Dl(Pp(b,i),q))) for i in range(Pn(b)))) for b in range(29))==2) for q in range(Mo(0)))) for p in range(Mo(0)))
def Wp(t: Nat, b: Nat, i: Nat, j: Nat) -> Real:
    p=Pp(b,i)
    q=Pq(b,i)
    r=Pp(b,j)
    s=Pq(b,j)
    return real(Pw(b,i))*Pw(b,j)/16*(Wtwo(p,q,r,s)+Sn(t)*(Wtwo(q,p,r,s)+Wtwo(p,q,s,r))+Wtwo(q,p,s,r))
def Wd(t: Nat, b: Nat, i: Nat, j: Nat) -> Real:
    return (Wp(t,b,i,j) if j<Pn(b) else 0) if i<Pn(b) else -1/Fg(i-Pn(b)) if i==j and t==0 and b==14 else 0
def Yg(c: Nat, b: Nat, i: Nat) -> Real:
    return Gx(c,Om(0,Pp(b,i)),Ok(0,Pp(b,i)),Ok(0,Pq(b,i)))
def YmF(t: Nat, b: Nat, i: Nat, j: Nat) -> Real:
    return Ys(t,Om(0,Pp(b,i)),Om(0,Pq(b,i)),Om(0,Pp(b,j)),Om(0,Pq(b,j)),Ok(0,Pp(b,i)),Ok(0,Pq(b,i)),Ok(0,Pp(b,j)),Ok(0,Pq(b,j))) if i<Pn(b) and j<Pn(b) else (Yg(j-Pn(b),b,i) if i<Pn(b) else Yg(i-Pn(b),b,j) if j<Pn(b) else Gxx(i-Pn(b),j-Pn(b))) if t==0 and b==14 else 0
def YmS(bb: Nat) -> Nat:
    b=bb//1%29
    t=bb//29%2
    return ((Pn(b)+2)*(Pn(b)+2)) if bb<58 and (14<=b) else 0
@table(65)
def YmO(bb: Nat) -> Nat:
    return 0 if bb==0 else YmO(bb-1)+YmS(bb-1)
@table(YmO(58))
def YmK(xx: Nat) -> Nat:
    lo0=0
    lo1=lo0+32 if YmO(lo0+32)<=xx else lo0
    lo2=lo1+16 if YmO(lo1+16)<=xx else lo1
    lo3=lo2+8 if YmO(lo2+8)<=xx else lo2
    lo4=lo3+4 if YmO(lo3+4)<=xx else lo3
    lo5=lo4+2 if YmO(lo4+2)<=xx else lo4
    lo6=lo5+1 if YmO(lo5+1)<=xx else lo5
    bb=lo6
    b=bb//1%29
    t=bb//29%2
    re0=xx-YmO(bb)
    j=re0%(Pn(b)+2)
    re1=re0//(Pn(b)+2)
    i=re1%(Pn(b)+2)
    re2=re1//(Pn(b)+2)
    return t*1+b*4+i*128+j*134217728
@table(YmO(58))
def YmT(xx: Nat) -> Real:
    kk=YmK(xx)
    return YmF(kk//1%4,kk//4%32,kk//128%1048576,kk//134217728%1048576)
def Ym(t: Nat, b: Nat, i: Nat, j: Nat) -> Real:
    xx=YmO((t)*(29)+b)+(i)*(Pn(b)+2)+j
    kk=YmK(xx)
    return YmT(xx) if kk//1%4==t and kk//4%32==b and kk//128%1048576==i and kk//134217728%1048576==j else YmF(t,b,i,j)
def XmF(t: Nat, b: Nat, i: Nat, j: Nat) -> Real:
    x=Xo(t,Abk(b))+max(i,j)*(max(i,j)+1)//2+min(i,j)
    return (real(Zig(Xby(0,x)+256*Xby(1,x)+65536*Xby(2,x)))-4194304)*min(Xsc(t,Abk(b),i),Xsc(t,Abk(b),j))
def XmS(bb: Nat) -> Nat:
    b=bb//1%29
    t=bb//29%2
    return ((Pn(b)+2)*(Pn(b)+2)) if bb<58 and (14<=b) else 0
@table(65)
def XmO(bb: Nat) -> Nat:
    return 0 if bb==0 else XmO(bb-1)+XmS(bb-1)
@table(XmO(58))
def XmK(xx: Nat) -> Nat:
    lo0=0
    lo1=lo0+32 if XmO(lo0+32)<=xx else lo0
    lo2=lo1+16 if XmO(lo1+16)<=xx else lo1
    lo3=lo2+8 if XmO(lo2+8)<=xx else lo2
    lo4=lo3+4 if XmO(lo3+4)<=xx else lo3
    lo5=lo4+2 if XmO(lo4+2)<=xx else lo4
    lo6=lo5+1 if XmO(lo5+1)<=xx else lo5
    bb=lo6
    b=bb//1%29
    t=bb//29%2
    re0=xx-XmO(bb)
    j=re0%(Pn(b)+2)
    re1=re0//(Pn(b)+2)
    i=re1%(Pn(b)+2)
    re2=re1//(Pn(b)+2)
    return t*1+b*4+i*128+j*134217728
@table(XmO(58))
def XmT(xx: Nat) -> Real:
    kk=XmK(xx)
    return XmF(kk//1%4,kk//4%32,kk//128%1048576,kk//134217728%1048576)
def Xm(t: Nat, b: Nat, i: Nat, j: Nat) -> Real:
    xx=XmO((t)*(29)+b)+(i)*(Pn(b)+2)+j
    kk=XmK(xx)
    return XmT(xx) if kk//1%4==t and kk//4%32==b and kk//128%1048576==i and kk//134217728%1048576==j else XmF(t,b,i,j)
def YmI(t: Nat, b: Nat, i: Nat) -> Nat:
    return YmO((t)*(29)+b)+(i)*(Pn(b)+2)
def YmB(kk: Nat, t: Nat, b: Nat, i: Nat, j: Nat) -> Nat:
    return 0 if kk//1%4==t and kk//4%32==b and kk//128%1048576==i and kk//134217728%1048576==j else 1
@table(2,29,1400)
def YmR(t: Nat, b: Nat, i: Nat) -> Nat:
    return sum((YmB(YmK(YmI(t,b,i)+j),t,b,i,j)) for j in range(Pn(b)+2)) if (14<=b) and i<Pn(b)+2 else 1
def XmI(t: Nat, b: Nat, i: Nat) -> Nat:
    return XmO((t)*(29)+b)+(i)*(Pn(b)+2)
def XmB(kk: Nat, t: Nat, b: Nat, i: Nat, j: Nat) -> Nat:
    return 0 if kk//1%4==t and kk//4%32==b and kk//128%1048576==i and kk//134217728%1048576==j else 1
@table(2,29,1400)
def XmR(t: Nat, b: Nat, i: Nat) -> Nat:
    return sum((XmB(XmK(XmI(t,b,i)+j),t,b,i,j)) for j in range(Pn(b)+2)) if (14<=b) and i<Pn(b)+2 else 1
def Dyx(t: Nat, b: Nat, j: Nat, i: Nat) -> Real:
    x=YmI(t,b,j)
    y=XmI(t,b,i)
    return sum((YmT(x+e)*XmT(y+e)) for e in range(Pn(b)+2)) if YmR(t,b,j)==0 and XmR(t,b,i)==0 else sum((Ym(t,b,j,e)*Xm(t,b,i,e)) for e in range(Pn(b)+2))
def YxF(t: Nat, b: Nat, i: Nat, j: Nat) -> Real:
    return Dyx(t,b,j,i)
def YxS(bb: Nat) -> Nat:
    b=bb//1%29
    t=bb//29%2
    return ((Pn(b)+2)*(Pn(b)+2)) if bb<58 and (14<=b) else 0
@table(65)
def YxO(bb: Nat) -> Nat:
    return 0 if bb==0 else YxO(bb-1)+YxS(bb-1)
@table(YxO(58))
def YxK(xx: Nat) -> Nat:
    lo0=0
    lo1=lo0+32 if YxO(lo0+32)<=xx else lo0
    lo2=lo1+16 if YxO(lo1+16)<=xx else lo1
    lo3=lo2+8 if YxO(lo2+8)<=xx else lo2
    lo4=lo3+4 if YxO(lo3+4)<=xx else lo3
    lo5=lo4+2 if YxO(lo4+2)<=xx else lo4
    lo6=lo5+1 if YxO(lo5+1)<=xx else lo5
    bb=lo6
    b=bb//1%29
    t=bb//29%2
    re0=xx-YxO(bb)
    j=re0%(Pn(b)+2)
    re1=re0//(Pn(b)+2)
    i=re1%(Pn(b)+2)
    re2=re1//(Pn(b)+2)
    return t*1+b*4+i*128+j*134217728
@table(YxO(58))
def YxT(xx: Nat) -> Real:
    kk=YxK(xx)
    return YxF(kk//1%4,kk//4%32,kk//128%1048576,kk//134217728%1048576)
def Yx(t: Nat, b: Nat, i: Nat, j: Nat) -> Real:
    xx=YxO((t)*(29)+b)+(i)*(Pn(b)+2)+j
    kk=YxK(xx)
    return YxT(xx) if kk//1%4==t and kk//4%32==b and kk//128%1048576==i and kk//134217728%1048576==j else YxF(t,b,i,j)
def YxI(t: Nat, b: Nat, i: Nat) -> Nat:
    return YxO((t)*(29)+b)+(i)*(Pn(b)+2)
def YxB(kk: Nat, t: Nat, b: Nat, i: Nat, j: Nat) -> Nat:
    return 0 if kk//1%4==t and kk//4%32==b and kk//128%1048576==i and kk//134217728%1048576==j else 1
@table(2,29,1400)
def YxR(t: Nat, b: Nat, i: Nat) -> Nat:
    return sum((YxB(YxK(YxI(t,b,i)+j),t,b,i,j)) for j in range(Pn(b)+2)) if (14<=b) and i<Pn(b)+2 else 1
def Dxx(t: Nat, b: Nat, i: Nat, j: Nat) -> Real:
    x=XmI(t,b,i)
    y=YxI(t,b,j)
    return sum((XmT(x+e)*YxT(y+e)) for e in range(Pn(b)+2)) if XmR(t,b,i)==0 and YxR(t,b,j)==0 else sum((Xm(t,b,i,e)*Yx(t,b,j,e)) for e in range(Pn(b)+2))
def Xyx(t: Nat, b: Nat, i: Nat, j: Nat) -> Real:
    return Dxx(t,b,i,j)/2
def XbF(t: Nat, b: Nat, i: Nat, j: Nat) -> Real:
    return 2*Xyx(t,b,i,j) if j<i else Xyx(t,b,i,j) if i==j else 0
def XbS(bb: Nat) -> Nat:
    b=bb//1%29
    t=bb//29%2
    return ((Pn(b)+2)*(Pn(b)+2)) if bb<58 and (14<=b) else 0
@table(65)
def XbO(bb: Nat) -> Nat:
    return 0 if bb==0 else XbO(bb-1)+XbS(bb-1)
@table(XbO(58))
def XbK(xx: Nat) -> Nat:
    lo0=0
    lo1=lo0+32 if XbO(lo0+32)<=xx else lo0
    lo2=lo1+16 if XbO(lo1+16)<=xx else lo1
    lo3=lo2+8 if XbO(lo2+8)<=xx else lo2
    lo4=lo3+4 if XbO(lo3+4)<=xx else lo3
    lo5=lo4+2 if XbO(lo4+2)<=xx else lo4
    lo6=lo5+1 if XbO(lo5+1)<=xx else lo5
    bb=lo6
    b=bb//1%29
    t=bb//29%2
    re0=xx-XbO(bb)
    j=re0%(Pn(b)+2)
    re1=re0//(Pn(b)+2)
    i=re1%(Pn(b)+2)
    re2=re1//(Pn(b)+2)
    return t*1+b*4+i*128+j*134217728
@table(XbO(58))
def XbT(xx: Nat) -> Real:
    kk=XbK(xx)
    return XbF(kk//1%4,kk//4%32,kk//128%1048576,kk//134217728%1048576)
def Xb(t: Nat, b: Nat, i: Nat, j: Nat) -> Real:
    xx=XbO((t)*(29)+b)+(i)*(Pn(b)+2)+j
    kk=XbK(xx)
    return XbT(xx) if kk//1%4==t and kk//4%32==b and kk//128%1048576==i and kk//134217728%1048576==j else XbF(t,b,i,j)
assert all((Pn(28-b)==Pn(b) and all((Om(0,Pp(28-b,i))==14-Om(0,Pp(b,i)) and Om(0,Pq(28-b,i))==14-Om(0,Pq(b,i)) and Ok(0,Pp(28-b,i))==Ok(0,Pp(b,i)) and Ok(0,Pq(28-b,i))==Ok(0,Pq(b,i))) for i in range(Pn(b)))) for b in range(14))
def Mb(b: Nat) -> Nat:
    return 28-b if b<14 else b
assert all((all((all((29<=6*u+v or psd(Pn(6*u+v)+2,lambda i,j: (Xm(t,Mb(6*u+v),i,j)-Wd(t,6*u+v,i,j))-Xb(t,Mb(6*u+v),i,j))) for v in range(6))) for u in range(5))) for t in range(2))
Lower=Enuc-sum((Mj(j)/2+6*Kw(4,j)) for j in range(Kn(4)))-66*Cc-12*Kap-(Wz+24*Trz(1)+2*Trz(2)+132*Znn)

# The trial state: a sum of determinants. Spin orbital x is orbital x%256, spin up if x<256.
assert all((all((Do(d,i)<Do(d,i+1)) for i in range(11)) and all((Do(d,i)%256<Mo(1) and Do(d,i)//256==i//6) for i in range(12))) for d in range(Ndet))
def Sk(i: Nat, k: Nat) -> Nat:
    return k if k<i else k+1
@table(Ndet,512)
def Mis(d: Nat, x: Nat) -> Nat:
    return 1 if sum((Dl(Do(d,i),x)) for i in range(12))==0 else 0
def Df(d: Nat, e: Nat) -> Nat:
    return sum((Mis(d,Do(e,i))) for i in range(12))
@table(Mo(1),Mo(1))
def Hone(p: Nat, r: Nat) -> Real:
    return Cu*OM(1,1,1,Am(Om(1,p)),Ok(1,p),Ok(1,r))+OM(4,1,1,Am(Om(1,p)),Ok(1,p),Ok(1,r)) if Om(1,p)==Om(1,r) else 0
def Htwo(p: Nat, q: Nat, r: Nat, s: Nat) -> Real:
    return 66*Yp(1,Om(1,p),Om(1,q),Om(1,r),Om(1,s),Ok(1,p),Ok(1,q),Ok(1,r),Ok(1,s))+(12*Hone(p,r)+(Enuc+132*Par(11)-Par(12))*Dl(p,r) if q==s else 0)
def Hel(d: Nat, e: Nat, i: Nat, j: Nat, k: Nat, l: Nat) -> Real:
    p=Do(d,i)
    q=Do(d,Sk(i,j))
    r=Do(e,k)
    s=Do(e,Sk(k,l))
    return Sn(i+j+k+l)*Htwo(p%256,q%256,r%256,s%256) if p//256==r//256 and q//256==s//256 and sum((Dl(Do(d,Sk(i,Sk(j,x))),Do(e,Sk(k,Sk(l,x))))) for x in range(10))==10 else 0
def Hin(d: Nat, e: Nat, n: Nat, i: Nat, j: Nat) -> Real:
    return sum((sum((Hel(d,e,i,j,k,l) if n<=Mis(d,Do(e,k))+Mis(d,Do(e,Sk(k,l))) else 0) for l in range(11)) if n<=Mis(d,Do(e,k))+1 else 0) for k in range(12))
def Hdet(d: Nat, e: Nat, n: Nat, o: Nat) -> Real:
    return sum((sum((Hin(d,e,n,i,j) if o<=Mis(e,Do(d,i))+Mis(e,Do(d,Sk(i,j))) else 0) for j in range(11)) if o<=Mis(e,Do(d,i))+1 else 0) for i in range(12))
assert show(sum((Cic(d)*sum(((1 if d==e else 2)*Cic(e)*Hdet(d,e,Df(d,e),Df(e,d)) if Df(d,e)<=2 else 0) for e in range(d+1))) for d in range(Ndet)))<0
assert -53.73105<=show(Lower)
assert Par(12)<=-53.17225
```

The certificate's arrays, by value or by size: Kw: 7 × 80; Ksd: 7 × 80; Kn = [38, 15, 20, 31, 5, 20, 1]; Gr = [0.001, 1.0, 0.001, 0.003, 0.2, 0.1]; Gh = [4e-06, 1.0, 1e-05, 4e-06, 1.2e-06, 5e-05]; Gn = [3728530, 0, 1381551, 2776868, 8013226, 290173]; Eps = [5e-08, 0.0, 4e-07]; Cbl: 50; Cz: 50 × 3; Cq: 50 × 3; Np: 6 × 8; Nq: 6 × 8; Cd: 6 × 8 × 185 × 850; Pix: 6 × 8 × 850; Bm: 8 × 185 × 185; Lam: 2 × 8 × 48 × 34; Gl: 2 × 8 × 48; Wone: 5 × 34 × 34; Nb = [944, 734, 492, 360, 277, 190, 126, 89]; Ia: 8 × 944; Iz: 8 × 944; La: 59; Lb: 285; Ez: 285; Om: 2 × 126; Ok: 2 × 126; Mo = [126, 77]; Fo = [[0, 0, 0, 0, 3, 10, 24, 46, 80, 102, 116, 123, 126, 126, 126], [0, 0, 0, 0, 0, 3, 10, 25, 52, 67, 74, 77, 77, 77, 77]]; Rid: 7 × 59 × 59 × 15 × 15; Zid: 7 × 285 × 285; Rty: 11408 × 7; Zty: 3796 × 5; Rro: 2 × 1368509; Zro: 2 × 2652382; Ed: 3 × 105; Ned = [64, 64, 104]; Blo: 3216 × 3; Bhi: 3216 × 3; Bn: 3216; Bk: 3216; Do: 45000 × 12; Cic: 45000; Zc: 4 × 126 × 126; Zi: 4 × 126 × 126; Zn: 4 × 15; Zr: 4 × 15; Zo: 4 × 15; Zs: 3 × 126 × 126; Gz: 126 × 126; Lby: 3 × 2297758; Xby: 3 × 4573684; Xo: 2 × 15; Xsc: 2 × 15 × 1402; Pn = [0, 0, 0, 0, 0, 0, 6, 21, 70, 164, 361, 612, 925, 1175, 1333, 1175, 925, 612, 361, 164, 70, 21, 6, 0, 0, 0, 0, 0, 0]; Pp: 29 × 1400; Pq: 29 × 1400; Par: 13; Dim = [31, 3216, 45000, 59, 285, 185, 850, 105, 1368509, 2652382, 20, 2297758, 1566, 58, 40, 34, 30, 30, 28, 25, 28].

The calls to `show` printed:

```text
[-194.9813993120624878064535 +/- 1.77e-23]
[-53.73101621910211228697445 +/- 2.43e-25]
```

## Proof

Comments that start with `-->` or `/->` are Lean's own output: what is new in the first goal and its hypotheses before the next tactic, apart from very long entries. In them, … is a subterm that hasn't changed since that goal or hypothesis was last shown.

```lean
open Finset hiding mem_univ
open scoped ComplexConjugate SchwartzMap ContDiff Topology
set_option maxHeartbeats 400000
noncomputable section
section
section Gram
variable {ι κ H : Type*} [SeminormedAddCommGroup H] [InnerProductSpace ℂ H]
def R (f g : H) : ℝ := (inner ℂ f g).re
lemma R_comm (f g : H) : R f g = R g f := inner_re_symm (𝕜:=ℂ) f g
lemma R_self (f : H) : R f f = ‖f‖^2 := inner_self_eq_norm_sq (𝕜:=ℂ) f
lemma R_pos (f : H) : 0 ≤ R f f := by rw [R_self]; /-> ⊢ 0 ≤ ‖f‖ ^ 2 -/ positivity
@[simp] lemma R_addl (f g h : H) : R (f+g) h = R f h + R g h := by simp [R,inner_add_left]
@[simp] lemma R_addr (f g h : H) : R h (f+g) = R h f + R h g := by simp [R,inner_add_right]
@[simp] lemma R_subl (f g h : H) : R (f-g) h = R f h - R g h := by simp [R,inner_sub_left]
@[simp] lemma R_subr (f g h : H) : R h (f-g) = R h f - R h g := by simp [R,inner_sub_right]
@[simp] lemma R_negl (f h : H) : R (-f) h = -R f h := by simp [R]
@[simp] lemma R_negr (f h : H) : R h (-f) = -R h f := by simp [R]
@[simp] lemma R_0l (h : H) : R 0 h = 0 := by simp [R]
@[simp] lemma R_0r (h : H) : R h 0 = 0 := by simp [R]
lemma R_suml (s : Finset ι) (f : ι → H) (h : H) : R (∑ i∈s, f i) h = ∑ i∈s, R (f i) h := by simp [R,sum_inner]
lemma R_sumr (s : Finset ι) (f : ι → H) (h : H) : R h (∑ i∈s, f i) = ∑ i∈s, R h (f i) := by simp [R,inner_sum]
lemma R_smull (c : ℝ) (f h : H) : R ((c:ℂ)•f) h = c*R f h := by rw [R,inner_smul_left]; /-> ⊢ ((starRingEnd ℂ) ↑c * inner ℂ f h).re = c * R f h -/ simp [R]
lemma R_smulr (c : ℝ) (f h : H) : R h ((c:ℂ)•f) = c*R h f := by rw [R,inner_smul_right]; /-> ⊢ (↑c * inner ℂ h f).re = c * R h f -/ simp [R]
lemma R_lin (s : Finset ι) (t : Finset κ) (a : ι → ℝ) (b : κ → ℝ) (f : ι → H) (g : κ → H) :
    R (∑ i∈s, (a i:ℂ)•f i) (∑ j∈t, (b j:ℂ)•g j) = ∑ i∈s, ∑ j∈t, a i*R (f i) (g j)*b j := by
  rw [R_suml]; simp only [R_sumr,R_smull,R_smulr]; congr! 2; /-> x✝¹ : ι;  a✝¹ : x✝¹ ∈ s;  x✝ : κ;  a✝ : x✝ ∈ t  ⊢ b x✝ * (a x✝¹ * R (f x✝¹) (g x✝)) = a x✝¹ * R (f x✝¹) (g x✝) * b x✝ -/ ring
lemma R_young (f g : H) {c : ℝ} (h : 0<c) : 2*R f g ≤ R f f/c+c*R g g := by
  have := R_pos (f-(c:ℂ)•g)
  --> this : 0 ≤ R (f - ↑c • g) (f - ↑c • g)
  simp only [R_subl,R_subr,R_smull,R_smulr,R_comm g f] at this
  --> this : 0 ≤ R f f - c * R f g - c * (R f g - c * R g g)
  field_simp; /-> ⊢ 2 * R f g * c ≤ R f f + c ^ 2 * R g g -/ linarith
def PS (s : Finset ι) (K : ι → ι → ℝ) := ∀ x : ι → ℝ, 0 ≤ ∑ i∈s, ∑ j∈s, x i*K i j*x j
lemma PS_R (s : Finset ι) (f : ι → H) : PS s fun i j => R (f i) (f j) := fun x => by rw [← R_lin]; /-> ⊢ 0 ≤ R (∑ i ∈ s, ↑(x i) • f i) (∑ j ∈ s, ↑(x j) • f j) -/ exact R_pos _
lemma PS.pair {s : Finset ι} {Z K} (hZ : PS s Z) (hK : PS s K) (hs : ∀ i j, K i j=K j i) : 0 ≤ ∑ i∈s, ∑ j∈s, Z i j*K i j := …  -- left out, as it's proved elsewhere
lemma PS.R {s : Finset ι} {Z} (h : PS s Z) (f : ι → H) : 0 ≤ ∑ i∈s, ∑ j∈s, Z i j*R (f i) (f j) :=
  h.pair (PS_R s f) fun _ _ => R_comm _ _
lemma sum4 {α β γ δ M} [AddCommMonoid M] (s : Finset α) (t : Finset β) (u : Finset γ) (v : Finset δ) (f : α → β → γ → δ → M) :
    ∑ a∈s, ∑ b∈t, ∑ c∈u, ∑ d∈v, f a b c d = ∑ c∈u, ∑ d∈v, ∑ a∈s, ∑ b∈t, f a b c d := by
  rw [sum_comm_cycle]; exact sum_congr rfl fun _ _ => sum_comm_cycle
lemma PS.pull {n Z} (h : PS (range n) Z) (s : Finset ι) (ix : ι → ℕ) (c : ι → ℝ) (hi : ∀ i∈s, c i≠0 → ix i<n) :
    PS s fun i j => c i*c j*Z (ix i) (ix j) := fun x => by
  --> ⊢ 0 ≤ ∑ i ∈ s, ∑ j ∈ s, x i * (fun i j => c i * c j * Z (ix i) (ix j)) i j * x j
  have := h fun k => ∑ i∈s, if ix i=k then x i*c i else 0
  --> this : 0 ≤ ∑ i ∈ range n, ∑ j ∈ range n, (∑ i_1 ∈ s, if ix i_1 = i then x i_1 * c i_1 else 0) * Z i j * ∑ i ∈ s, if ix i = j then x i * c i else 0
  simp only [sum_mul] at this; simp only [mul_sum] at this
  --> this : 0 ≤ ∑ x_1 ∈ range n, ∑ x_2 ∈ range n, ∑ x_3 ∈ s, ∑ i ∈ s, (if ix x_3 = x_1 then x x_3 * c x_3 else 0) * Z x_1 x_2 * if ix i = x_2 then x i * c i else 0
  rw [sum4] at this
  --> this : 0 ≤ ∑ c_1 ∈ s, ∑ d ∈ s, ∑ a ∈ range n, ∑ b ∈ range n, (if ix c_1 = a then x c_1 * c c_1 else 0) * Z a b * if ix d = b then x d * c d else 0
  refine this.trans_eq (sum_congr rfl fun i a => sum_congr rfl fun j b => ?_)
  --> i : ι;  a : i ∈ s;  j : ι;  b : j ∈ s
  --> ⊢ (∑ a ∈ range n, ∑ b ∈ range n, (if ix i = a then x i * c i else 0) * Z a b * if ix j = b then x j * c j else 0) = …
  by_cases p : c i=0; /-> p : c i = 0 -/ simp [p]
  --> p : ¬c i = 0
  by_cases q : c j=0; /-> q : c j = 0 -/ simp [q]
  --> q : ¬c j = 0
  simp [hi i a p,hi j b q]; /-> ⊢ x i * c i * Z (ix i) (ix j) * (x j * c j) = x i * (c i * c j * Z (ix i) (ix j)) * x j -/ ring
lemma PS_blk {B : ℕ} {n : ℕ → ℕ} {Z : ℕ → ℕ → ℕ → ℝ} (h : ∀ b<B, PS (range (n b)) (Z b)) (s : Finset ι) (bl ix : ι → ℕ) (c : ι → ℝ)
    (hi : ∀ i∈s, bl i<B ∧ ix i<n (bl i)) : PS s fun i j => if bl i=bl j then c i*c j*Z (bl i) (ix i) (ix j) else 0 := fun x => by
  --> ⊢ 0 ≤ ∑ i ∈ s, ∑ j ∈ s, x i * (fun i j => if bl i = bl j then c i * c j * Z (bl i) (ix i) (ix j) else 0) i j * x j
  have := sum_nonneg (s:=range B) fun b hb => (h b (mem_range.1 hb)).pull s ix (fun i => if bl i=b then c i else 0)
    (fun i a p => by have := hi i a; grind) x
  --> this : 0 ≤ ∑ i ∈ range B, ∑ i_1 ∈ s, ∑ j ∈ s, x i_1 * (fun i_2 j => ((if bl i_2 = i then c i_2 else 0) * if bl j = i then c j else 0) * Z i (ix i_2) (ix j)) i_1 j * x j
  rw [← sum_comm_cycle] at this
  --> this : 0 ≤ ∑ x_1 ∈ s, ∑ y ∈ s, ∑ z ∈ range B, x x_1 * (fun i j => ((if bl i = z then c i else 0) * if bl j = z then c j else 0) * Z z (ix i) (ix j)) x_1 y * x y
  refine this.trans_eq (sum_congr rfl fun i a => sum_congr rfl fun j b => ?_)
  --> i : ι;  a : i ∈ s;  j : ι;  b : j ∈ s
  --> ⊢ ∑ z ∈ range B, x i * (fun i j => ((if bl i = z then c i else 0) * if bl j = z then c j else 0) * Z z (ix i) (ix j)) i j * x j = …
  by_cases p : bl i=bl j <;> simp [p,(hi j b).1]
lemma PS_tri {s : Finset ℕ} {A B : ℕ → ℕ → ℝ} (hs : ∀ i j, B i j=B j i)
    (h : PS s fun i j => A i j-(if j < i then 2*B i j else if i=j then B i j else 0)) : PS s fun i j => A i j-B i j := fun x => by
  --> ⊢ 0 ≤ ∑ i ∈ s, ∑ j ∈ s, x i * (fun i j => A i j - B i j) i j * x j
  have e (K : ℕ → ℕ → ℝ) : ∑ i∈s, ∑ j∈s, K i j=(∑ i∈s, ∑ j∈s, (K i j+K j i))/2 := by
    simp only [sum_add_distrib]; rw [sum_comm (f:=fun i j => K j i)]; /-> ⊢ ∑ i ∈ s, ∑ j ∈ s, K i j = (∑ i ∈ s, ∑ j ∈ s, K i j + ∑ y ∈ s, ∑ x ∈ s, K y x) / 2 -/ ring
  refine (h x).trans_eq ?_
  --> ⊢ ∑ i ∈ s, ∑ j ∈ s, x i * (fun i j => A i j - if j < i then 2 * B i j else if i = j then B i j else 0) i j * x j = …
  rw [e]; symm; rw [e]; congr! 3 with i _ j _
  --> i : ℕ;  a✝¹ : i ∈ s;  j : ℕ;  a✝ : j ∈ s
  --> ⊢ … + x j * (fun i j => A i j - B i j) j i * x i = x i * (fun i j => A i j - if j < i then 2 * B i j else if i = j then B i j else 0) i j * x j + x j * (fun i j => A i j - if j < i then 2 * B i j else if i = j then B i j else 0) j i * x i
  dsimp only; rw [hs j i]; /-> ⊢ x i * (A i j - B i j) * x j + x j * (A j i - B i j) * x i = x i * (A i j - …) * x j + x j * (A j i - if i < j then 2 * B i j else if j = i then B i j else 0) * x i -/ split_ifs <;> first | omega | ring
end Gram

class WS (α : Type) [MeasureSpace α] where
  w : α → ℝ
  pos : ∀ x, 0<w x
  le : ∀ x, w x ≤ 1
  int : Integrable w
  sf : SigmaFinite (volume : Measure α)
attribute [instance 10] WS.sf
section Nc
variable {α β γ : Type} {ι : Type*} [MeasureSpace α] [MeasureSpace β] [MeasureSpace γ] [WS α] [WS β] [WS γ]
instance : MeasureSpace Bool := ⟨.count⟩
instance : IsFiniteMeasure (volume : Measure Bool) := inferInstanceAs (IsFiniteMeasure Measure.count)
lemma int_bool {E} [NormedAddCommGroup E] [NormedSpace ℝ E] [CompleteSpace E] (f : Bool → E) : ∫ x, f x=∑ x, f x := integral_count f
instance : WS Bool := ⟨fun _ => 1,by simp,by simp,integrable_const _,inferInstance⟩
instance : WS Space where
  w x := ((1+‖x‖)^4)⁻¹
  pos x := by positivity
  le x := inv_le_one_of_one_le₀ (one_le_pow₀ (by simp))
  int := (integrable_one_add_norm (E:=Space) (μ:=volume) (r:=4) (by norm_num)).congr (.of_forall fun x => by
    simp only []; rw [Real.rpow_neg (by positivity)]; norm_cast)
  sf := inferInstance
instance : WS (α×β) := ⟨fun x => WS.w x.1*WS.w x.2,fun x => mul_pos (WS.pos _) (WS.pos _),
  fun x => mul_le_one₀ (WS.le _) (WS.pos _).le (WS.le _),WS.int.mul_prod WS.int,inferInstanceAs (SigmaFinite (Measure.prod _ _))⟩
instance {n} : WS (Fin n → α) := ⟨fun x => ∏ i, WS.w (x i),fun x => prod_pos fun _ _ => WS.pos _,
  fun x => prod_le_one (fun _ _ => (WS.pos _).le) fun _ _ => WS.le _,Integrable.fintype_prod fun _ => WS.int,inferInstanceAs (SigmaFinite (Measure.pi _))⟩
@[simp] lemma w_prod (x : α×β) : WS.w x=WS.w x.1*WS.w x.2 := rfl
@[simp] lemma w_bool (x : Bool) : WS.w x=1 := rfl
lemma w_pi {n} (x : Fin n → α) : WS.w x=∏ i, WS.w (x i) := rfl
def Ni (f : α → ℂ) := Measurable f ∧ ∃ C, ∀ x, ‖f x‖ ≤ C*WS.w x
def Bd (f : α → ℝ) := Measurable f ∧ ∃ C, ∀ x, |f x| ≤ C
lemma Bd.const (c : ℝ) : Bd fun _ : α => c := ⟨measurable_const,_,fun _ => le_rfl⟩
lemma Bd.add {f g : α → ℝ} : Bd f → Bd g → Bd fun x => f x+g x := fun ⟨a,_,b⟩ ⟨c,_,d⟩ => ⟨a.add c,_,fun x => (abs_add_le _ _).trans (add_le_add (b x) (d x))⟩
lemma Bd.mul {f g : α → ℝ} : Bd f → Bd g → Bd fun x => f x*g x := fun ⟨a,_,b⟩ ⟨c,_,d⟩ => ⟨a.mul c,_,fun x => norm_mul_le_of_le (a₁:=f x) (a₂:=g x) (b x) (d x)⟩
lemma Bd.comp {f : α → ℝ} {g : β → α} : Bd f → Measurable g → Bd fun x => f (g x) := fun ⟨a,_,b⟩ c => ⟨a.comp c,_,fun x => b _⟩
lemma Bd.sum {s : Finset ι} {f : ι → α → ℝ} (h : ∀ i, Bd (f i)) : Bd fun x => ∑ i∈s, f i x := by
  classical
  induction s using Finset.induction with
  --> ⊢ Bd fun x => ∑ i ∈ ∅, f i x
  | empty => exact Bd.const 0
  --> a : ι;  p : a ∉ s;  q : Bd fun x => ∑ i ∈ s, f i x  ⊢ Bd fun x => ∑ i ∈ insert a s, f i x
  | insert a s p q => simpa only [sum_insert p] using (h a).add q
lemma Ni.int {f : α → ℂ} : Ni f → Integrable f := fun ⟨a,C,b⟩ => (WS.int.const_mul C).mono' a.aestronglyMeasurable (.of_forall b)
lemma Ni.bd {f : α → ℂ} : Ni f → ∃ C, ∀ x, ‖f x‖ ≤ C := fun ⟨a,C,b⟩ => ⟨|C|,fun x => (b x).trans (by nlinarith [WS.pos x,WS.le x,le_abs_self C,abs_nonneg C])⟩
lemma Ni.bmul {f g : α → ℂ} : Ni f → Measurable g → (∃ C, ∀ x, ‖g x‖ ≤ C) → Ni fun x => g x*f x :=
  fun ⟨a,C,b⟩ c ⟨D,d⟩ => ⟨c.mul a,D*C,fun x => (norm_mul_le_of_le (d x) (b x)).trans_eq (by ring)⟩
lemma Ni.mul {f g : α → ℂ} (a : Ni f) (b : Ni g) : Ni fun x => f x*g x := b.bmul a.1 a.bd
lemma Ni.cj {f : α → ℂ} (a : Ni f) : Ni fun x => conj (f x) := ⟨Complex.continuous_conj.measurable.comp a.1,by simpa using a.2⟩
lemma Ni.rmul {f : α → ℂ} {g : α → ℝ} (a : Ni f) (b : Bd g) : Ni fun x => g x*f x := a.bmul b.1.complex_ofReal (by simpa using b.2)
lemma Ni.comp {f : α → ℂ} (a : Ni f) (g : β → α) (m : Measurable g) (h : ∀ x, WS.w (g x)=WS.w x) : Ni fun x => f (g x) :=
  ⟨a.1.comp m,a.2.imp fun C b x => h x ▸ b _⟩
lemma Ni.sq {f : α → ℂ} (a : Ni f) : Integrable fun x => ‖f x‖^2 := by simpa [pow_two] using (a.mul a).int.norm
lemma Bd.int {f g : α → ℝ} : Bd f → Integrable g → Integrable fun x => f x*g x := fun ⟨a,_,b⟩ h => h.bdd_mul a.aestronglyMeasurable (.of_forall b)
variable (α) in
def NS : Submodule ℂ (α → ℂ) where
  carrier := {f | Ni f}
  zero_mem' := ⟨measurable_const,0,by simp⟩
  add_mem' := fun ⟨a,C,b⟩ ⟨c,D,d⟩ => ⟨a.add c,C+D,fun x => (norm_add_le_of_le (b x) (d x)).trans_eq (by ring)⟩
  smul_mem' c f h := Ni.bmul (g:=fun _ => c) h measurable_const ⟨_,fun _ => le_rfl⟩
variable (α) in
def Nc : Type := NS α
instance : AddCommGroup (Nc α) := inferInstanceAs (AddCommGroup (NS α))
instance : Module ℂ (Nc α) := inferInstanceAs (Module ℂ (NS α))
instance : FunLike (Nc α) α ℂ := ⟨fun f => f.1,Subtype.val_injective⟩
def Ni.mk {f : α → ℂ} (h : Ni f) : Nc α := ⟨f,h⟩
@[simp] lemma Ni.mk_ap {f : α → ℂ} (h : Ni f) (x) : h.mk x=f x := rfl
lemma Nc.ni (f : Nc α) : Ni f := f.2
@[fun_prop] lemma Nc.ms (f : Nc α) : Measurable f := f.2.1
@[ext] lemma Nc.ext {f g : Nc α} (h : ∀ x, f x=g x) : f=g := DFunLike.ext _ _ h
@[simp] lemma Nc.add (f g : Nc α) (x) : (f+g) x=f x+g x := rfl
@[simp] lemma Nc.sub (f g : Nc α) (x) : (f-g) x=f x-g x := rfl
@[simp] lemma Nc.neg (f : Nc α) (x) : (-f) x= -f x := rfl
@[simp] lemma Nc.zero (x) : (0 : Nc α) x=0 := rfl
@[simp] lemma Nc.smul (c : ℂ) (f : Nc α) (x) : (c•f) x=c*f x := rfl
@[simp] lemma Nc.sum (s : Finset ι) (f : ι → Nc α) (x) : (∑ i∈s, f i) x=∑ i∈s, f i x :=
  map_sum (⟨⟨fun f : Nc α => f x,rfl⟩,fun _ _ => rfl⟩ : Nc α →+ ℂ) _ _
lemma Nc.ii (f g : Nc α) : Integrable fun x => conj (f x)*g x := (f.ni.cj.mul g.ni).int
@[reducible] def ncCore : PreInnerProductSpace.Core ℂ (Nc α) where
  inner f g := ∫ x, conj (f x)*g x
  conj_inner_symm f g := by simp [← integral_conj,mul_comm]
  re_inner_nonneg f := by
    --> ⊢ 0 ≤ RCLike.re (∫ (x : α), (starRingEnd ℂ) (f x) * f x)
    rw [← integral_re (f.ii f)]; /-> ⊢ 0 ≤ ∫ (x : α), RCLike.re ((starRingEnd ℂ) (f x) * f x) -/ exact integral_nonneg fun x => by simp; /-> x : α  ⊢ 0 ≤ (f x).re * (f x).re + (f x).im * (f x).im -/ nlinarith
  add_left f g h := by simp [add_mul,integral_add (f.ii h) (g.ii h)]
  smul_left f g c := by simp [mul_assoc,integral_const_mul]
instance : SeminormedAddCommGroup (Nc α) := InnerProductSpace.Core.toSeminormedAddCommGroup (c:=ncCore)
instance : InnerProductSpace ℂ (Nc α) := .ofCore ncCore
lemma ip (f g : Nc α) : inner ℂ f g=∫ x, conj (f x)*g x := rfl
lemma R_C (a b : ℂ) : R a b=(conj a*b).re := by simp [R]; /-> ⊢ b.re * a.re + b.im * a.im = a.re * b.re + a.im * b.im -/ ring
lemma R_int (f g : Nc α) : R f g=∫ x, R (f x) (g x) := by simp only [R_C]; /-> ⊢ R f g = ∫ (x : α), ((starRingEnd ℂ) (f x) * g x).re -/ exact (integral_re (f.ii g)).symm
lemma Nc.ri (f g : Nc α) : Integrable fun x => R (f x) (g x) := by simp only [R_C]; /-> ⊢ Integrable (fun x => ((starRingEnd ℂ) (f x) * g x).re) volume -/ exact (f.ii g).re
lemma R_sq (f : Nc α) : R f f=∫ x, ‖f x‖^2 := by rw [R_int]; /-> ⊢ ∫ (x : α), R (f x) (f x) = ∫ (x : α), ‖f x‖ ^ 2 -/ simp only [R_self]
def Bd.op {v : α → ℝ} (h : Bd v) : Nc α →ₗ[ℂ] Nc α where
  toFun f := (f.ni.rmul h).mk
  map_add' f g := by ext; /-> x✝ : α  ⊢ ⋯.mk x✝ = (⋯.mk + ⋯.mk) x✝ -/ simp [mul_add]
  map_smul' c f := by ext; simp; /-> x✝ : α  ⊢ ↑(v x✝) * (c * f x✝) = c * (↑(v x✝) * f x✝) -/ ring
@[simp] lemma Bd.op_ap {v : α → ℝ} (h : Bd v) (f x) : h.op f x=v x*f x := rfl
lemma Bd.R_op {v : α → ℝ} (h : Bd v) (f) : R f (h.op f)=∫ x, v x*‖f x‖^2 := by
  rw [R_int]; congr! 2; rw [← R_self]; /-> x✝ : α  ⊢ R (f x✝) ((h.op f) x✝) = v x✝ * R (f x✝) (f x✝) -/ exact R_smulr _ (f _) (f _)
lemma Bd.sym {v : α → ℝ} (h : Bd v) (f g) : R f (h.op g)=R g (h.op f) := by
  simp only [R_int,R_C]; congr! 2; simp; /-> x✝ : α  ⊢ (f x✝).re * (v x✝ * (g x✝).re) + (f x✝).im * (v x✝ * (g x✝).im) = (g x✝).re * (v x✝ * (f x✝).re) + (g x✝).im * (v x✝ * (f x✝).im) -/ ring
def pb (g : β → α) (m : Measurable g) (h : ∀ x, WS.w (g x)=WS.w x) : Nc α →ₗ[ℂ] Nc β :=
  ⟨⟨fun f => (f.ni.comp g m h).mk,fun _ _ => rfl⟩,fun _ _ => rfl⟩
lemma Ni.tn {f : α → ℂ} {g : β → ℂ} : Ni f → Ni g → Ni fun x : α×β => f x.1*g x.2 := fun ⟨a,C,b⟩ ⟨c,D,d⟩ =>
  ⟨by fun_prop,C*D,fun x => (norm_mul_le_of_le (b _) (d _)).trans_eq (by simp; /-> ⊢ C * WS.w x.1 * (D * WS.w x.2) = C * D * (WS.w x.1 * WS.w x.2) -/ ring)⟩
def tn : Nc α →ₗ[ℂ] Nc β →ₗ[ℂ] Nc (α×β) := LinearMap.mk₂ ℂ (fun f g => (f.ni.tn g.ni).mk)
  (by intros; ext; simp; ring) (by intros; ext; simp; ring) (by intros; ext; simp; ring) (by intros; ext; simp; /-> c✝ : ℂ;  m✝ : Nc α;  n✝ : Nc β;  x✝ : α × β  ⊢ m✝ x✝.1 * (c✝ * n✝ x✝.2) = c✝ * (m✝ x✝.1 * n✝ x✝.2) -/ ring)
@[simp] lemma tn_ap (f : Nc α) (g : Nc β) (x) : tn f g x=f x.1*g x.2 := rfl
lemma tn_ip (f f' : Nc α) (g g' : Nc β) : inner ℂ (tn f g) (tn f' g')=inner ℂ f f'*inner ℂ g g' := by
  simp only [ip]; rw [← integral_prod_mul]; congr 1; ext; simp; /-> x✝ : α × β  ⊢ (starRingEnd ℂ) (f x✝.1) * (starRingEnd ℂ) (g x✝.2) * (f' x✝.1 * g' x✝.2) = (starRingEnd ℂ) (f x✝.1) * f' x✝.1 * ((starRingEnd ℂ) (g x✝.2) * g' x✝.2) -/ ring
def Nc.at (F : Nc (α×β)) (y : β) : Nc α := Ni.mk (f:=fun x => F (x,y))
  ⟨by fun_prop,by obtain ⟨C,h⟩ := F.ni.2; /-> C : ℝ;  h : ∀ (x : α × β), ‖F x‖ ≤ C * WS.w x  ⊢ ∃ C, ∀ (x : α), ‖(fun x => F (x, y)) x‖ ≤ C * WS.w x -/ exact ⟨C*WS.w y,fun x => (h _).trans_eq (by simp; /-> x : α  ⊢ C * (WS.w x * WS.w y) = C * WS.w y * WS.w x -/ ring)⟩⟩
@[simp] lemma at_ap (F : Nc (α×β)) (y x) : F.at y x=F (x,y) := rfl
lemma ct_ni (f : Nc α) (F : Nc (α×β)) : Ni fun y => inner ℂ f (F.at y) := by
  obtain ⟨C,h⟩ := F.ni.2
  --> C : ℝ;  h : ∀ (x : α × β), ‖F x‖ ≤ C * WS.w x
  obtain ⟨D,d⟩ := f.ni.cj.bd
  --> D : ℝ;  d : ∀ (x : α), ‖(starRingEnd ℂ) (f x)‖ ≤ D
  refine ⟨((f.ni.cj.1.comp measurable_fst).mul F.ms).stronglyMeasurable.integral_prod_left'.measurable,D*C*∫ x:α, WS.w x,fun y => ?_⟩
  --> y : β  ⊢ ‖(fun y => inner ℂ f (F.at y)) y‖ ≤ (D * C * ∫ (x : α), WS.w x) * WS.w y
  refine (norm_integral_le_of_norm_le (WS.int.const_mul (D*C*WS.w y)) (.of_forall fun x => ?_)).trans_eq (by rw [integral_const_mul]; /-> ⊢ D * C * WS.w y * ∫ (a : α), WS.w a = (D * C * ∫ (x : α), WS.w x) * WS.w y -/ ring)
  --> x : α  ⊢ ‖(starRingEnd ℂ) (f x) * (F.at y) x‖ ≤ D * C * WS.w y * WS.w x
  exact (norm_mul_le_of_le (d x) (h (x,y))).trans_eq (by simp; /-> ⊢ D * (C * (WS.w x * WS.w y)) = D * C * WS.w y * WS.w x -/ ring)
def ct : Nc α →ₗ⋆[ℂ] Nc (α×β) →ₗ[ℂ] Nc β := LinearMap.mk₂'ₛₗ _ _ (fun f F => (ct_ni f F).mk)
  (by intro f g F; ext y; exact inner_add_left f g (F.at y)) (by intro c f F; ext y; /-> c : ℂ;  f : Nc α;  F : Nc (α × β);  y : β  ⊢ ⋯.mk y = ((starRingEnd ℂ) c • ⋯.mk) y -/ exact inner_smul_left f (F.at y) c)
  (by intro f F G; ext y; exact inner_add_right f (F.at y) (G.at y)) (by intro c f F; ext y; /-> c : ℂ;  f : Nc α;  F : Nc (α × β);  y : β  ⊢ ⋯.mk y = ((RingHom.id ℂ) c • ⋯.mk) y -/ exact inner_smul_right f (F.at y) c)
lemma ct_ap (f : Nc α) (F : Nc (α×β)) (y) : ct f F y=inner ℂ f (F.at y) := rfl
lemma ct_ip (f : Nc α) (g : Nc β) (F : Nc (α×β)) : inner ℂ (tn f g) F=inner ℂ g (ct f F) := by
  refine (integral_prod_symm _ ((tn f g).ii F)).trans ?_
  --> ⊢ ∫ (y : β) (x : α), (starRingEnd ℂ) (((tn f) g) (x, y)) * F (x, y) = inner ℂ g ((ct f) F)
  simp only [ip,ct_ap,← integral_const_mul]; congr! 4; simp; /-> x✝¹ : β;  x✝ : α  ⊢ (starRingEnd ℂ) (f x✝) * (starRingEnd ℂ) (g x✝¹) * F (x✝, x✝¹) = (starRingEnd ℂ) (g x✝¹) * ((starRingEnd ℂ) (f x✝) * F (x✝, x✝¹)) -/ ring
lemma ct_tn (f g : Nc α) (h : Nc β) : ct f (tn g h)=inner ℂ f g•h := by
  ext; /-> x✝ : β  ⊢ ((ct f) ((tn g) h)) x✝ = (inner ℂ f g • h) x✝ -/ simp [ct_ap,ip,← integral_mul_const,mul_assoc]
def Bd.l {v : α → ℝ} (h : Bd v) : Nc (α×β) →ₗ[ℂ] Nc (α×β) := (h.comp measurable_fst).op
lemma Bd.l_tn {v : α → ℝ} (h : Bd v) (f) (g : Nc β) : h.l (tn f g)=tn (h.op f) g := by ext; /-> x✝ : α × β  ⊢ (h.l ((tn f) g)) x✝ = ((tn (h.op f)) g) x✝ -/ exact (mul_assoc _ _ _).symm
lemma R_at (F G : Nc (α×β)) : R F G=∫ y, R (F.at y) (G.at y) := by
  simp only [R_int]; /-> ⊢ ∫ (x : α × β), R (F x) (G x) = ∫ (y : β) (x : α), R ((F.at y) x) ((G.at y) x) -/ exact integral_prod_symm _ (F.ri G)
lemma R_ati (F G : Nc (α×β)) : Integrable fun y => R (F.at y) (G.at y) := by
  simp only [R_int]; /-> ⊢ Integrable (fun y => ∫ (x : α), R ((F.at y) x) ((G.at y) x)) volume -/ exact (F.ri G).integral_prod_right
lemma R_tn {f f' : Nc α} {c : ℝ} (h : inner ℂ f f'=c) (g g' : Nc β) : R (tn f g) (tn f' g')=c*R g g' := by simp [R,tn_ip,h]
lemma R_ct (f : Nc α) (g : Nc β) (F : Nc (α×β)) : R (tn f g) F=R g (ct f F) := by rw [R,ct_ip,R]
lemma bazley {Y U : α → ℝ} (y : Bd Y) (u : Bd U) (h : ∀ x, 0<Y x ∧ 1/Y x ≤ U x) (F G : Nc α) : 2*R G F-R G (y.op G) ≤ R F (u.op F) := by
  rw [y.R_op,u.R_op,R_int,← integral_const_mul,← integral_sub ((G.ri F).const_mul _) (y.int G.ni.sq)]
  --> ⊢ ∫ (a : α), 2 * R (G a) (F a) - Y a * ‖G a‖ ^ 2 ≤ ∫ (x : α), U x * ‖F x‖ ^ 2
  refine integral_mono (((G.ri F).const_mul _).sub (y.int G.ni.sq)) (u.int F.ni.sq) fun x => ?_
  --> x : α  ⊢ 2 * R (G x) (F x) - Y x * ‖G x‖ ^ 2 ≤ U x * ‖F x‖ ^ 2
  have := R_young (F x) (G x) (h x).1
  --> this : 2 * R (F x) (G x) ≤ R (F x) (F x) / Y x + Y x * R (G x) (G x)
  rw [R_self,R_self,R_comm] at this
  --> this : 2 * R (G x) (F x) ≤ ‖F x‖ ^ 2 / Y x + Y x * ‖G x‖ ^ 2
  linear_combination this+‖F x‖^2*(h x).2
lemma bessel (s : Finset ℕ) (f : ℕ → Nc α) (h : ∀ i∈s, ∀ j∈s, inner ℂ (f i) (f j)=((if i=j then 1 else 0:ℝ):ℂ)) (F : Nc (α×β)) :
    ∑ i∈s, R (ct (f i) F) (ct (f i) F) ≤ R F F := by
  have := R_young (∑ i∈s, tn (f i) (ct (f i) F)) F one_pos
  --> this : 2 * R (∑ i ∈ s, (tn (f i)) ((ct (f i)) F)) F ≤ R (∑ i ∈ s, (tn (f i)) ((ct (f i)) F)) (∑ i ∈ s, (tn (f i)) ((ct (f i)) F)) / 1 + 1 * R F F
  simp only [R_suml] at this; simp only [R_sumr] at this
  --> this : 2 * ∑ i ∈ s, R ((tn (f i)) ((ct (f i)) F)) F ≤ (∑ x ∈ s, ∑ i ∈ s, R ((tn (f x)) ((ct (f x)) F)) ((tn (f i)) ((ct (f i)) F))) / 1 + 1 * R F F
  rw [sum_congr rfl fun i a => sum_congr rfl fun j b => R_tn (h i a j b) _ _] at this
  --> this : … ≤ (∑ i ∈ s, ∑ j ∈ s, (if i = j then 1 else 0) * R ((ct (f i)) F) ((ct (f j)) F)) / 1 + 1 * R F F
  simp [R_ct] at this; /-> this : 2 * ∑ x ∈ s, R ((ct (f x)) F) ((ct (f x)) F) ≤ ∑ x ∈ s, R ((ct (f x)) F) ((ct (f x)) F) + R F F -/ linarith
end Nc

abbrev Cf (n : ℕ) := Fin n → Space×Bool
abbrev V (n : ℕ) := Nc (Cf n)
abbrev Ob := Nc Space
variable {n : ℕ}
@[fun_prop] lemma ms_cons {α} [MeasurableSpace α] {f : α → Space×Bool} {g : α → Cf n} (a : Measurable f) (b : Measurable g) : Measurable fun x => (Fin.cons (f x) (g x) : Cf (n+1)) :=
  measurable_pi_lambda _ fun i => by cases i using Fin.cases <;> simp <;> fun_prop
@[simp] lemma w_cons (y) (x : Cf n) : WS.w (Fin.cons y x : Cf (n+1))=WS.w y*WS.w x := by simp only [w_pi,Fin.prod_univ_succ,Fin.cons_zero,Fin.cons_succ]
def sl (σ : Bool) : V (n+1) →ₗ[ℂ] Nc (Space×Cf n) := pb (fun x => Fin.cons (x.1,σ) x.2) (by fun_prop) (by simp)
@[simp] lemma sl_ap (σ) (F : V (n+1)) (x) : sl σ F x=F (Fin.cons (x.1,σ) x.2) := rfl
lemma int_cons (F : V (n+1)) : ∫ x, F x=∑ σ, ∫ x, sl σ F x := by
  have h := (F.ni.comp (fun x : (Space×Bool)×Cf n => Fin.cons x.1 x.2) (by fun_prop) (by simp)).int
  --> h : Integrable (fun x => F (Fin.cons x.1 x.2)) volume
  have : ∫ x, F x=∫ x : (Space×Bool)×Cf n, F (Fin.cons x.1 x.2) := by
    rw [← (volume_preserving_piFinSuccAbove (fun _ : Fin (n+1) => Space×Bool) 0).symm.integral_comp']
    --> ⊢ ∫ (x : (Space × Bool) × (Fin n → Space × Bool)), F ((MeasurableEquiv.piFinSuccAbove (fun x => Space × Bool) 0).symm x) ∂volume = …
    simp [Fin.consEquiv]
  rw [this,← int_bool]
  --> ⊢ ∫ (x : (Space × Bool) × Cf n), F (Fin.cons x.1 x.2) = ∫ (x : Bool) (x_1 : Space × Cf n), ((sl x) F) x_1
  refine (integral_prod _ h).trans ((integral_prod_symm _ h.integral_prod_left).trans ?_)
  --> ⊢ ∫ (y : Bool) (x : Space) (y_1 : Cf n), F (Fin.cons ((x, y), y_1).1 ((x, y), y_1).2) = …
  congr 1; ext σ; /-> σ : Bool  ⊢ ∫ (x : Space) (y : Cf n), F (Fin.cons ((x, σ), y).1 ((x, σ), y).2) = ∫ (x : Space × Cf n), ((sl σ) F) x -/ exact (integral_prod _ (sl σ F).ni.int).symm
lemma sl_ip (F G : V (n+1)) : inner ℂ F G=∑ σ, inner ℂ (sl σ F) (sl σ G) := int_cons (F.ni.cj.mul G.ni).mk
lemma sl_R (F G : V (n+1)) : R F G=∑ σ, R (sl σ F) (sl σ G) := by simp only [R,sl_ip F,Complex.re_sum]
def an (f : Ob) (σ : Bool) : V (n+1) →ₗ[ℂ] V n := ct f ∘ₗ sl σ
lemma an_ap (f σ) (F : V (n+1)) (x) : an f σ F x=∫ y, conj (f y)*F (Fin.cons (y,σ) x) := rfl
def sg (p : Equiv.Perm (Fin n)) : ℂ := ((Equiv.Perm.sign p : ℤ) : ℂ)
lemma sg_mul (p q : Equiv.Perm (Fin n)) : sg (p*q)=sg p*sg q := by simp [sg]
lemma sg_or (p : Equiv.Perm (Fin n)) : sg p=1 ∨ sg p= -1 := by rcases Int.units_eq_one_or (Equiv.Perm.sign p) with h|h <;> simp [sg,h]
lemma sg_swap {i j : Fin n} (h : i≠j) : sg (Equiv.swap i j)= -1 := by simp [sg,h]
def Anti (F : V n) := ∀ (p : Equiv.Perm (Fin n)) x, F (x∘p)=sg p*F x
def pm (p : Equiv.Perm (Fin n)) : V n →ₗ[ℂ] V n := pb (fun x => x∘p) (measurable_pi_lambda _ fun _ => measurable_pi_apply _) fun x => Equiv.prod_comp p fun i => WS.w (x i)
@[simp] lemma pm_ap (p) (F : V n) (x) : pm p F x=F (x∘p) := rfl
lemma int_perm {α E : Type} [MeasureSpace α] [WS α] [NormedAddCommGroup E] [NormedSpace ℝ E] (p : Equiv.Perm (Fin n)) (f : (Fin n → α) → E) : ∫ x : Fin n → α, f (x∘p)=∫ x, f x :=
  (volume_measurePreserving_piCongrLeft (fun _ => α) p).symm.integral_comp' f
def alt (F : V n) : V n := ∑ p, sg p•pm p F
lemma alt_anti (F : V n) : Anti (alt F) := fun p x => by
  --> ⊢ (alt F) (x ∘ ⇑p) = sg p * (alt F) x
  simp only [alt,Nc.sum,Nc.smul,pm_ap,mul_sum]
  --> ⊢ ∑ i, sg i * F ((x ∘ ⇑p) ∘ ⇑i) = ∑ i, sg p * (sg i * F (x ∘ ⇑i))
  refine Fintype.sum_equiv (Equiv.mulLeft p) _ _ fun q => ?_
  --> q : Equiv.Perm (Fin n)
  --> ⊢ sg q * F ((x ∘ ⇑p) ∘ ⇑q) = sg p * (sg ((Equiv.mulLeft p) q) * F (x ∘ ⇑((Equiv.mulLeft p) q)))
  rcases sg_or p with h|h <;> simp [sg_mul,h,Function.comp_assoc]
def ad : Ob → Bool → V n → V (n+1) := fun f σ F => pb (fun x : Cf (n+1) => ((x 0),Fin.tail x)) (by unfold Fin.tail; /-> ⊢ Measurable fun x => (x 0, fun i => x i.succ) -/ fun_prop)
  (fun x => (Fin.prod_univ_succ fun i => WS.w (x i)).symm) (tn (tn f (Ni.mk (f:=fun τ : Bool => if τ=σ then 1 else 0) ⟨by fun_prop,1,fun x => by dsimp; split <;> simp⟩)) F)
lemma ad_ap (f σ) (F : V n) (x) : ad f σ F x=f (x 0).1*(if (x 0).2=σ then 1 else 0)*F (Fin.tail x) := rfl
def cr (f : Ob) (σ : Bool) (F : V n) : V (n+1) := ∑ i, sg (Equiv.swap 0 i)•pm (Equiv.swap 0 i) (ad f σ F)
lemma Anti.cr {F : V n} (h : Anti F) (f σ) : Anti (cr f σ F) := by
  have e (x) : alt (ad f σ F) x=n.factorial*_root_.cr f σ F x := by
    simp only [alt,_root_.cr,Nc.sum,Nc.smul,pm_ap,mul_sum]
    --> ⊢ ∑ i, sg i * (ad f σ F) (x ∘ ⇑i) = ∑ i, ↑n.factorial * (sg (Equiv.swap 0 i) * (ad f σ F) (x ∘ ⇑(Equiv.swap 0 i)))
    rw [← Equiv.Perm.decomposeFin.symm.sum_comp,Fintype.sum_prod_type]
    --> ⊢ ∑ x_1, ∑ y, sg (Equiv.Perm.decomposeFin.symm (x_1, y)) * (ad f σ F) (x ∘ ⇑(Equiv.Perm.decomposeFin.symm (x_1, y))) = …
    refine sum_congr rfl fun i _ => ?_
    --> i : Fin n.succ;  x✝ : i ∈ univ
    --> ⊢ ∑ y, sg (Equiv.Perm.decomposeFin.symm (i, y)) * (ad f σ F) (x ∘ ⇑(Equiv.Perm.decomposeFin.symm (i, y))) = …
    rw [sum_eq_card_nsmul (b:=sg (Equiv.swap 0 i)*ad f σ F (x∘Equiv.swap 0 i))]; /-> ⊢ #univ • … = ↑n.factorial * (sg (Equiv.swap 0 i) * (ad f σ F) (x ∘ ⇑(Equiv.swap 0 i))) -/ simp [Fintype.card_perm]
    --> ⊢ ∀ a ∈ univ, sg (Equiv.Perm.decomposeFin.symm (i, a)) * (ad f σ F) (x ∘ ⇑(Equiv.Perm.decomposeFin.symm (i, a))) = sg (Equiv.swap 0 i) * (ad f σ F) (x ∘ ⇑(Equiv.swap 0 i))
    intro p _
    --> p : Equiv.Perm (Fin n);  a✝ : p ∈ univ
    --> ⊢ sg (Equiv.Perm.decomposeFin.symm (i, p)) * (ad f σ F) (x ∘ ⇑(Equiv.Perm.decomposeFin.symm (i, p))) = …
    have a : Fin.tail (x∘Equiv.Perm.decomposeFin.symm (i,p))=Fin.tail (x∘Equiv.swap 0 i)∘p := by funext j; /-> j : Fin n  ⊢ Fin.tail (x ∘ ⇑(Equiv.Perm.decomposeFin.symm (i, p))) j = (Fin.tail (x ∘ ⇑(Equiv.swap 0 i)) ∘ ⇑p) j -/ simp [Fin.tail]
    have b : sg (Equiv.Perm.decomposeFin.symm (i,p))=sg (Equiv.swap 0 i)*sg p := by
      rw [sg,Equiv.Perm.decomposeFin.symm_sign]; by_cases h : i=0; simp [sg,h]; /-> h : ¬i = 0  ⊢ ↑↑((if i = 0 then 1 else -1) * Equiv.Perm.sign p) = sg (Equiv.swap 0 i) * sg p -/ simp [sg,h,Ne.symm h]
    rw [ad_ap,ad_ap,a,b,h]; /-> ⊢ sg (Equiv.swap 0 i) * sg p * ((f (… 0).1 * if ((x ∘ ⇑(Equiv.Perm.decomposeFin.symm (i, p))) 0).2 = σ then 1 else 0) * (sg p * F (Fin.tail (x ∘ ⇑(Equiv.swap 0 i))))) = sg (Equiv.swap 0 i) * ((f ((x ∘ ⇑(Equiv.swap 0 i)) 0).1 * if ((x ∘ ⇑(Equiv.swap 0 i)) 0).2 = σ then 1 else 0) * F (Fin.tail (x ∘ ⇑(Equiv.swap 0 i)))) -/ rcases sg_or p with h|h <;> simp [h,neg_ite]
  intro p x
  --> p : Equiv.Perm (Fin (n + 1));  x : Fin (n + 1) → Space × Bool
  --> ⊢ (_root_.cr f σ F) (x ∘ ⇑p) = sg p * (_root_.cr f σ F) x
  have := alt_anti (ad f σ F) p x
  --> this : (alt (ad f σ F)) (x ∘ ⇑p) = sg p * (alt (ad f σ F)) x
  rw [e,e] at this
  --> this : ↑n.factorial * (_root_.cr f σ F) (x ∘ ⇑p) = sg p * (↑n.factorial * (_root_.cr f σ F) x)
  exact mul_left_cancel₀ (a:=(n.factorial:ℂ)) (by simp [Nat.factorial_ne_zero]) (by rw [this]; /-> ⊢ sg p * (↑n.factorial * (_root_.cr f σ F) x) = ↑n.factorial * (sg p * (_root_.cr f σ F) x) -/ ring)
lemma Anti.an {F : V (n+1)} (h : Anti F) (f σ) : Anti (an f σ F) := fun p x => by
  --> ⊢ ((_root_.an f σ) F) (x ∘ ⇑p) = sg p * ((_root_.an f σ) F) x
  simp only [an_ap,← integral_const_mul]; congr 1; ext y
  --> y : Space
  --> ⊢ (starRingEnd ℂ) (f y) * F (Fin.cons (y, σ) (x ∘ ⇑p)) = sg p * ((starRingEnd ℂ) (f y) * F (Fin.cons (y, σ) x))
  have : (Fin.cons (y,σ) (x∘p) : Cf (n+1))=Fin.cons (y,σ) x∘Equiv.Perm.decomposeFin.symm (0,p) := by
    funext i; /-> i : Fin (n + 1)  ⊢ Fin.cons (y, σ) (x ∘ ⇑p) i = (Fin.cons (y, σ) x ∘ ⇑(Equiv.Perm.decomposeFin.symm (0, p))) i -/ cases i using Fin.cases <;> simp
  rw [this,h]; simp [sg]; /-> ⊢ (starRingEnd ℂ) (f y) * (↑↑(Equiv.Perm.sign p) * F (Fin.cons (y, σ) x)) = ↑↑(Equiv.Perm.sign p) * … -/ ring
lemma sl_ad (f σ τ) (F : V n) : sl τ (ad f σ F)=if τ=σ then tn f F else 0 := by
  ext; /-> x✝ : Space × Cf n  ⊢ ((sl τ) (ad f σ F)) x✝ = (if τ = σ then (tn f) F else 0) x✝ -/ split <;> simp [ad_ap, *]
lemma adj {G : V (n+1)} (h : Anti G) (f σ) (F : V n) : R (cr f σ F) G=(n+1)*R F (an f σ G) := by
  have e (p) (H : V (n+1)) : R (sg p•pm p H) G=R H G := by
    simp only [R,ip]; rw [← int_perm p fun x => conj (H x)*G x]
    --> ⊢ (∫ (x : Cf (n + 1)), (starRingEnd ℂ) ((sg p • (pm p) H) x) * G x).re = (∫ (x : Fin (n + 1) → Space × Bool), (starRingEnd ℂ) (H (x ∘ ⇑p)) * G (x ∘ ⇑p)).re
    rcases sg_or p with a|a <;> simp [h p,a]
  simp only [cr,R_suml,e]; rw [sl_R]; /-> ⊢ ∑ x, ∑ σ_1, R ((sl σ_1) (ad f σ F)) ((sl σ_1) G) = (↑n + 1) * R F ((an f σ) G) -/ cases σ <;> simp [sl_ad,R_ct,an]
lemma car {F : V (n+1)} (h : Anti F) (f g σ τ) : an f σ (cr g τ F)=(if σ=τ then inner ℂ f g else 0)•F-cr g τ (an f σ F) := by
  rw [cr,Fin.sum_univ_succ,map_add,map_sum,cr,sub_eq_add_neg,← sum_neg_distrib]
  --> ⊢ (an f σ) (sg (Equiv.swap 0 0) • (pm (Equiv.swap 0 0)) (ad g τ F)) + ∑ x, (an f σ) (sg (Equiv.swap 0 x.succ) • (pm (Equiv.swap 0 x.succ)) (ad g τ F)) = … + ∑ x, -(sg (Equiv.swap 0 x) • (pm (Equiv.swap 0 x)) (ad g τ ((an f σ) F)))
  congr 1
  --> ⊢ (an f σ) (sg (Equiv.swap 0 0) • (pm (Equiv.swap 0 0)) (ad g τ F)) = (if σ = τ then inner ℂ f g else 0) • F
  · have : pm (Equiv.swap 0 0) (ad g τ F)=ad g τ F := by ext; /-> x✝ : Cf (n + 1 + 1)  ⊢ ((pm (Equiv.swap 0 0)) (ad g τ F)) x✝ = (ad g τ F) x✝ -/ simp
    rw [this]; /-> ⊢ (an f σ) (sg (Equiv.swap 0 0) • ad g τ F) = (if σ = τ then inner ℂ f g else 0) • F -/ split <;> simp [sg,an,sl_ad,ct_tn, *]
  --> ⊢ ∑ x, (an f σ) (sg (Equiv.swap 0 x.succ) • (pm (Equiv.swap 0 x.succ)) (ad g τ F)) = ∑ x, -(sg (Equiv.swap 0 x) • (pm (Equiv.swap 0 x)) (ad g τ ((an f σ) F)))
  refine sum_congr rfl fun i _ => ?_
  --> i : Fin (n + 1);  x✝ : i ∈ univ
  --> ⊢ (an f σ) (sg (Equiv.swap 0 i.succ) • (pm (Equiv.swap 0 i.succ)) (ad g τ F)) = -(sg (Equiv.swap 0 i) • (pm (Equiv.swap 0 i)) (ad g τ ((an f σ) F)))
  ext x
  --> x : Cf (n + 1)  ⊢ ((an f σ) …) x = (-…) x
  rw [sg_swap (Fin.succ_ne_zero i).symm]
  --> ⊢ ((an f σ) (-1 • …)) x = …
  simp only [an_ap,Nc.smul,Nc.neg,pm_ap,ad_ap,← integral_const_mul,← integral_neg]
  congr 1; ext y
  --> y : Space
  --> ⊢ (starRingEnd ℂ) (f y) * (-1 * ((g ((Fin.cons (y, σ) x ∘ ⇑(Equiv.swap 0 i.succ)) 0).1 * if ((Fin.cons (y, σ) x ∘ ⇑(Equiv.swap 0 i.succ)) 0).2 = τ then 1 else 0) * F (Fin.tail (Fin.cons (y, σ) x ∘ ⇑(Equiv.swap 0 i.succ))))) = -(sg (Equiv.swap 0 i) * ((g ((x ∘ ⇑(Equiv.swap 0 i)) 0).1 * if ((x ∘ ⇑(Equiv.swap 0 i)) 0).2 = τ then 1 else 0) * ((starRingEnd ℂ) (f y) * F (Fin.cons (y, σ) (Fin.tail (x ∘ ⇑(Equiv.swap 0 i)))))))
  have : Fin.tail ((Fin.cons (y,σ) x : Cf (n+2))∘Equiv.swap 0 i.succ)=(Fin.cons (y,σ) (Fin.tail (x∘Equiv.swap 0 i)) : Cf (n+1))∘Equiv.swap 0 i := by
    rw [← Equiv.comp_symm_eq]; funext j; cases j using Fin.cases with
    --> ⊢ (… ∘ ⇑(Equiv.symm (Equiv.swap 0 i))) 0 = Fin.cons (y, σ) (Fin.tail (x ∘ ⇑(Equiv.swap 0 i))) 0
    | zero => simp [Fin.tail]
    | succ j =>
      --> j : Fin n
      --> ⊢ (… ∘ ⇑(Equiv.symm (Equiv.swap 0 i))) j.succ = Fin.cons (y, σ) (Fin.tail (x ∘ ⇑(Equiv.swap 0 i))) j.succ
      simp only [Fin.tail,Function.comp,Equiv.symm_swap,Fin.cons_succ]
      --> ⊢ Fin.cons (y, σ) x ((Equiv.swap 0 i.succ) ((Equiv.swap 0 i) j.succ).succ) = x ((Equiv.swap 0 i) j.succ)
      rw [Equiv.swap_apply_of_ne_of_ne (Fin.succ_ne_zero _)]; /-> ⊢ Fin.cons (y, σ) x ((Equiv.swap 0 i) j.succ).succ = x ((Equiv.swap 0 i) j.succ) -/ simp
      --> ⊢ ((Equiv.swap 0 i) j.succ).succ ≠ i.succ
      simp [Equiv.swap_apply_eq_iff]
  rw [this,h]; simp only [Function.comp_apply,Equiv.swap_apply_left,Fin.cons_succ]; /-> ⊢ (starRingEnd ℂ) (f y) * (-1 * ((g (x i).1 * if (x i).2 = τ then 1 else 0) * (sg (Equiv.swap 0 i) * …))) = -(sg (Equiv.swap 0 i) * ((g (x i).1 * if (x i).2 = τ then 1 else 0) * ((starRingEnd ℂ) (f y) * F (Fin.cons (y, σ) (Fin.tail (x ∘ ⇑(Equiv.swap 0 i))))))) -/ ring
def s2 : V (n+2) →ₗ[ℂ] Nc ((Space×Space)×(Bool×Bool×Cf n)) :=
  pb (fun x => Fin.cons (x.1.1,x.2.1) (Fin.cons (x.1.2,x.2.2.1) x.2.2.2)) (by fun_prop) (by simp [mul_assoc])
lemma s2_ap (F : V (n+2)) (x) : s2 F x=F (Fin.cons (x.1.1,x.2.1) (Fin.cons (x.1.2,x.2.2.1) x.2.2.2)) := rfl
lemma int_bb (F : Nc (Bool×Bool×Cf n)) : ∫ x, F x=∑ σ, ∑ τ, ∫ x, F (σ,τ,x) := by
  simp only [← int_bool]; refine (integral_prod _ F.ni.int).trans ?_
  --> ⊢ ∫ (x : Bool) (y : Bool × Cf n), F (x, y) = ∫ (x : Bool) (τ : Bool) (x_1 : Cf n), F (x, τ, x_1)
  congr 1; ext σ; /-> σ : Bool  ⊢ ∫ (y : Bool × Cf n), F (σ, y) = ∫ (τ : Bool) (x : Cf n), F (σ, τ, x) -/ exact integral_prod _ (F.ni.comp (fun x => (σ,x)) (by fun_prop) (by simp)).int
lemma int_s2 (F : V (n+2)) : ∫ x, F x=∫ x, s2 F x := by
  have e {α β : Type} [MeasureSpace α] [MeasureSpace β] [WS α] [WS β] (F : Nc (α×β)) : Ni fun y => ∫ x, F (x,y) := by
    obtain ⟨C,h⟩ := F.ni.2
    --> C : ℝ;  h : ∀ (x : α × β), ‖F x‖ ≤ C * WS.w x
    refine ⟨F.ms.stronglyMeasurable.integral_prod_left'.measurable,C*∫ x:α, WS.w x,fun y => ?_⟩
    --> y : β  ⊢ ‖(fun y => ∫ (x : α), F (x, y)) y‖ ≤ (C * ∫ (x : α), WS.w x) * WS.w y
    exact (norm_integral_le_of_norm_le (WS.int.const_mul (C*WS.w y)) (.of_forall fun x => (h (x,y)).trans_eq (by simp; ring))).trans_eq (by rw [integral_const_mul]; /-> ⊢ C * WS.w y * ∫ (a : α), WS.w a = (C * ∫ (x : α), WS.w x) * WS.w y -/ ring)
  rw [int_cons]; symm
  --> ⊢ ∫ (x : (Space × Space) × Bool × Bool × Cf n), (s2 F) x = ∑ σ, ∫ (x : Space × Cf (n + 1)), ((sl σ) F) x
  refine (integral_prod_symm _ (s2 F).ni.int).trans ((int_bb (e (s2 F)).mk).trans (sum_congr rfl fun σ _ => .symm ?_))
  --> σ : Bool;  x✝ : σ ∈ univ
  --> ⊢ ∫ (x : Space × Cf (n + 1)), ((sl σ) F) x = ∑ τ, ∫ (x : Cf n), ⋯.mk (σ, τ, x)
  refine (integral_prod_symm _ (sl σ F).ni.int).trans ((int_cons (e (sl σ F)).mk).trans (sum_congr rfl fun τ _ => ?_))
  --> τ : Bool;  x✝ : τ ∈ univ  ⊢ ∫ (x : Space × Cf n), ((sl τ) ⋯.mk) x = ∫ (x : Cf n), ⋯.mk (σ, τ, x)
  refine (integral_prod_symm _ (Nc.ni _).int).trans ?_
  --> ⊢ ∫ (y : Cf n) (x : Space), ((sl τ) ⋯.mk) (x, y) = ∫ (x : Cf n), ⋯.mk (σ, τ, x)
  congr 1; ext x; /-> x : Cf n  ⊢ ∫ (x_1 : Space), ((sl τ) ⋯.mk) (x_1, x) = ⋯.mk (σ, τ, x) -/ exact (integral_prod_symm _ ((s2 F).at (σ,τ,x)).ni.int).symm
lemma s2_R (F G : V (n+2)) : R F G=R (s2 F) (s2 G) := congrArg Complex.re (int_s2 (F.ni.cj.mul G.ni).mk)
def cp (σ τ : Bool) : Nc (Bool×Bool×Cf n) →ₗ[ℂ] V n := pb (fun x => (σ,τ,x)) (by fun_prop) (by simp)
lemma cp_R (F G : Nc (Bool×Bool×Cf n)) : R F G=∑ σ, ∑ τ, R (cp σ τ F) (cp σ τ G) := by
  simp only [R,← Complex.re_sum]; /-> ⊢ (inner ℂ F G).re = (∑ i, ∑ i_1, inner ℂ ((cp i i_1) F) ((cp i i_1) G)).re -/ exact congrArg _ (int_bb (F.ni.cj.mul G.ni).mk)
lemma cp_ct (f g : Ob) (σ τ) (F : V (n+2)) : cp σ τ (ct (tn f g) (s2 F))=an g τ (an f σ F) := by
  ext x; /-> x : Cf n  ⊢ ((cp σ τ) ((ct ((tn f) g)) (s2 F))) x = ((an g τ) ((an f σ) F)) x -/ exact ct_ip f g ((s2 F).at (σ,τ,x))
lemma Anti.sw {F : V (n+2)} (h : Anti F) (f g σ τ) : _root_.an g τ (_root_.an f σ F)= -_root_.an f σ (_root_.an g τ F) := by
  rw [← cp_ct,← cp_ct]; ext x
  --> x : Cf n  ⊢ ((cp σ τ) ((ct ((tn f) g)) (s2 F))) x = (-(cp τ σ) ((ct ((tn g) f)) (s2 F))) x
  change ∫ y : Space×Space, conj (f y.1*g y.2)*s2 F (y,σ,τ,x)= -∫ y : Space×Space, conj (g y.1*f y.2)*s2 F (y,τ,σ,x)
  rw [← integral_neg]; refine (integral_prod_swap _).symm.trans ?_
  --> ⊢ ∫ (z : Space × Space), (starRingEnd ℂ) (f z.swap.1 * g z.swap.2) * (s2 F) (z.swap, σ, τ, x) ∂volume.prod volume = ∫ (a : Space × Space), -((starRingEnd ℂ) (g a.1 * f a.2) * (s2 F) (a, τ, σ, x))
  congr 1; ext y
  --> y : Space × Space
  --> ⊢ (starRingEnd ℂ) (f y.swap.1 * g y.swap.2) * (s2 F) (y.swap, σ, τ, x) = -((starRingEnd ℂ) (g y.1 * f y.2) * (s2 F) (y, τ, σ, x))
  have e (a b) : F (Fin.cons a (Fin.cons b x))= -F (Fin.cons b (Fin.cons a x)) := by
    rw [← neg_one_mul,← sg_swap (Fin.zero_ne_one (n:=n)),← h]; congr 1
    --> ⊢ Fin.cons a (Fin.cons b x) = Fin.cons b (Fin.cons a x) ∘ ⇑(Equiv.swap 0 1)
    exact (Matrix.cons_cons_comp_swap_zero_one _ _ _).symm
  simp only [s2_ap]; rw [e]; simp; left; /-> ⊢ (starRingEnd ℂ) (f y.2) * (starRingEnd ℂ) (g y.1) = (starRingEnd ℂ) (g y.1) * (starRingEnd ℂ) (f y.2) -/ ring
end
section
section CC
open Filter LineDeriv
open scoped FourierTransform Real
abbrev Sw := 𝓢(Space,ℂ)
def ee (k : Fin 3) : Space := EuclideanSpace.single k 1
lemma sw_ni (f : Sw) : Ni f := ⟨f.continuous.measurable,_,fun x => (le_mul_inv_iff₀' (by positivity : 0<(1+‖x‖)^4)).2 (by
  --> ⊢ (1 + ‖x‖) ^ 4 * ‖f x‖ ≤ ?m.59
  have := f.one_add_le_sup_seminorm_apply (𝕜:=ℝ) (m:=(4,0)) le_rfl le_rfl x
  --> this : (1 + ‖x‖) ^ (4, 0).1 * ‖iteratedFDeriv ℝ (4, 0).2 (⇑f) x‖ ≤ 2 ^ (4, 0).1 * ((Iic (4, 0)).sup fun m => SchwartzMap.seminorm ℝ m.1 m.2) f
  rw [norm_iteratedFDeriv_zero] at this; /-> this : (1 + ‖x‖) ^ (4, 0).1 * ‖f x‖ ≤ 2 ^ (4, 0).1 * ((Iic (4, 0)).sup fun m => SchwartzMap.seminorm ℝ m.1 m.2) f -/ exact this)⟩
def O : Sw →ₗ[ℂ] Ob := ⟨⟨fun f => (sw_ni f).mk,fun _ _ => rfl⟩,fun _ _ => rfl⟩
@[simp] lemma O_ap (f x) : O f x=f x := rfl
def dd (k : Fin 3) : Sw →L[ℂ] Sw := lineDerivOpCLM ℂ Sw (ee k)
lemma dd_ap (k f x) : dd k f x=fderiv ℝ f x (ee k) := rfl
lemma hd_line {E F : Type} [NormedAddCommGroup E] [NormedSpace ℝ E] [NormedAddCommGroup F] [NormedSpace ℝ F] {f : E → F} (h : Differentiable ℝ f) (x v : E) (t : ℝ) :
    HasDerivAt (fun t : ℝ => f (x+t•v)) (fderiv ℝ f (x+t•v) v) t := …  -- left out, as it's much like another proof
lemma dd_hd (f : Sw) (k x) (t : ℝ) : HasDerivAt (fun t : ℝ => f (x+t•ee k)) (dd k f (x+t•ee k)) t := hd_line f.differentiable _ _ _
def Lap : Sw →ₗ[ℂ] Ob := -∑ k, O ∘ₗ (dd k).toLinearMap ∘ₗ (dd k).toLinearMap
lemma lap_ip (f g : Sw) : inner ℂ (O f) (Lap g)=∑ k, inner ℂ (O (dd k f)) (O (dd k g)) := by
  simp only [Lap,LinearMap.neg_apply,LinearMap.sum_apply,inner_neg_right,inner_sum,← sum_neg_distrib]
  --> ⊢ ∑ x, -inner ℂ (O f) ((O ∘ₗ ↑(dd x) ∘ₗ ↑(dd x)) g) = ∑ k, inner ℂ (O ((dd k) f)) (O ((dd k) g))
  refine sum_congr rfl fun k _ => ?_
  --> k : Fin 3;  x✝ : k ∈ univ
  --> ⊢ -inner ℂ (O f) ((O ∘ₗ ↑(dd k) ∘ₗ ↑(dd k)) g) = inner ℂ (O ((dd k) f)) (O ((dd k) g))
  rw [neg_eq_iff_eq_neg]
  --> ⊢ inner ℂ (O f) ((O ∘ₗ ↑(dd k) ∘ₗ ↑(dd k)) g) = -inner ℂ (O ((dd k) f)) (O ((dd k) g))
  exact SchwartzMap.integral_bilinear_lineDerivOp_right_eq_neg_left f (dd k g) ((ContinuousLinearMap.mul ℝ ℂ).comp Complex.conjCLE.toContinuousLinearMap) (ee k)
lemma lap_R (f g : Sw) : R (O f) (Lap g)=∑ k, R (O (dd k f)) (O (dd k g)) := by simp only [R,lap_ip,Complex.re_sum]
lemma lap_sym (f g : Sw) : R (O f) (Lap g)=R (O g) (Lap f) := by simp only [lap_R,R_comm (O (dd _ f))]
lemma lap_pos (f : Sw) : 0 ≤ R (O f) (Lap f) := by rw [lap_R]; /-> ⊢ 0 ≤ ∑ k, R (O ((dd k) f)) (O ((dd k) f)) -/ exact sum_nonneg fun _ _ => R_pos _
lemma R_re (a b : ℂ) : R a b=a.re*b.re+a.im*b.im := by simp [R_C]
lemma hd_R {f g : ℝ → ℂ} {a b x} (p : HasDerivAt f a x) (q : HasDerivAt g b x) : HasDerivAt (fun t => R (f t) (g t)) (R (f x) b+R a (g x)) x := p.inner ℝ q
@[fun_prop] lemma ct_R {α} [TopologicalSpace α] {f g : α → ℂ} (p : Continuous f) (q : Continuous g) : Continuous fun x => R (f x) (g x) := by unfold R; /-> ⊢ Continuous[inst✝, _] fun x => (inner ℂ (f x) (g x)).re -/ fun_prop
lemma nsq (x : Space) : ‖x‖^2=x 0^2+x 1^2+x 2^2 := by simp [EuclideanSpace.norm_sq_eq,Fin.sum_univ_three]
lemma fatou {α} [MeasureSpace α] {f : ℝ → α → ℝ} {g : α → ℝ} {C} (p : ∀ a>0, ∀ x, 0 ≤ f a x) (h : ∀ a>0, Integrable (f a) ∧ ∫ x, f a x ≤ C)
    (t : ∀ᵐ x, ContinuousAt (f · x) 0 ∧ f 0 x=g x) (g0 : ∀ x, 0 ≤ g x) : Integrable g ∧ ∫ x, g x ≤ C := by
  have q (n : ℕ) : (0:ℝ)<1/(n+1) := by positivity
  have t' := t.mono fun x h => h.2 ▸ h.1.tendsto.comp (tendsto_one_div_add_atTop_nhds_zero_nat (𝕜:=ℝ))
  --> t' : ∀ᵐ (x : α), Tendsto ((fun x_1 => f x_1 x) ∘ fun n => 1 / (↑n + 1)) atTop (𝓝 (g x))
  have m := aestronglyMeasurable_of_tendsto_ae atTop (fun n => (h _ (q n)).1.1) t'
  --> m : AEStronglyMeasurable g volume
  have l : ∫⁻ x, .ofReal (g x) ≤ .ofReal C := by
    rw [← lintegral_congr_ae (t'.mono fun x h => (ENNReal.tendsto_ofReal h).liminf_eq)]
    --> ⊢ ∫⁻ (a : α), liminf (fun a_1 => ENNReal.ofReal (((fun x => f x a) ∘ fun n => 1 / (↑n + 1)) a_1)) atTop ≤ ENNReal.ofReal C
    refine (lintegral_liminf_le' fun n => (h _ (q n)).1.1.aemeasurable.ennreal_ofReal).trans (liminf_le_of_frequently_le' (.of_forall fun n => ?_))
    --> n : ℕ  ⊢ ∫⁻ (a : α), ENNReal.ofReal (f (1 / (↑n + 1)) a) ≤ ENNReal.ofReal C
    rw [← ofReal_integral_eq_lintegral_ofReal (h _ (q n)).1 (.of_forall (p _ (q n)))]
    --> ⊢ ENNReal.ofReal (∫ (x : α), f (1 / (↑n + 1)) x) ≤ ENNReal.ofReal C
    exact ENNReal.ofReal_le_ofReal (h _ (q n)).2
  refine ⟨⟨m,(hasFiniteIntegral_iff_ofReal (.of_forall g0)).2 (l.trans_lt (by simp))⟩,?_⟩
  --> ⊢ ∫ (x : α), g x ≤ C
  rw [integral_eq_lintegral_of_nonneg_ae (.of_forall g0) m]
  --> ⊢ (∫⁻ (a : α), ENNReal.ofReal (g a)).toReal ≤ C
  exact ENNReal.toReal_le_of_le_ofReal ((integral_nonneg (p 1 one_pos)).trans (h 1 one_pos).2) l
lemma hardy {E : Type} [NormedAddCommGroup E] [NormedSpace ℝ E] [FiniteDimensional ℝ E] [MeasureSpace E] [BorelSpace E] [(volume : Measure E).IsAddHaarMeasure] [WS E]
    (L : E → Space) (hL : Continuous L) (v : Fin 3 → E) (hv : ∀ k x (t : ℝ), L (x+t•v k)=L x+t•ee k) (f : Nc E) (d : Fin 3 → Nc E)
    (hd : ∀ k x, HasDerivAt (fun t : ℝ => f (x+t•v k)) (d k x) 0) {a : ℝ} (ha : 0<a) :
    Integrable (fun x => 1/(‖L x‖^2+a)*‖f x‖^2) ∧ ∫ x, 1/(‖L x‖^2+a)*‖f x‖^2 ≤ 4*∑ k, R (d k) (d k) := by
  have p (x) : 0<‖L x‖^2+a := by positivity
  have b1 : Bd fun x => 1/(‖L x‖^2+a) := ⟨by fun_prop,1/a,fun x => by rw [abs_of_pos (by positivity)]; /-> x : E  ⊢ (fun x => 1 / (‖L x‖ ^ 2 + a)) x ≤ 1 / a -/ exact one_div_le_one_div_of_le ha (by simp)⟩
  have b2 (k) : Bd fun x => L x k/(‖L x‖^2+a) := ⟨by fun_prop,1+1/a,fun x => by
    --> k : Fin 3;  x : E  ⊢ |(fun x => (L x).ofLp k / (‖L x‖ ^ 2 + a)) x| ≤ 1 + 1 / a
    have : |L x k| ≤ ‖L x‖ := PiLp.norm_apply_le (L x) k
    rw [abs_div,abs_of_pos (p x),div_le_iff₀ (p x)]
    --> ⊢ |(L x).ofLp k| ≤ (1 + 1 / a) * (‖L x‖ ^ 2 + a)
    have h : 1/a*a=1 := by field_simp
    have h2 : 0 ≤ 1/a*‖L x‖^2 := by positivity
    nlinarith [sq_nonneg (‖L x‖-1)]⟩
  have b3 (k) := b1.add ((Bd.const (-2)).mul ((b2 k).mul (b2 k)))
  --> b3 : ∀ (k : Fin 3), Bd fun x => 1 / (‖L x‖ ^ 2 + a) + -2 * ((L x).ofLp k / (‖L x‖ ^ 2 + a) * ((L x).ofLp k / (‖L x‖ ^ 2 + a)))
  have i1 := b1.int f.ni.sq
  --> i1 : Integrable (fun x => 1 / (‖L x‖ ^ 2 + a) * ‖f x‖ ^ 2) volume
  have i2 (k) := (b2 k).int ((f.ri (d k)).const_mul 2)
  --> i2 : ∀ (k : Fin 3), Integrable (fun x => (L x).ofLp k / (‖L x‖ ^ 2 + a) * (2 * R (f x) ((d k) x))) volume
  have i3 (k) := (b3 k).int f.ni.sq
  --> i3 : ∀ (k : Fin 3), Integrable (fun x => (1 / (‖L x‖ ^ 2 + a) + -2 * ((L x).ofLp k / (‖L x‖ ^ 2 + a) * ((L x).ofLp k / (‖L x‖ ^ 2 + a)))) * ‖f x‖ ^ 2) volume
  have e (k) := integral_bilinear_hasLineDerivAt_right_eq_neg_left_of_integrable (B:=ContinuousLinearMap.mul ℝ ℝ) (v:=v k) (i3 k) (i2 k) ((b2 k).int f.ni.sq)
    (fun x _ => by
      --> k : Fin 3;  x : E;  x✝ : x ∈ tsupport fun x => ‖f x‖ ^ 2
      --> ⊢ HasLineDerivAt ℝ (fun x => (L x).ofLp k / (‖L x‖ ^ 2 + a)) (1 / (‖L x‖ ^ 2 + a) + -2 * ((L x).ofLp k / (‖L x‖ ^ 2 + a) * ((L x).ofLp k / (‖L x‖ ^ 2 + a)))) x (v k)
      have e (t : ℝ) : ‖L x+t•ee k‖^2=‖L x‖^2-L x k^2+(L x k+t)^2 := by simp only [nsq]; /-> ⊢ (L x + t • ee k).ofLp 0 ^ 2 + (L x + t • ee k).ofLp 1 ^ 2 + (L x + t • ee k).ofLp 2 ^ 2 = (L x).ofLp 0 ^ 2 + (L x).ofLp 1 ^ 2 + (L x).ofLp 2 ^ 2 - (L x).ofLp k ^ 2 + ((L x).ofLp k + t) ^ 2 -/ fin_cases k <;> simp [ee] <;> ring
      have e2 (t : ℝ) : (L x+t•ee k) k=L x k+t := by simp [ee]
      simp only [HasLineDerivAt,hv,e,e2]
      --> ⊢ HasDerivAt (fun t => ((L x).ofLp k + t) / (‖L x‖ ^ 2 - (L x).ofLp k ^ 2 + ((L x).ofLp k + t) ^ 2 + a)) … 0
      have h := (hasDerivAt_id' (0:ℝ)).const_add (L x k)
      --> h : HasDerivAt (fun x_1 => (L x).ofLp k + x_1) 1 0
      refine (h.fun_div (((h.fun_pow 2).const_add _).add_const a) (by simpa using (p x).ne')).congr_deriv ?_
      --> ⊢ (1 * (‖L x‖ ^ 2 - (L x).ofLp k ^ 2 + ((L x).ofLp k + 0) ^ 2 + a) - ((L x).ofLp k + 0) * (↑2 * ((L x).ofLp k + 0) ^ (2 - 1) * 1)) / (‖L x‖ ^ 2 - (L x).ofLp k ^ 2 + ((L x).ofLp k + 0) ^ 2 + a) ^ 2 = 1 / (‖L x‖ ^ 2 + a) + …
      simp; field_simp; /-> ⊢ ‖L x‖ ^ 2 + a - (L x).ofLp k ^ 2 * 2 = ‖L x‖ ^ 2 + a + -((L x).ofLp k ^ 2 * 2) -/ ring)
    (fun x _ => by
      --> k : Fin 3;  x : E;  x✝ : x ∈ tsupport fun x => (L x).ofLp k / (‖L x‖ ^ 2 + a)
      --> ⊢ HasLineDerivAt ℝ (fun x => ‖f x‖ ^ 2) (2 * R (f x) ((d k) x)) x (v k)
      simp only [HasLineDerivAt,← R_self]
      --> ⊢ HasDerivAt (fun t => R (f (x + t • v k)) (f (x + t • v k))) (2 * R (f x) ((d k) x)) 0
      exact (hd_R (hd k x) (hd k x)).congr_deriv (by simp [R_comm (d k x)]; /-> ⊢ R (f x) ((d k) x) + R (f x) ((d k) x) = 2 * R (f x) ((d k) x) -/ ring))
  --> e : ∀ (k : Fin 3), ∫ (x : E), ((ContinuousLinearMap.mul ℝ ℝ) ((L x).ofLp k / (‖L x‖ ^ 2 + a))) (2 * R (f x) ((d k) x)) = -∫ (x : E), ((ContinuousLinearMap.mul ℝ ℝ) (1 / (‖L x‖ ^ 2 + a) + -2 * ((L x).ofLp k / (‖L x‖ ^ 2 + a) * ((L x).ofLp k / (‖L x‖ ^ 2 + a))))) (‖f x‖ ^ 2)
  simp only [ContinuousLinearMap.mul_apply'] at e
  --> e : ∀ (k : Fin 3), ∫ (x : E), (L x).ofLp k / (‖L x‖ ^ 2 + a) * (2 * R (f x) ((d k) x)) = -∫ (x : E), … * ‖f x‖ ^ 2
  have i4 (k) := ((d k).ni.sq.const_mul 4).fun_add (((i2 k).fun_add (i3 k)).const_mul 2)
  --> i4 : ∀ (k : Fin 3), Integrable (fun i => 4 * ‖(d k) i‖ ^ 2 + 2 * ((L i).ofLp k / (‖L i‖ ^ 2 + a) * (2 * R (f i) ((d k) i)) + (1 / (‖L i‖ ^ 2 + a) + -2 * ((L i).ofLp k / (‖L i‖ ^ 2 + a) * ((L i).ofLp k / (‖L i‖ ^ 2 + a)))) * ‖f i‖ ^ 2)) volume
  refine ⟨i1,(integral_mono i1 (integrable_finset_sum univ fun k _ => i4 k) fun x => ?_).trans_eq ?_⟩
  --> x : E
  --> ⊢ 1 / (‖L x‖ ^ 2 + a) * ‖f x‖ ^ 2 ≤ ∑ i, (4 * ‖(d i) x‖ ^ 2 + 2 * ((L x).ofLp i / (‖L x‖ ^ 2 + a) * (2 * R (f x) ((d i) x)) + (1 / (‖L x‖ ^ 2 + a) + -2 * ((L x).ofLp i / (‖L x‖ ^ 2 + a) * ((L x).ofLp i / (‖L x‖ ^ 2 + a)))) * ‖f x‖ ^ 2))
  · have y (k) := R_pos (((2:ℝ):ℂ)•d k x+((L x k/(‖L x‖^2+a):ℝ):ℂ)•f x)
    --> y : ∀ (k : Fin 3), 0 ≤ R (↑2 • (d k) x + ↑((L x).ofLp k / (‖L x‖ ^ 2 + a)) • f x) (↑2 • (d k) x + ↑((L x).ofLp k / (‖L x‖ ^ 2 + a)) • f x)
    simp only [R_addl,R_addr,R_smull,R_smulr,R_comm (d _ x) (f x)] at y; simp only [R_self] at y
    --> y : ∀ (k : Fin 3), 0 ≤ 2 * (2 * ‖(d k) x‖ ^ 2 + (L x).ofLp k / (‖L x‖ ^ 2 + a) * R (f x) ((d k) x)) + (L x).ofLp k / (‖L x‖ ^ 2 + a) * (2 * R (f x) ((d k) x) + (L x).ofLp k / (‖L x‖ ^ 2 + a) * ‖f x‖ ^ 2)
    have z : (L x 0/(‖L x‖^2+a))^2+(L x 1/(‖L x‖^2+a))^2+(L x 2/(‖L x‖^2+a))^2 ≤ 1/(‖L x‖^2+a) := by field_simp; /-> ⊢ (L x).ofLp 0 ^ 2 + (L x).ofLp 1 ^ 2 + (L x).ofLp 2 ^ 2 ≤ ‖L x‖ ^ 2 + a -/ linarith [nsq (L x)]
    simp only [Fin.sum_univ_three]
    linear_combination y 0+y 1+y 2+5*‖f x‖^2*z
  --> ⊢ ∫ (x : E), ∑ i, (4 * ‖(d i) x‖ ^ 2 + 2 * ((L x).ofLp i / (‖L x‖ ^ 2 + a) * (2 * R (f x) ((d i) x)) + (1 / (‖L x‖ ^ 2 + a) + -2 * ((L x).ofLp i / (‖L x‖ ^ 2 + a) * ((L x).ofLp i / (‖L x‖ ^ 2 + a)))) * ‖f x‖ ^ 2)) = 4 * ∑ k, R (d k) (d k)
  rw [integral_finset_sum _ fun k _ => i4 k,mul_sum]
  --> ⊢ ∑ i, ∫ (a_1 : E), 4 * ‖(d i) a_1‖ ^ 2 + 2 * ((L a_1).ofLp i / (‖L a_1‖ ^ 2 + a) * (2 * R (f a_1) ((d i) a_1)) + (1 / (‖L a_1‖ ^ 2 + a) + -2 * ((L a_1).ofLp i / (‖L a_1‖ ^ 2 + a) * ((L a_1).ofLp i / (‖L a_1‖ ^ 2 + a)))) * ‖f a_1‖ ^ 2) = ∑ i, 4 * R (d i) (d i)
  refine sum_congr rfl fun k _ => ?_
  --> k : Fin 3;  x✝ : k ∈ univ
  --> ⊢ ∫ (a_1 : E), 4 * ‖(d k) a_1‖ ^ 2 + 2 * ((L a_1).ofLp k / (‖L a_1‖ ^ 2 + a) * (2 * R (f a_1) ((d k) a_1)) + (1 / (‖L a_1‖ ^ 2 + a) + -2 * ((L a_1).ofLp k / (‖L a_1‖ ^ 2 + a) * ((L a_1).ofLp k / (‖L a_1‖ ^ 2 + a)))) * ‖f a_1‖ ^ 2) = 4 * R (d k) (d k)
  rw [integral_add ((d k).ni.sq.const_mul 4) (((i2 k).fun_add (i3 k)).const_mul 2),integral_const_mul,integral_const_mul,integral_add (i2 k) (i3 k),e,R_sq]; /-> ⊢ (4 * ∫ (a : E), ‖(d k) a‖ ^ 2) + 2 * ((-∫ (x : E), (1 / (‖L x‖ ^ 2 + a) + -2 * ((L x).ofLp k / (‖L x‖ ^ 2 + a) * ((L x).ofLp k / (‖L x‖ ^ 2 + a)))) * ‖f x‖ ^ 2) + ∫ (a_1 : E), …) = 4 * ∫ (x : E), ‖(d k) x‖ ^ 2 -/ ring
def ga (s : ℝ) (c x : Space) := Real.exp (-s*‖x-c‖^2)
lemma ga_bd {s} (h : 0 ≤ s) (c) : Bd (ga s c) := ⟨by unfold ga; fun_prop,1,fun x => by simp [ga]; /-> ⊢ 0 ≤ s * ‖x - c‖ ^ 2 -/ positivity⟩
lemma hardy_ga {s} (h : 0<s) (c) (f : Sw) : ∫ x, ga s c x*‖f x‖^2 ≤ 2/s*R (O f) (Lap f) := by
  obtain ⟨i,l⟩ := hardy (fun x : Space => x-c) (by fun_prop) ee (by intros; abel) (O f) (fun k => O (dd k f)) (fun k x => by simpa using dd_hd f k x 0) (a:=1/4/s) (by positivity)
  --> i : Integrable (fun x => 1 / (‖x - c‖ ^ 2 + 1 / 4 / s) * ‖(O f) x‖ ^ 2) volume
  --> l : ∫ (x : Space), 1 / (‖x - c‖ ^ 2 + 1 / 4 / s) * ‖(O f) x‖ ^ 2 ≤ 4 * ∑ k, R (O ((dd k) f)) (O ((dd k) f))
  refine (integral_mono ((ga_bd h.le c).int (sw_ni f).sq) (i.const_mul (1/2/s)) fun x => ?_).trans ?_
  --> x : Space  ⊢ ga s c x * ‖f x‖ ^ 2 ≤ 1 / 2 / s * (1 / (‖x - c‖ ^ 2 + 1 / 4 / s) * ‖(O f) x‖ ^ 2)
  · simp only [O_ap,← mul_assoc]; gcongr
    --> ⊢ ga s c x ≤ 1 / 2 / s * (1 / (‖x - c‖ ^ 2 + 1 / 4 / s))
    rw [ga,neg_mul,Real.exp_neg]; field_simp
    --> ⊢ 2 * (s * ‖x - c‖ ^ 2 * 4 + 1) ≤ rexp (s * ‖x - c‖ ^ 2) * 4
    nlinarith [Real.quadratic_le_exp_of_nonneg (x:=s*‖x-c‖^2) (by positivity),sq_nonneg (s*‖x-c‖^2-1)]
  --> ⊢ ∫ (x : Space), 1 / 2 / s * (1 / (‖x - c‖ ^ 2 + 1 / 4 / s) * ‖(O f) x‖ ^ 2) ≤ 2 / s * R (O f) (Lap f)
  rw [integral_const_mul,lap_R]; /-> ⊢ 1 / 2 / s * ∫ (a : Space), 1 / (‖a - c‖ ^ 2 + 1 / 4 / s) * ‖(O f) a‖ ^ 2 ≤ 2 / s * ∑ k, R (O ((dd k) f)) (O ((dd k) f)) -/ linear_combination (1/2/s)*l
section Var
variable {α β : Type} [MeasurableSpace α] [MeasurableSpace β] (μ : Measure α) (ν : Measure β) [IsFiniteMeasure μ] [IsFiniteMeasure ν]
def Bc (f : α → ℂ) := Measurable f ∧ ∃ C, ∀ x, ‖f x‖ ≤ C
lemma Bc.i {f : α → ℂ} : Bc f → Integrable f μ := fun ⟨a,C,b⟩ => .of_bound a.aestronglyMeasurable C (.of_forall b)
lemma Bc.s {f : α → ℂ} : Bc f → Integrable (fun x => ‖f x‖^2) μ := fun ⟨a,C,b⟩ => .of_bound (by fun_prop) (C^2) (.of_forall fun x => by simp; gcongr; /-> ⊢ ‖f x‖ ≤ C -/ exact b x)
lemma Bc.c {f : α → ℂ} (h : Bc f) (g : β → α) (m : Measurable g := by fun_prop) : Bc fun x => f (g x) := ⟨h.1.comp m,h.2.imp fun _ b _ => b _⟩
lemma Bc.m {f : α×β → ℂ} : Bc f → Bc fun x => ∫ y, f (x,y) ∂ν := fun ⟨a,C,b⟩ => ⟨a.stronglyMeasurable.integral_prod_right'.measurable,_,fun x => norm_integral_le_of_norm_le_const (.of_forall fun y => b (x,y))⟩
lemma Bc.sb {f g : α → ℂ} (c : ℂ) : Bc f → Bc g → Bc fun x => f x-g x/c := fun ⟨a,C,b⟩ ⟨p,D,q⟩ => ⟨by fun_prop,C+D/‖c‖,fun x => norm_sub_le_of_le (b x) (by rw [norm_div]; gcongr; /-> ⊢ ‖g x‖ ≤ D -/ exact q x)⟩
def vr (f : α → ℂ) := (∫ x, ‖f x‖^2 ∂μ)-‖∫ x, f x ∂μ‖^2/μ.real .univ
lemma vr_eq {f : α → ℂ} (h : Bc f) : vr μ f=∫ x, ‖f x-(∫ x, f x ∂μ)/μ.real .univ‖^2 ∂μ := by
  have i (c : ℂ) := ((h.i μ).const_inner (𝕜:=ℝ) c).const_mul 2
  --> i : ∀ (c : ℂ), Integrable (fun x => 2 * inner ℝ c (f x)) μ
  simp only [norm_sub_rev (f _),norm_sub_sq_real]
  --> ⊢ vr μ f = ∫ (x : α), ‖…‖ ^ 2 - 2 * inner ℝ ((∫ (x : α), f x ∂μ) / ↑(μ.real Set.univ)) (f x) + ‖f x‖ ^ 2 ∂μ
  rw [integral_add (by exact (integrable_const _).sub (i _)) (h.s μ),integral_sub (integrable_const _) (i _),integral_const_mul,integral_inner (h.i μ),integral_const,vr]
  --> ⊢ ∫ (x : α), ‖f x‖ ^ 2 ∂μ - ‖∫ (x : α), f x ∂μ‖ ^ 2 / μ.real Set.univ = μ.real Set.univ • … - 2 * inner ℝ … (∫ (x : α), f x ∂μ) + ∫ (a : α), ‖f a‖ ^ 2 ∂μ
  generalize μ.real .univ=m; generalize ∫ x, f x ∂μ=c
  --> m : ℝ;  c : ℂ
  --> ⊢ ∫ (x : α), ‖f x‖ ^ 2 ∂μ - ‖c‖ ^ 2 / m = m • ‖c / ↑m‖ ^ 2 - 2 * inner ℝ (c / ↑m) c + ∫ (a : α), ‖f a‖ ^ 2 ∂μ
  simp only [Complex.sq_norm,Complex.normSq_apply]
  --> ⊢ ∫ (x : α), (f x).re * (f x).re + (f x).im * (f x).im ∂μ - (c.re * c.re + c.im * c.im) / m = m • ((c / ↑m).re * (c / ↑m).re + (c / ↑m).im * (c / ↑m).im) - 2 * inner ℝ (c / ↑m) c + ∫ (x : α), (f x).re * (f x).re + (f x).im * (f x).im ∂μ
  by_cases m=0; /-> h✝ : m = 0 -/ simp [*]
  --> h✝ : ¬m = 0
  simp; field_simp; /-> ⊢ (∫ (x : α), (f x).re ^ 2 + (f x).im ^ 2 ∂μ) * m - (c.re ^ 2 + c.im ^ 2) = c.re ^ 2 + c.im ^ 2 - 2 * (c.re ^ 2 - -c.im ^ 2) + (∫ (x : α), (f x).re ^ 2 + (f x).im ^ 2 ∂μ) * m -/ ring
lemma vr_prod {f : α×β → ℂ} (h : Bc f) (hm : 0<μ.real .univ) {g k : α×β → ℝ} (ig : Integrable g (μ.prod ν)) (ik : Integrable k (μ.prod ν))
    (p : ∀ y, vr μ (fun x => f (x,y)) ≤ ∫ x, g (x,y) ∂μ) (q : ∀ x, vr ν (fun y => f (x,y)) ≤ ∫ y, k (x,y) ∂ν) :
    vr (μ.prod ν) f ≤ ∫ x, g x+k x ∂μ.prod ν := by
  have A : Bc fun y => ∫ x, f (x,y) ∂μ := (h.c Prod.swap).m μ
  have B := h.sb (ν.real .univ) ((h.m ν).c Prod.fst)
  --> B : Bc fun x => f x - (∫ (y : β), f (x.1, y) ∂ν) / ↑(ν.real Set.univ)
  have i := (h.s (μ.prod ν)).integral_prod_right
  --> i : Integrable (fun y => ∫ (x : α), ‖f (x, y)‖ ^ 2 ∂μ) ν
  have j := (A.s ν).div_const (μ.real .univ)
  --> j : Integrable (fun x => ‖∫ (x_1 : α), f (x_1, x) ∂μ‖ ^ 2 / μ.real Set.univ) ν
  have p' := integral_mono (i.sub j) ig.integral_prod_right p
  --> p' : ∫ (x : β), ((fun y => ∫ (x : α), ‖f (x, y)‖ ^ 2 ∂μ) - fun x => ‖∫ (x_1 : α), f (x_1, x) ∂μ‖ ^ 2 / μ.real Set.univ) x ∂ν ≤ ∫ (x : β), ∫ (x_1 : α), g (x_1, x) ∂μ ∂ν
  rw [integral_sub' i j,← integral_prod_symm _ ig,← integral_prod_symm _ (h.s _),integral_div] at p'
  --> p' : ∫ (z : α × β), ‖f z‖ ^ 2 ∂μ.prod ν - (∫ (a : β), ‖∫ (x : α), f (x, a) ∂μ‖ ^ 2 ∂ν) / μ.real Set.univ ≤ ∫ (z : α × β), g z ∂μ.prod ν
  have q' := integral_mono (B.s (μ.prod ν)).integral_prod_left ik.integral_prod_left fun x => (vr_eq ν (h.c fun y => (x,y))).ge.trans (q x)
  --> q' : ∫ (x : α), ∫ (y : β), ‖f (x, y) - (∫ (y_1 : β), f ((x, y).1, y_1) ∂ν) / ↑(ν.real Set.univ)‖ ^ 2 ∂ν ∂μ ≤ ∫ (x : α), ∫ (y : β), k (x, y) ∂ν ∂μ
  rw [← integral_prod _ ik,← integral_prod _ (B.s _),integral_prod_symm _ (B.s _)] at q'
  --> q' : ∫ (y : β), ∫ (x : α), … ∂μ ∂ν ≤ ∫ (z : α × β), k z ∂μ.prod ν
  have r : vr ν (fun y => ∫ x, f (x,y) ∂μ)/μ.real .univ ≤ ∫ x, k x ∂μ.prod ν := by
    rw [vr_eq _ A,← integral_div]
    --> ⊢ ∫ (a : β), ‖∫ (x : α), f (x, a) ∂μ - (∫ (x : β), ∫ (x_1 : α), f (x_1, x) ∂μ ∂ν) / ↑(ν.real Set.univ)‖ ^ 2 / μ.real Set.univ ∂ν ≤ ∫ (x : α × β), k x ∂μ.prod ν
    refine le_trans (integral_mono_of_nonneg (.of_forall fun _ => by positivity) (B.s _).integral_prod_right (.of_forall fun y => ?_)) q'
    --> y : β
    --> ⊢ (fun a => …) y ≤ (fun y => ∫ (x : α), ‖f (x, y) - (∫ (y_1 : β), f ((x, y).1, y_1) ∂ν) / ↑(ν.real Set.univ)‖ ^ 2 ∂μ) y
    have := le_of_le_of_eq (by positivity : (0:ℝ) ≤ _) (vr_eq μ (B.c fun x => (x,y))).symm
    --> this : 0 ≤ vr μ fun x => f (x, y) - (∫ (y_1 : β), f ((x, y).1, y_1) ∂ν) / ↑(ν.real Set.univ)
    simp only [vr] at this
    --> this : 0 ≤ ∫ (x : α), ‖f (x, y) - (∫ (y : β), f (x, y) ∂ν) / ↑(ν.real Set.univ)‖ ^ 2 ∂μ - ‖∫ (x : α), f (x, y) - (∫ (y : β), f (x, y) ∂ν) / ↑(ν.real Set.univ) ∂μ‖ ^ 2 / μ.real Set.univ
    rw [integral_sub ((h.c fun x => (x,y)).i μ) (((h.m ν).i μ).div_const _),integral_div,← integral_prod _ (h.i _),integral_prod_symm _ (h.i _)] at this
    --> this : 0 ≤ … - ‖∫ (a : α), f (a, y) ∂μ - (∫ (y : β), ∫ (x : α), f (x, y) ∂μ ∂ν) / ↑(ν.real Set.univ)‖ ^ 2 / μ.real Set.univ
    exact sub_nonneg.1 this
  rw [vr,← integral_prod_symm _ (h.i _)] at r
  --> r : (∫ (x : β), ‖∫ (x_1 : α), f (x_1, x) ∂μ‖ ^ 2 ∂ν - ‖∫ (z : α × β), f z ∂μ.prod ν‖ ^ 2 / ν.real Set.univ) / μ.real Set.univ ≤ ∫ (x : α × β), k x ∂μ.prod ν
  rw [integral_add ig ik,vr,← Set.univ_prod_univ,measureReal_prod_prod]; /-> ⊢ ∫ (x : α × β), ‖f x‖ ^ 2 ∂μ.prod ν - ‖∫ (x : α × β), f x ∂μ.prod ν‖ ^ 2 / (μ.real Set.univ * ν.real Set.univ) ≤ ∫ (a : α × β), g a ∂μ.prod ν + ∫ (a : α × β), k a ∂μ.prod ν -/ linear_combination p'+r
end Var
abbrev iv (a b : ℝ) := volume.restrict (Set.Ico a b)
lemma iv_int {E} [NormedAddCommGroup E] [NormedSpace ℝ E] {a b} (h : a ≤ b) (f : ℝ → E) : ∫ x, f x ∂iv a b=∫ x in a..b, f x := by
  rw [intervalIntegral.integral_of_le h,integral_Ico_eq_integral_Ioc]
lemma poin1 {a b k : ℝ} (ab : a<b) (k0 : 0<k) (hk : k*(b-a)<π) {f d : ℝ → ℂ} (h : Bc f) (hd : ∀ x, HasDerivAt f (d x) x) (cd : Continuous d) :
    vr (iv a b) f ≤ ∫ x, ‖d x‖^2/k^2 ∂iv a b := by
  rw [vr_eq _ h]; simp only [iv_int ab.le]
  --> ⊢ ∫ (x : ℝ) in a..b, ‖f x - (∫ (x : ℝ) in a..b, f x) / ↑((iv a b).real Set.univ)‖ ^ 2 ≤ ∫ (x : ℝ) in a..b, ‖d x‖ ^ 2 / k ^ 2
  have cf : Continuous f := Differentiable.continuous fun x => (hd x).differentiableAt
  set m := (∫ x in a..b, f x)/((iv a b).real .univ:ℂ) with hm
  --> ⊢ ∫ (x : ℝ) in a..b, ‖f x - m‖ ^ 2 ≤ ∫ (x : ℝ) in a..b, ‖d x‖ ^ 2 / k ^ 2
  let F := fun x => ∫ t in a..x, (f t-m)
  have dF (x) : HasDerivAt F (f x-m) x := ((cf.sub continuous_const).integral_hasStrictDerivAt a x).hasDerivAt
  have Fa : F a=0 := by simp [F]
  have Fb : F b=0 := by
    have : (b:ℂ)-a≠0 := by exact_mod_cast (sub_pos.2 ab).ne'
    simp only [F]; rw [intervalIntegral.integral_sub (cf.intervalIntegrable _ _) (by simp),intervalIntegral.integral_const]; simp [hm,ab.le]; field_simp; /-> ⊢ (∫ (x : ℝ) in a..b, f x) * (1 - 1) = 0 -/ simp
  let q := fun x => k*Real.tan (k*(x-(a+b)/2))
  have dq (x) (hx : x∈Set.Icc a b) : HasDerivAt q (k^2+q x^2) x := by
    have c := (Real.cos_pos_of_mem_Ioo (x:=k*(x-(a+b)/2)) ⟨by nlinarith [hx.1],by nlinarith [hx.2]⟩).ne'
    --> c : Real.cos (k * (x - (a + b) / 2)) ≠ 0
    refine (((Real.hasDerivAt_tan c).comp x (((hasDerivAt_id' x).sub_const _).const_mul k)).const_mul k).congr_deriv ?_
    --> ⊢ k * (1 / Real.cos (k * (x - (a + b) / 2)) ^ 2 * (k * 1)) = k ^ 2 + q x ^ 2
    rw [← Real.inv_one_add_tan_sq c]; simp [q]; /-> ⊢ k * ((1 + Real.tan (k * (x - (a + b) / 2)) ^ 2) * k) = k ^ 2 + (k * Real.tan (k * (x - (a + b) / 2))) ^ 2 -/ ring
  have D (x hx) := (((hd_R (dF x) ((hd x).sub_const m)).const_mul 2).fun_add ((dq x hx).fun_mul (hd_R (dF x) (dF x)))).fun_neg
  --> D : ∀ x ∈ Set.Icc a b, HasDerivAt (fun i => -(2 * R (F i) (f i - m) + q i * R (F i) (F i))) (-(2 * (R (F x) (d x) + R (f x - m) (f x - m)) + ((k ^ 2 + q x ^ 2) * R (F x) (F x) + q x * (R (F x) (f x - m) + R (f x - m) (F x))))) x
  have := intervalIntegral.sub_le_integral_of_hasDeriv_right_of_le (φ:=fun x => ‖d x‖^2/k^2-‖f x-m‖^2) ab.le (fun x h => (D x h).continuousAt.continuousWithinAt)
    (fun x h => (D x (Set.Ioo_subset_Icc_self h)).hasDerivWithinAt) (Continuous.integrableOn_Icc (by fun_prop)) (fun x _ => by
      --> x : ℝ;  x✝ : x ∈ Set.Ioo a b
      --> ⊢ -(2 * (R (F x) (d x) + R (f x - m) (f x - m)) + ((k ^ 2 + q x ^ 2) * R (F x) (F x) + q x * (R (F x) (f x - m) + R (f x - m) (F x)))) ≤ ‖d x‖ ^ 2 / k ^ 2 - ‖f x - m‖ ^ 2
      generalize f x-m=g
      --> g : ℂ
      --> ⊢ -(2 * (R (F x) (d x) + R g g) + ((k ^ 2 + q x ^ 2) * R (F x) (F x) + q x * (R (F x) g + R g (F x)))) ≤ ‖d x‖ ^ 2 / k ^ 2 - ‖g‖ ^ 2
      have u := R_young (-d x) (F x) (pow_pos k0 2)
      --> u : 2 * R (-d x) (F x) ≤ R (-d x) (-d x) / k ^ 2 + k ^ 2 * R (F x) (F x)
      have v := R_pos (g+(q x:ℂ)•F x)
      --> v : 0 ≤ R (g + ↑(q x) • F x) (g + ↑(q x) • F x)
      simp only [R_addl,R_addr,R_smull,R_smulr,R_negl,R_negr,R_comm _ (F x),← R_self,neg_neg] at u v ⊢
      --> u : 2 * -R (F x) (d x) ≤ R (d x) (d x) / k ^ 2 + k ^ 2 * R (F x) (F x)
      --> v : 0 ≤ R g g + q x * R (F x) g + q x * (R (F x) g + q x * R (F x) (F x))
      --> ⊢ -(2 * (R (F x) (d x) + R g g) + ((k ^ 2 + q x ^ 2) * R (F x) (F x) + q x * (R (F x) g + R (F x) g))) ≤ R (d x) (d x) / k ^ 2 - R g g
      linarith)
  --> this : -(2 * R (F b) (f b - m) + q b * R (F b) (F b)) - -(2 * R (F a) (f a - m) + q a * R (F a) (F a)) ≤ ∫ (y : ℝ) in a..b, ‖d y‖ ^ 2 / k ^ 2 - ‖f y - m‖ ^ 2
  rw [intervalIntegral.integral_sub (Continuous.intervalIntegrable (by fun_prop) _ _) (Continuous.intervalIntegrable (by fun_prop) _ _)] at this
  --> this : … ≤ (∫ (x : ℝ) in a..b, ‖d x‖ ^ 2 / k ^ 2) - ∫ (x : ℝ) in a..b, ‖f x - m‖ ^ 2
  simpa [Fa,Fb] using this
lemma int3 {E} [NormedAddCommGroup E] [NormedSpace ℝ E] (f : Space → E) : ∫ x, f x=∫ x : ℝ×ℝ×ℝ, f !₂[x.1,x.2.1,x.2.2] := by
  rw [← (PiLp.volume_preserving_toLp (Fin 3)).integral_comp (MeasurableEquiv.toLp 2 _).measurableEmbedding]
  --> ⊢ ∫ (x : Fin 3 → ℝ), f (WithLp.toLp 2 x) ∂volume = ∫ (x : ℝ × ℝ × ℝ), f !₂[x.1, x.2.1, x.2.2]
  have := ((MeasurePreserving.id (volume : Measure ℝ)).prod (volume_preserving_finTwoArrow ℝ)).comp (volume_preserving_piFinSuccAbove (fun _ : Fin 3 => ℝ) 0)
  --> this : MeasurePreserving (Prod.map id ⇑MeasurableEquiv.finTwoArrow ∘ ⇑(MeasurableEquiv.piFinSuccAbove (fun x => ℝ) 0)) volume (volume.prod volume)
  refine Eq.trans ?_ (MeasurePreserving.integral_comp' (f:=(MeasurableEquiv.piFinSuccAbove (fun _ : Fin 3 => ℝ) 0).trans ((MeasurableEquiv.refl ℝ).prodCongr .finTwoArrow)) this _)
  congr 1; ext x; congr 2; funext i; fin_cases i <;> rfl
def bx (a b : ℕ → ℝ) : Set Space := {x | ∀ d : Fin 3, a d ≤ x d ∧ x d<b d}
lemma bx_ms (a b) : MeasurableSet (bx a b) := by unfold bx; measurability
lemma int_bx {E} [NormedAddCommGroup E] [NormedSpace ℝ E] (a b) (f : Space → E) :
    ∫ x in bx a b, f x=∫ x, f !₂[x.1,x.2.1,x.2.2] ∂(iv (a 0) (b 0)).prod ((iv (a 1) (b 1)).prod (iv (a 2) (b 2))) := by
  rw [Measure.prod_restrict,Measure.prod_restrict,← integral_indicator (bx_ms a b),int3,← integral_indicator (measurableSet_Ico.prod (measurableSet_Ico.prod measurableSet_Ico))]
  --> ⊢ ∫ (x : ℝ × ℝ × ℝ), (bx a b).indicator f !₂[x.1, x.2.1, x.2.2] = ∫ (x : ℝ × ℝ × ℝ), (Set.Ico (a 0) (b 0) ×ˢ Set.Ico (a 1) (b 1) ×ˢ Set.Ico (a 2) (b 2)).indicator (fun x => f !₂[x.1, x.2.1, x.2.2]) x ∂volume.prod (volume.prod volume)
  congr 1; ext x; /-> x : ℝ × ℝ × ℝ  ⊢ (bx a b).indicator f !₂[x.1, x.2.1, x.2.2] = (Set.Ico (a 0) (b 0) ×ˢ Set.Ico (a 1) (b 1) ×ˢ Set.Ico (a 2) (b 2)).indicator (fun x => f !₂[x.1, x.2.1, x.2.2]) x -/ simp [Set.indicator,bx,Fin.forall_fin_succ]
lemma bx_sep (a b) (f g h : ℝ → ℝ) : ∫ x in bx a b, f (x 0)*(g (x 1)*h (x 2))=(∫ x, f x ∂iv (a 0) (b 0))*((∫ x, g x ∂iv (a 1) (b 1))*∫ x, h x ∂iv (a 2) (b 2)) := by
  rw [int_bx,← integral_prod_mul,← integral_prod_mul]; /-> ⊢ ∫ (x : ℝ × ℝ × ℝ), f (!₂[x.1, x.2.1, x.2.2].ofLp 0) * (g (!₂[x.1, x.2.1, x.2.2].ofLp 1) * h (!₂[x.1, x.2.1, x.2.2].ofLp 2)) ∂(iv (a 0) (b 0)).prod ((iv (a 1) (b 1)).prod (iv (a 2) (b 2))) = ∫ (z : ℝ × ℝ × ℝ), f z.1 * (g z.2.1 * h z.2.2) ∂(iv (a 0) (b 0)).prod ((iv (a 1) (b 1)).prod (iv (a 2) (b 2))) -/ rfl
def vol (a b : ℕ → ℝ) := (b 0-a 0)*((b 1-a 1)*(b 2-a 2))
lemma bx_cp (a b) : IsCompact (closure (bx a b)) :=
  ((isCompact_Icc (a:=fun d : Fin 3 => a d) (b:=fun d => b d)).image (PiLp.continuous_toLp 2 _)).closure_of_subset fun x h => ⟨x,⟨fun d => (h d).1,fun d => (h d).2.le⟩,rfl⟩
@[fun_prop] lemma w_ct : Continuous (WS.w : Space → ℝ) := Continuous.inv₀ (f:=fun x : Space => (1+‖x‖)^4) (by fun_prop) fun x => by positivity
lemma bx_ni (a b) : Ni ((bx a b).indicator fun _ => 1) := by
  obtain ⟨C,h⟩ := (bx_cp a b).exists_bound_of_continuousOn (f:=fun x => 1/WS.w x) (continuous_const.div w_ct fun x => (WS.pos x).ne').continuousOn
  --> C : ℝ;  h : ∀ x ∈ closure (bx a b), ‖1 / WS.w x‖ ≤ C
  refine ⟨measurable_const.indicator (bx_ms a b),|C|,fun x => ?_⟩
  --> x : Space  ⊢ ‖(bx a b).indicator (fun x => 1) x‖ ≤ |C| * WS.w x
  have := WS.pos x
  --> this : 0 < WS.w x
  by_cases p : x∈bx a b <;> simp [p]
  --> p : x ∈ bx a b  ⊢ 1 ≤ |C| * WS.w x
  · exact (div_le_iff₀ this).1 ((le_abs_self _).trans ((h x (subset_closure p)).trans (le_abs_self _)))
  --> p : x ∉ bx a b  ⊢ 0 ≤ |C| * WS.w x
  positivity
def ch (a b : ℕ → ℝ) : Ob := (bx_ni a b).mk
lemma ch_int (a b) (f : Space → ℂ) : ∫ x, conj (ch a b x)*f x=∫ x in bx a b, f x := by
  rw [← integral_indicator (bx_ms a b)]; congr 1; ext x; /-> x : Space  ⊢ (starRingEnd ℂ) ((ch a b) x) * f x = (bx a b).indicator f x -/ by_cases p : x∈bx a b <;> simp [ch,p]
lemma poin3 {a b : ℕ → ℝ} {k} (k0 : 0<k) (h : ∀ d<3, a d<b d ∧ k*(b d-a d)<π) (f : Sw) :
    (∫ x in bx a b, ‖f x‖^2)-‖inner ℂ (ch a b) (O f)‖^2/vol a b ≤ (∫ x in bx a b, ∑ d, ‖dd d f x‖^2)/k^2 := by
  rw [ip,ch_int,← integral_div]; simp only [int_bx]
  --> ⊢ ∫ (x : ℝ × ℝ × ℝ), ‖f !₂[x.1, x.2.1, x.2.2]‖ ^ 2 ∂(iv (a 0) (b 0)).prod ((iv (a 1) (b 1)).prod (iv (a 2) (b 2))) - ‖∫ (x : ℝ × ℝ × ℝ), (O f) !₂[x.1, x.2.1, x.2.2] ∂(iv (a 0) (b 0)).prod ((iv (a 1) (b 1)).prod (iv (a 2) (b 2)))‖ ^ 2 / vol a b ≤ ∫ (x : ℝ × ℝ × ℝ), (∑ d, ‖((dd d) f) !₂[x.1, x.2.1, x.2.2]‖ ^ 2) / k ^ 2 ∂(iv (a 0) (b 0)).prod ((iv (a 1) (b 1)).prod (iv (a 2) (b 2)))
  have B (f : Sw) : Bc fun x : ℝ×ℝ×ℝ => f !₂[x.1,x.2.1,x.2.2] := ⟨Continuous.measurable (by fun_prop),(sw_ni f).bd.imp fun _ h _ => h _⟩
  have P (d : Fin 3) (L : ℝ → Space) (l : ∀ t, L t=L 0+t•ee d) : vr (iv (a d) (b d)) (fun t => f (L t)) ≤ ∫ t, ‖dd d f (L t)‖^2/k^2 ∂iv (a d) (b d) := by
    rw [funext l]
    --> ⊢ (vr (iv (a ↑d) (b ↑d)) fun t => f ((fun x => L 0 + x • ee d) t)) ≤ ∫ (t : ℝ), ‖((dd d) f) ((fun x => L 0 + x • ee d) t)‖ ^ 2 / k ^ 2 ∂iv (a ↑d) (b ↑d)
    exact poin1 (h d d.2).1 k0 (h d d.2).2 ⟨Continuous.measurable (by fun_prop),(sw_ni f).bd.imp fun _ h _ => h _⟩ (dd_hd f d _) (by fun_prop)
  have M (d) (p : d<3) : (iv (a d) (b d)).real .univ=b d-a d := by simp [(h d p).1.le]
  have M0 (d p) := (sub_pos.2 (h d p).1).trans_eq (M d p).symm
  --> M0 : ∀ d < 3, 0 < (iv (a d) (b d)).real Set.univ
  have := vr_prod (iv (a 0) (b 0)) ((iv (a 1) (b 1)).prod (iv (a 2) (b 2))) (B f) (M0 0 (by omega)) (((B (dd 0 f)).s _).div_const (k^2))
    ((((B (dd 1 f)).s _).div_const (k^2)).fun_add (((B (dd 2 f)).s _).div_const (k^2)))
    (fun y => P 0 (fun t => !₂[t,y.1,y.2]) fun t => by ext i; /-> y : ℝ × ℝ;  t : ℝ;  i : Fin 3  ⊢ !₂[t, y.1, y.2].ofLp i = (!₂[0, y.1, y.2] + t • ee 0).ofLp i -/ fin_cases i <;> simp [ee])
    (fun x => vr_prod _ _ ((B f).c fun y => (x,y)) (M0 1 (by omega)) ((((B (dd 1 f)).c fun y => (x,y)).s _).div_const (k^2)) ((((B (dd 2 f)).c fun y => (x,y)).s _).div_const (k^2))
      (fun y => P 1 (fun t => !₂[x,t,y]) fun t => by ext i; /-> x y t : ℝ;  i : Fin 3  ⊢ !₂[x, t, y].ofLp i = (!₂[x, 0, y] + t • ee 1).ofLp i -/ fin_cases i <;> simp [ee])
      (fun y => P 2 (fun t => !₂[x,y,t]) fun t => by ext i; /-> x y t : ℝ;  i : Fin 3  ⊢ !₂[x, y, t].ofLp i = (!₂[x, y, 0] + t • ee 2).ofLp i -/ fin_cases i <;> simp [ee]))
  --> this : (vr ((iv (a 0) (b 0)).prod ((iv (a 1) (b 1)).prod (iv (a 2) (b 2)))) fun x => f !₂[x.1, x.2.1, x.2.2]) ≤ ∫ (x : ℝ × ℝ × ℝ), ‖((dd 0) f) !₂[x.1, x.2.1, x.2.2]‖ ^ 2 / k ^ 2 + (‖((dd 1) f) !₂[x.1, x.2.1, x.2.2]‖ ^ 2 / k ^ 2 + ‖((dd 2) f) !₂[x.1, x.2.1, x.2.2]‖ ^ 2 / k ^ 2) ∂(iv (a 0) (b 0)).prod ((iv (a 1) (b 1)).prod (iv (a 2) (b 2)))
  simp only [vr,← Set.univ_prod_univ,measureReal_prod_prod,M 0 (by omega),M 1 (by omega),M 2 (by omega)] at this
  exact this.trans_eq (by simp only [Fin.sum_univ_three,add_div,add_assoc])

def ft (f : Ob) : Space → ℂ := 𝓕 (f : Space → ℂ)
@[fun_prop] lemma ft_ct (f) : Continuous (ft f) := VectorFourier.fourierIntegral_continuous Real.continuous_fourierChar continuous_inner f.ni.int
lemma ft_bd (f x) : ‖ft f x‖ ≤ ∫ x, ‖f x‖ := VectorFourier.norm_fourierIntegral_le_integral_norm _ _ _ _ _
lemma ft_ap (f x) : ft f x=∫ v, Complex.exp (↑(-2*π*inner ℝ v x)*.I)*f v := Real.fourier_eq' _ _
lemma ft_i (f) {g : Space → ℂ} (h : Integrable g) : Integrable fun x => ft f x*g x := h.bdd_mul (by fun_prop) (.of_forall (ft_bd f))
lemma ft_ic (f) {g : Space → ℂ} (h : Integrable g) : Integrable fun x => conj (ft f x)*g x := h.bdd_mul (by fun_prop) (.of_forall fun x => by rw [Complex.norm_conj]; /-> ⊢ ‖ft f x‖ ≤ ?m.34 -/ exact ft_bd f x)
lemma ph_i {g : Space → ℂ} (h : Integrable g) (c x) : Integrable fun v => Complex.exp (↑(c*inner ℝ v x)*.I)*g v :=
  h.bdd_mul (by fun_prop) (.of_forall fun x => (Complex.norm_exp_ofReal_mul_I _).le)
lemma ft_adj (f) {g : Space → ℂ} (h : Integrable g) : ∫ x, conj (ft f x)*g x=∫ x, conj (f x)*𝓕⁻ g x := by
  have := VectorFourier.integral_sesq_fourierIntegral_eq_neg_flip (innerSL ℂ (E:=ℂ)) (L:=innerₗ Space) Real.continuous_fourierChar continuous_inner f.ni.int h
  --> this : ∫ (ξ : Space), ((innerSL ℂ) (VectorFourier.fourierIntegral 𝐞 volume (innerₗ Space) (⇑f) ξ)) (g ξ) ∂volume = ∫ (x : Space), ((innerSL ℂ) (f x)) (VectorFourier.fourierIntegral 𝐞 volume (-(innerₗ Space).flip) g x) ∂volume
  simp only [innerSL_apply_apply,RCLike.inner_apply',flip_innerₗ] at this; /-> this : ∫ (ξ : Space), (starRingEnd ℂ) … * g ξ ∂volume = ∫ (x : Space), (starRingEnd ℂ) (f x) * VectorFourier.fourierIntegral 𝐞 volume (-innerₗ Space) g x ∂volume -/ exact this
lemma ga_int {s} (h : 0<s) (c) : Integrable (ga s c) ∧ ∫ x, ga s c x=√(π/s)^3 := by
  have : ∫ x, ga s c x=√(π/s)^3 := by
    unfold ga; rw [integral_sub_right_eq_self (fun x : Space => Real.exp (-s*‖x‖^2)),GaussianFourier.integral_rexp_neg_mul_sq_norm h,Real.rpow_div_two_eq_sqrt _ (by positivity)]; /-> ⊢ √(π / s) ^ ↑(Module.finrank ℝ Space) = √(π / s) ^ 3 -/ simp
  exact ⟨.of_integral_ne_zero (by rw [this]; positivity),this⟩
lemma ft_ga {s} (h : 0<s) (f g : Ob) : ∫ x, conj (ft f x)*(ft g x*ga (π^2/s) 0 x)=∫ x, conj (f x)*∫ y, g y*((√(s/π)^3*ga s x y:ℝ):ℂ) := by
  have p : 0<π^2/s := by positivity
  have i : Integrable fun x => (ga (π^2/s) 0 x:ℂ) := (ga_int p 0).1.ofReal
  rw [ft_adj _ (ft_i g i)]; congr 1; ext x; congr 1
  --> x : Space
  --> ⊢ 𝓕⁻ (fun x => ft g x * ↑(ga (π ^ 2 / s) 0 x)) x = ∫ (y : Space), g y * ↑(√(s / π) ^ 3 * ga s x y)
  have := VectorFourier.integral_fourierIntegral_smul_eq_flip (L:=innerₗ Space) Real.continuous_fourierChar continuous_inner g.ni.int (ph_i i (2*π) x)
  --> this : ∫ (ξ : Space), VectorFourier.fourierIntegral 𝐞 volume (innerₗ Space) (⇑g) ξ • (Complex.exp (↑(2 * π * inner ℝ ξ x) * Complex.I) * ↑(ga (π ^ 2 / s) 0 ξ)) ∂volume = ∫ (x_1 : Space), g x_1 • VectorFourier.fourierIntegral 𝐞 volume (innerₗ Space).flip (fun v => Complex.exp (↑(2 * π * inner ℝ v x) * Complex.I) * ↑(ga (π ^ 2 / s) 0 v)) x_1 ∂volume
  rw [flip_innerₗ] at this
  --> this : … = ∫ (x_1 : Space), g x_1 • VectorFourier.fourierIntegral 𝐞 volume (innerₗ Space) … x_1 ∂volume
  rw [Real.fourierInv_eq']
  --> ⊢ ∫ (v : Space), Complex.exp (↑(2 * π * inner ℝ v x) * Complex.I) • (ft g v * ↑(ga (π ^ 2 / s) 0 v)) = …
  refine Eq.trans ?_ (this.trans ?_) <;> congr 1 <;> ext y
  --> y : Space
  --> ⊢ Complex.exp (↑(2 * π * inner ℝ y x) * Complex.I) • (ft g y * ↑(ga (π ^ 2 / s) 0 y)) = VectorFourier.fourierIntegral 𝐞 volume (innerₗ Space) (⇑g) y • (Complex.exp (↑(2 * π * inner ℝ y x) * Complex.I) * ↑(ga (π ^ 2 / s) 0 y))
  · exact mul_left_comm _ (ft g y) _
  --> y : Space
  --> ⊢ g y • VectorFourier.fourierIntegral 𝐞 volume (innerₗ Space) (fun v => … * ↑(ga (π ^ 2 / s) 0 v)) y = g y * ↑(√(s / π) ^ 3 * ga s x y)
  change g y*𝓕 (_ : Space → ℂ) y=_; congr 1
  --> ⊢ 𝓕 … y = ↑(√(s / π) ^ 3 * ga s x y)
  convert fourier_gaussian_innerProductSpace' (b:=(π^2/s:ℝ)) p x y using 1
  --> ⊢ … = 𝓕 (fun v => Complex.exp (-↑(π ^ 2 / s) * ↑‖v‖ ^ 2 + 2 * ↑π * Complex.I * ↑(inner ℝ x v))) y
  · refine congrArg (fun f : Space → ℂ => 𝓕 f y) (funext fun v => ?_); simp [ga,← Complex.exp_add,real_inner_comm x]; /-> v : Space  ⊢ Complex.exp (2 * ↑π * ↑(inner ℝ x v) * Complex.I + -(↑π ^ 2 / ↑s * ↑‖v‖ ^ 2)) = Complex.exp (-(↑π ^ 2 / ↑s * ↑‖v‖ ^ 2) + 2 * ↑π * Complex.I * ↑(inner ℝ x v)) -/ ring_nf
  --> ⊢ ↑(√(s / π) ^ 3 * ga s x y) = (↑π / ↑(π ^ 2 / s)) ^ (↑(Module.finrank ℝ Space) / 2) * Complex.exp (-↑π ^ 2 * ↑‖x - y‖ ^ 2 / ↑(π ^ 2 / s))
  have e : ((π:ℂ)/(π^2/s:ℝ))=(s/π:ℝ) := by push_cast; /-> ⊢ ↑π / (↑π ^ 2 / ↑s) = ↑s / ↑π -/ field_simp
  rw [e,Complex.ofReal_mul]; congr 1
  --> ⊢ ↑(√(s / π) ^ 3) = ↑(s / π) ^ (↑(Module.finrank ℝ Space) / 2)
  · rw [← Real.rpow_natCast,← Real.rpow_div_two_eq_sqrt _ (by positivity),Complex.ofReal_cpow (by positivity)]; /-> ⊢ ↑(s / π) ^ ↑(↑3 / 2) = ↑(s / π) ^ (↑(Module.finrank ℝ Space) / 2) -/ simp
  --> ⊢ ↑(ga s x y) = Complex.exp (-↑π ^ 2 * ↑‖x - y‖ ^ 2 / ↑(π ^ 2 / s))
  simp only [ga,norm_sub_rev y]; push_cast; congr 1; /-> ⊢ -↑s * ↑‖x - y‖ ^ 2 = -↑π ^ 2 * ↑‖x - y‖ ^ 2 / (↑π ^ 2 / ↑s) -/ field_simp
def GB (s : ℝ) (a b c d : ℕ → ℝ) := ∫ x in bx a b, ∫ y in bx c d, √(s/π)^3*ga s x y
lemma ft_ch {s} (h : 0<s) (a b c d) : ∫ x, conj (ft (ch a b) x)*(ft (ch c d) x*ga (π^2/s) 0 x)=GB s a b c d := by
  have e (y) : ch c d y=conj (ch c d y) := by by_cases p : y∈bx c d <;> simp [ch,p]
  rw [ft_ga h,ch_int,GB,← integral_complex_ofReal]; congr 1; ext x
  --> x : Space
  --> ⊢ ∫ (y : Space), (ch c d) y * ↑(√(s / π) ^ 3 * ga s x y) = ↑(∫ (y : Space) in bx c d, √(s / π) ^ 3 * ga s x y)
  rw [← integral_complex_ofReal,← ch_int]; /-> ⊢ … = ∫ (x_1 : Space), (starRingEnd ℂ) ((ch c d) x_1) * ↑(√(s / π) ^ 3 * ga s x x_1) -/ simp only [← e]
lemma ft_form {s} (h : 0<s) (S : Finset ℕ) (a b : ℕ → ℕ → ℝ) (z : ℕ → ℂ) :
    Integrable (fun x => ga (π^2/s) 0 x*‖∑ k∈S, z k*ft (ch (a k) (b k)) x‖^2) ∧
    ∫ x, ga (π^2/s) 0 x*‖∑ k∈S, z k*ft (ch (a k) (b k)) x‖^2=∑ k∈S, ∑ l∈S, GB s (a k) (b k) (a l) (b l)*R (z k) (z l) := by
  have i0 : Integrable fun x => (ga (π^2/s) 0 x:ℂ) := (ga_int (by positivity) 0).1.ofReal
  have i (k l) := (ft_ic (ch (a k) (b k)) (ft_i (ch (a l) (b l)) i0)).const_mul (conj (z k)*z l)
  --> i : ∀ (k l : ℕ), Integrable (fun x => (starRingEnd ℂ) (z k) * z l * ((starRingEnd ℂ) (ft (ch (a k) (b k)) x) * (ft (ch (a l) (b l)) x * ↑(ga (π ^ 2 / s) 0 x)))) volume
  have e (x) : ga (π^2/s) 0 x*‖∑ k∈S, z k*ft (ch (a k) (b k)) x‖^2=∑ k∈S, ∑ l∈S, RCLike.re (conj (z k)*z l*(conj (ft (ch (a k) (b k)) x)*(ft (ch (a l) (b l)) x*ga (π^2/s) 0 x))) := by
    rw [← R_self,R_suml]; simp only [R_sumr,mul_sum]; congr! 2; simp [R_re]; /-> x✝¹ : ℕ;  a✝¹ : x✝¹ ∈ S;  x✝ : ℕ;  a✝ : x✝ ∈ S  ⊢ (long) -/ ring
  simp only [e,← sum_product']
  refine ⟨integrable_finset_sum _ fun k _ => (i _ _).re,?_⟩
  --> ⊢ ∫ (x : Space), ∑ x_1 ∈ S ×ˢ S, RCLike.re ((starRingEnd ℂ) (z x_1.1) * z x_1.2 * ((starRingEnd ℂ) (ft (ch (a x_1.1) (b x_1.1)) x) * (ft (ch (a x_1.2) (b x_1.2)) x * ↑(ga (π ^ 2 / s) 0 x)))) = ∑ x ∈ S ×ˢ S, GB s (a x.1) (b x.1) (a x.2) (b x.2) * R (z x.1) (z x.2)
  rw [integral_finset_sum _ fun (k : ℕ×ℕ) _ => (i k.1 k.2).re]; congr! 1
  --> x✝ : ℕ × ℕ;  a✝ : x✝ ∈ S ×ˢ S
  --> ⊢ ∫ (a_1 : Space), RCLike.re ((starRingEnd ℂ) (z x✝.1) * z x✝.2 * ((starRingEnd ℂ) (ft (ch (a x✝.1) (b x✝.1)) a_1) * (ft (ch (a x✝.2) (b x✝.2)) a_1 * ↑(ga (π ^ 2 / s) 0 a_1)))) = GB s (a x✝.1) (b x✝.1) (a x✝.2) (b x✝.2) * R (z x✝.1) (z x✝.2)
  rw [integral_re (i _ _),integral_const_mul,ft_ch h]; simp [R_re]; /-> ⊢ ((z x✝.1).re * (z x✝.2).re + (z x✝.1).im * (z x✝.2).im) * … = GB s (a x✝.1) (b x✝.1) (a x✝.2) (b x✝.2) * ((z x✝.1).re * (z x✝.2).re + (z x✝.1).im * (z x✝.2).im) -/ ring
lemma ft_l2 {a b : ℕ → ℝ} (h : ∀ d<3, a d<b d) : Integrable (fun x => ‖ft (ch a b) x‖^2) ∧ ∫ x, ‖ft (ch a b) x‖^2 ≤ vol a b := by
  refine fatou (f:=fun t x => ga t 0 x*‖ft (ch a b) x‖^2) (by intros; unfold ga; positivity) (fun t p => ?_) (.of_forall fun x => ⟨by unfold ga; fun_prop,by simp [ga]⟩) (by simp)
  --> t : ℝ;  p : t > 0
  --> ⊢ Integrable (fun x => ga t 0 x * ‖ft (ch a b) x‖ ^ 2) volume ∧ ∫ (x : Space), ga t 0 x * ‖ft (ch a b) x‖ ^ 2 ≤ vol a b
  have q : 0<π^2/t := by positivity
  have := ft_form q {0} (fun _ => a) (fun _ => b) fun _ => 1
  --> this : Integrable (fun x => ga (π ^ 2 / (π ^ 2 / t)) 0 x * ‖∑ k ∈ {0}, 1 * ft (ch a b) x‖ ^ 2) volume ∧ ∫ (x : Space), ga (π ^ 2 / (π ^ 2 / t)) 0 x * ‖∑ k ∈ {0}, 1 * ft (ch a b) x‖ ^ 2 = ∑ k ∈ {0}, ∑ l ∈ {0}, GB (π ^ 2 / t) a b a b * R 1 1
  rw [show π^2/(π^2/t)=t by field_simp] at this
  --> this : Integrable (fun x => ga t 0 x * ‖∑ k ∈ {0}, 1 * ft (ch a b) x‖ ^ 2) volume ∧ ∫ (x : Space), ga t 0 x * ‖∑ k ∈ {0}, 1 * ft (ch a b) x‖ ^ 2 = …
  generalize π^2/t=s at *
  --> s : ℝ;  q : 0 < s;  this : … ∧ … = ∑ k ∈ {0}, ∑ l ∈ {0}, GB s a b a b * R 1 1
  simp [R_re] at this
  --> this : Integrable (fun x => ga t 0 x * ‖ft (ch a b) x‖ ^ 2) volume ∧ ∫ (x : Space), ga t 0 x * ‖ft (ch a b) x‖ ^ 2 = GB s a b a b
  refine ⟨this.1,this.2.trans_le ?_⟩
  --> ⊢ GB s a b a b ≤ vol a b
  have v : ∫ x in bx a b, (1:ℝ)=vol a b := by simpa [vol,(h 0 (by omega)).le,(h 1 (by omega)).le,(h 2 (by omega)).le] using bx_sep a b (fun _ => 1) (fun _ => 1) fun _ => 1
  rw [← v]
  --> ⊢ GB s a b a b ≤ ∫ (x : Space) in bx a b, 1
  refine integral_mono_of_nonneg (.of_forall fun x => by unfold ga; positivity) ((continuousOn_const.integrableOn_compact (bx_cp a b)).mono_set subset_closure) (.of_forall fun x => ?_)
  --> x : Space  ⊢ (fun x => ∫ (y : Space) in bx a b, √(s / π) ^ 3 * ga s x y) x ≤ (fun x => 1) x
  refine (setIntegral_le_integral ((ga_int q x).1.const_mul _) (.of_forall fun x => by unfold ga; positivity)).trans ?_
  --> ⊢ ∫ (x_1 : Space), √(s / π) ^ 3 * ga s x x_1 ≤ (fun x => 1) x
  rw [integral_const_mul,(ga_int q x).2,← mul_pow,← Real.sqrt_mul (by positivity),show s/π*(π/s)=1 by field_simp]; /-> ⊢ √1 ^ 3 ≤ (fun x => 1) x -/ simp
/-- `∫ f ≤ c`, with integrability. -/
def IL {α} [MeasureSpace α] (f : α → ℝ) (c : ℝ) := Integrable f ∧ ∫ x, f x ≤ c
section
variable {α : Type} [MeasureSpace α] {f g : α → ℝ} {c d : ℝ}
lemma IL.add (a : IL f c) (b : IL g d) : IL (fun x => f x+g x) (c+d) := ⟨a.1.add b.1,by rw [integral_add a.1 b.1]; /-> ⊢ (∫ (a : α), f a) + ∫ (a : α), g a ≤ c + d -/ exact add_le_add a.2 b.2⟩
lemma IL.mul (a : IL f c) (b : 0 ≤ d) : IL (fun x => d*f x) (d*c) := ⟨a.1.const_mul _,by rw [integral_const_mul]; gcongr; /-> ⊢ ∫ (a : α), f a ≤ c -/ exact a.2⟩
lemma IL.eq (a : Integrable f ∧ ∫ x, f x=c) (d) : IL (fun x => d*f x) (d*c) := ⟨a.1.const_mul _,by rw [integral_const_mul,a.2]⟩
lemma IL.sum {ι} {s : Finset ι} {f : ι → α → ℝ} {c : ι → ℝ} (a : ∀ i∈s, IL (f i) (c i)) : IL (fun x => ∑ i∈s, f i x) (∑ i∈s, c i) :=
  ⟨integrable_finset_sum _ fun i h => (a i h).1,by rw [integral_finset_sum _ fun i h => (a i h).1]; /-> ⊢ ∑ i ∈ s, ∫ (a : α), f i a ≤ ∑ i ∈ s, c i -/ exact sum_le_sum fun i h => (a i h).2⟩
lemma IL.pos (a : IL f c) (h : ∀ x, 0 ≤ f x) : 0 ≤ c := (integral_nonneg h).trans a.2
end
lemma green (S J : Finset ℕ) (a b : ℕ → ℕ → ℝ) (h : ∀ k∈S, ∀ d<3, a k d<b k d) (z : ℕ → ℂ) (w s : ℕ → ℝ) (hs : ∀ j∈J, 0<s j) {κ ε : ℝ} (k0 : 0<κ) (e0 : 0 ≤ ε)
    (H : ∀ r ≥ 0, 1/(r^2+κ) ≤ ε+∑ j∈J, w j*Real.exp (-(1/4/s j)*r^2)) (f : Sw) :
    2*∑ k∈S, R (z k) (inner ℂ (ch (a k) (b k)) (O f)) ≤ R (O f) (Lap f)+κ*R (O f) (O f)+ε*(S.card*∑ k∈S, ‖z k‖^2*vol (a k) (b k))
      +∑ j∈J, w j*∑ k∈S, ∑ l∈S, GB (s j) (a k) (b k) (a l) (b l)*R (z k) (z l) := by
  have P (f : Sw) : IL (fun x => ‖𝓕 f x‖^2) (R (O f) (O f)) := ⟨(sw_ni _).sq,by rw [R_sq]; /-> ⊢ ∫ (x : Space), (fun x => ‖(𝓕 f) x‖ ^ 2) x ≤ ∫ (x : Space), ‖(O f) x‖ ^ 2 -/ exact f.integral_norm_sq_fourier.le⟩
  have Q (z : ℂ) (g : Ob) : Integrable (fun x => R (z*ft g x) (𝓕 f x)) ∧ ∫ x, R (z*ft g x) (𝓕 f x)=R z (inner ℂ g (O f)) := by
    have i := (ft_ic g (sw_ni (𝓕 f)).int).const_mul (conj z)
    --> i : Integrable (fun x => (starRingEnd ℂ) z * ((starRingEnd ℂ) (ft g x) * (𝓕 f) x)) volume
    simp only [R_C,map_mul,mul_assoc]
    --> ⊢ Integrable (fun x => ((starRingEnd ℂ) z * ((starRingEnd ℂ) (ft g x) * (𝓕 f) x)).re) volume ∧ ∫ (x : Space), ((starRingEnd ℂ) z * ((starRingEnd ℂ) (ft g x) * (𝓕 f) x)).re = ((starRingEnd ℂ) z * inner ℂ g (O f)).re
    refine ⟨i.re,(integral_re i).trans ?_⟩
    --> ⊢ RCLike.re (∫ (x : Space), (starRingEnd ℂ) z * …) = …
    rw [integral_const_mul,ft_adj _ (sw_ni _).int,← SchwartzMap.fourierInv_coe,FourierTransform.fourierInv_fourier_eq]; /-> ⊢ RCLike.re ((starRingEnd ℂ) z * ∫ (x : Space), (starRingEnd ℂ) (g x) * f x) = … -/ rfl
  have D (k x) : ‖𝓕 (dd k f) x‖^2=(2*π)^2*x k^2*‖𝓕 f x‖^2 := by
    change ‖𝓕 (∂_{ee k} f) x‖^2=_
    --> ⊢ ‖(𝓕 (∂_{ee k} f)) x‖ ^ 2 = (2 * π) ^ 2 * x.ofLp k ^ 2 * ‖(𝓕 f) x‖ ^ 2
    rw [SchwartzMap.fourier_lineDerivOp_eq,SchwartzMap.smul_apply,SchwartzMap.smulLeftCLM_apply_apply (by fun_prop)]
    --> ⊢ ‖(2 * ↑π * Complex.I) • inner ℝ x (ee k) • (𝓕 f) x‖ ^ 2 = (2 * π) ^ 2 * x.ofLp k ^ 2 * ‖(𝓕 f) x‖ ^ 2
    simp [mul_pow,ee,EuclideanSpace.inner_single_right]; /-> ⊢ 2 ^ 2 * π ^ 2 * (x.ofLp k ^ 2 * ‖(𝓕 f) x‖ ^ 2) = 2 ^ 2 * π ^ 2 * x.ofLp k ^ 2 * ‖(𝓕 f) x‖ ^ 2 -/ ring
  have := (((((IL.sum (s:=univ) fun k _ => P (dd k f)).add ((P f).mul k0.le)).add
    (((IL.sum fun k p => IL.mul (ft_l2 (h k p)) (sq_nonneg ‖z k‖)).mul (Nat.cast_nonneg S.card)).mul e0)).add
    (IL.sum fun j p => IL.eq (ft_form (hs j p) S a b z) (w j))).add (IL.sum (s:=S) fun k _ => IL.eq (Q (z k) (ch (a k) (b k))) (-2))).pos fun x => by
      --> x : Space
      --> ⊢ 0 ≤ ∑ i, ‖(𝓕 ((dd i) f)) x‖ ^ 2 + κ * ‖(𝓕 f) x‖ ^ 2 + ε * (↑(#S) * ∑ i ∈ S, ‖z i‖ ^ 2 * ‖ft (ch (a i) (b i)) x‖ ^ 2) + ∑ i ∈ J, w i * (ga (π ^ 2 / s i) 0 x * ‖∑ k ∈ S, z k * ft (ch (a k) (b k)) x‖ ^ 2) + ∑ i ∈ S, -2 * R (z i * ft (ch (a i) (b i)) x) ((𝓕 f) x)
      simp only [← mul_sum,← R_suml,D,Fin.sum_univ_three]
      --> ⊢ 0 ≤ (2 * π) ^ 2 * x.ofLp 0 ^ 2 * ‖(𝓕 f) x‖ ^ 2 + (2 * π) ^ 2 * x.ofLp 1 ^ 2 * ‖(𝓕 f) x‖ ^ 2 + (2 * π) ^ 2 * x.ofLp 2 ^ 2 * ‖(𝓕 f) x‖ ^ 2 + κ * ‖(𝓕 f) x‖ ^ 2 + … + … + -2 * R (∑ k ∈ S, z k * ft (ch (a k) (b k)) x) ((𝓕 f) x)
      have c : ‖∑ k∈S, z k*ft (ch (a k) (b k)) x‖^2 ≤ S.card*∑ k∈S, ‖z k‖^2*‖ft (ch (a k) (b k)) x‖^2 := by
        simp only [← mul_pow,← norm_mul]; /-> ⊢ ‖∑ k ∈ S, z k * ft (ch (a k) (b k)) x‖ ^ 2 ≤ ↑(#S) * ∑ x_1 ∈ S, ‖z x_1 * ft (ch (a x_1) (b x_1)) x‖ ^ 2 -/ exact le_trans (by gcongr; exact norm_sum_le _ _) sq_sum_le_card_mul_sum_sq
      generalize ∑ k∈S, z k*ft (ch (a k) (b k)) x=u at *
      --> u : ℂ;  c : ‖u‖ ^ 2 ≤ ↑(#S) * ∑ k ∈ S, ‖z k‖ ^ 2 * ‖ft (ch (a k) (b k)) x‖ ^ 2
      --> ⊢ 0 ≤ … + ∑ i ∈ J, w i * (ga (π ^ 2 / s i) 0 x * ‖u‖ ^ 2) + -2 * R u ((𝓕 f) x)
      have y := R_young u (𝓕 f x) (c:=(2*π*‖x‖)^2+κ) (by positivity)
      --> y : 2 * R u ((𝓕 f) x) ≤ R u u / ((2 * π * ‖x‖) ^ 2 + κ) + ((2 * π * ‖x‖) ^ 2 + κ) * R ((𝓕 f) x) ((𝓕 f) x)
      have p := H (2*π*‖x‖) (by positivity)
      --> p : 1 / ((2 * π * ‖x‖) ^ 2 + κ) ≤ ε + ∑ j ∈ J, w j * rexp (-(1 / 4 / s j) * (2 * π * ‖x‖) ^ 2)
      have e (j) : ga (π^2/s j) 0 x=Real.exp (-(1/4/s j)*(2*π*‖x‖)^2) := by rw [ga,sub_zero]; /-> ⊢ rexp (-(π ^ 2 / s j) * ‖x‖ ^ 2) = rexp (-(1 / 4 / s j) * (2 * π * ‖x‖) ^ 2) -/ ring_nf
      simp only [R_self] at y; simp only [e,← mul_assoc (w _),← sum_mul]
      --> y : 2 * R u ((𝓕 f) x) ≤ ‖u‖ ^ 2 / ((2 * π * ‖x‖) ^ 2 + κ) + ((2 * π * ‖x‖) ^ 2 + κ) * ‖(𝓕 f) x‖ ^ 2
      --> ⊢ 0 ≤ … + (∑ i ∈ J, w i * rexp (-(1 / 4 / s i) * (2 * π * ‖x‖) ^ 2)) * ‖u‖ ^ 2 + -2 * R u ((𝓕 f) x)
      linear_combination y+‖u‖^2*p+ε*c+(2*π)^2*‖𝓕 f x‖^2*nsq x
  --> this : 0 ≤ ∑ i, R (O ((dd i) f)) (O ((dd i) f)) + κ * R (O f) (O f) + ε * (↑(#S) * ∑ i ∈ S, ‖z i‖ ^ 2 * vol (a i) (b i)) + ∑ i ∈ J, w i * ∑ k ∈ S, ∑ l ∈ S, GB (s i) (a k) (b k) (a l) (b l) * R (z k) (z l) + ∑ i ∈ S, -2 * R (z i) (inner ℂ (ch (a i) (b i)) (O f))
  rw [← mul_sum _ _ (-2),← lap_R] at this; /-> this : 0 ≤ R (O f) (Lap f) + κ * R (O f) (O f) + … + … + -2 * ∑ i ∈ S, … -/ linarith
end CC
end
section
section DD
open Filter
abbrev XX := Fin 12 → Space
def dr (i : Fin 12) (k : Fin 3) : XX := Pi.single i (ee k)
def dF {E} [NormedAddCommGroup E] [NormedSpace ℝ E] (i k) (F : XX → E) (x : XX) := fderiv ℝ F x (dr i k)
def Qd {E} [NormedAddCommGroup E] [NormedSpace ℝ E] (a : ℝ) (W : XX → ℝ) (F : XX → E) (x : XX) := a*∑ i, ∑ k, ‖dF i k F x‖^2+W x*‖F x‖^2
def WW (v : Space → ℝ) (u : Space×Space → ℝ) (c : ℝ) (x : XX) := ∑ i, (v (x i)+∑ j∈Iio i, u (x i,x j))+c
lemma WW_bd {v u} (a : Bd v) (b : Bd u) (c) : Bd (WW v u c) := (Bd.sum fun i => (a.comp (by fun_prop)).add (Bd.sum fun j => b.comp (by fun_prop))).add (.const c)
lemma half_sum (u : Fin 12 → Fin 12 → ℝ) (h : ∀ i j, u i j=u j i) : ∑ i, ∑ j∈Iio i, u i j=(∑ i, ∑ j, u i j-∑ i, u i i)/2 := by
  have e (i j) : u i j=(if j < i then u i j else 0)+(if i<j then u j i else 0)+if i=j then u i i else 0 := by grind
  have := sum_congr (s₁:=univ) rfl fun i _ => sum_congr (s₁:=univ) rfl fun j _ => e i j
  --> this : ∑ i, univ.sum (u i) = ∑ i, ∑ j, (((if j < i then u i j else 0) + if i < j then u j i else 0) + if i = j then u i i else 0)
  simp only [sum_add_distrib] at this
  --> this : ∑ i, univ.sum (u i) = ((∑ x, ∑ x_1, if x_1 < x then u x x_1 else 0) + ∑ x, ∑ x_1, if x < x_1 then u x_1 x else 0) + ∑ x, ∑ x_1, if x = x_1 then u x x else 0
  rw [sum_comm (f:=fun i j => if i<j then u j i else 0)] at this
  --> this : ∑ i, univ.sum (u i) = (… + ∑ y, ∑ x, if x < y then u y x else 0) + …
  simp only [← sum_filter,filter_gt_eq_Iio] at this; simp only [sum_filter,sum_ite_eq,Finset.mem_univ,if_true] at this; /-> this : ∑ i, univ.sum (u i) = ∑ x, ∑ x_1 < x, u x x_1 + ∑ x, ∑ x_1 < x, u x x_1 + ∑ x, u x x -/ linarith
def s0 (i : Fin 12) : Bool := i.val<6
def zp (σ : Fin 12 → Bool) (x : XX) : Cf 12 := fun i => (x i,σ i)
def Bal (σ : Fin 12 → Bool) := ∃ p : Equiv.Perm (Fin 12), σ∘p=s0
def cz (σ : Fin 12 → Bool) : V 12 →ₗ[ℂ] Nc XX := pb (zp σ) (by unfold zp; fun_prop) (by simp [w_pi,zp])
@[simp] lemma cz_ap (σ F x) : cz σ F x=F (zp σ x) := rfl
lemma int_bal (e : Cf 12 → ℝ) (i : Integrable e) (s : ∀ (p : Equiv.Perm (Fin 12)) z, e (z∘p)=e z) (b : ∀ σ x, ¬Bal σ → e (zp σ x)=0) :
    ∃ N>(0:ℝ), ∫ z, e z=N*∫ x, e (zp s0 x) := by
  classical
  have m := (volume_measurePreserving_arrowProdEquivProdArrow Space Bool (Fin 12)).symm
  --> m : MeasurePreserving (⇑(MeasurableEquiv.arrowProdEquivProdArrow Space Bool (Fin 12)).symm) volume volume
  have h (σ) : ∫ x, e (zp σ x)={σ | Bal σ}.indicator (fun _ => ∫ x, e (zp s0 x)) σ := by
    by_cases q : Bal σ
    --> q : Bal σ
    · rw [Set.indicator_of_mem (show σ∈{σ | Bal σ} from q)]; obtain ⟨p,q⟩ := q
      --> p : Equiv.Perm (Fin 12);  q : σ ∘ ⇑p = s0  ⊢ ∫ (x : XX), e (zp σ x) = ∫ (x : XX), e (zp s0 x)
      rw [← int_perm p fun x => e (zp s0 x),← q]; congr 1; ext x; /-> x : XX  ⊢ e (zp σ x) = e (zp (σ ∘ ⇑p) (x ∘ ⇑p)) -/ exact (s p _).symm
    --> q : ¬Bal σ
    simp [q,b]
  --> h : ∀ (σ : Fin 12 → Bool), ∫ (x : XX), e (zp σ x) = {σ | Bal σ}.indicator (fun x => ∫ (x : XX), e (zp s0 x)) σ
  refine ⟨volume.real {σ | Bal σ},ENNReal.toReal_pos (fun h => ?_) (measure_ne_top _ _),?_⟩
  --> h : volume {σ | Bal σ} = 0  ⊢ False
  · have := measure_mono_null (s:={s0}) (Set.singleton_subset_iff.2 (show s0∈{σ | Bal σ} from ⟨1,rfl⟩)) h
    --> this : volume {s0} = 0
    rw [volume_pi,Measure.pi_singleton] at this
    --> this : ∏ i, volume {s0 i} = 0
    simp [show (volume : Measure Bool)=.count from rfl] at this
  --> ⊢ ∫ (z : Cf 12), e z = volume.real {σ | Bal σ} * ∫ (x : XX), e (zp s0 x)
  rw [← m.integral_comp']
  --> ⊢ ∫ (x : (Fin 12 → Space) × (Fin 12 → Bool)), e ((MeasurableEquiv.arrowProdEquivProdArrow Space Bool (Fin 12)).symm x) ∂volume = …
  refine (integral_prod_symm _ (m.integrable_comp_of_integrable i)).trans ?_
  --> ⊢ ∫ (y : Fin 12 → Bool) (x : Fin 12 → Space), (e ∘ ⇑…) (x, y) = …
  change ∫ σ, ∫ x, e (zp σ x)=_
  --> ⊢ ∫ (σ : Fin 12 → Bool) (x : XX), e (zp σ x) = volume.real {σ | Bal σ} * ∫ (x : XX), e (zp s0 x)
  rw [funext h,integral_indicator_const _ (Set.to_countable _).measurableSet]; /-> ⊢ volume.real {σ | Bal σ} • ∫ (x : XX), e (zp s0 x) = volume.real {σ | Bal σ} * ∫ (x : XX), e (zp s0 x) -/ rfl
def mv (i : Fin 12) (k : Fin 3) (t : ℝ) (z : Cf 12) : Cf 12 := fun j => ((z j).1+t•dr i k j,(z j).2)
lemma mv_perm (p : Equiv.Perm (Fin 12)) (i k t z) : mv i k t (z∘p)=mv (p i) k t z∘p := by funext j; /-> j : Fin 12  ⊢ mv i k t (z ∘ ⇑p) j = (mv (p i) k t z ∘ ⇑p) j -/ simp [mv,dr,Pi.single_apply]
lemma mv_cons (k t y σ) (x : Cf 11) : mv 0 k t (Fin.cons (y,σ) x)=Fin.cons (y+t•ee k,σ) x := by
  funext j; /-> j : Fin 12  ⊢ mv 0 k t (Fin.cons (y, σ) x) j = Fin.cons (y + t • ee k, σ) x j -/ cases j using Fin.cases <;> simp [mv,dr]
structure St where
  P : V 12
  D : Fin 3 → V 12
  anti : Anti P
  hd : ∀ k z, HasDerivAt (fun t => P (mv 0 k t z)) (D k z) 0
  bal : ∀ σ x, ¬Bal σ → P (zp σ x)=0
  sm : ContDiff ℝ ∞ (cz s0 P)
def St.Di (S : St) (i : Fin 12) (k : Fin 3) : V 12 := sg (Equiv.swap 0 i)•pm (Equiv.swap 0 i) (S.D k)
lemma St.hdi (S : St) (i k z) : HasDerivAt (fun t => S.P (mv i k t z)) (S.Di i k z) 0 := by
  have := (S.hd k (z∘Equiv.swap 0 i)).const_mul (sg (Equiv.swap 0 i))
  --> this : HasDerivAt (fun y => sg (Equiv.swap 0 i) * S.P (mv 0 k y (z ∘ ⇑(Equiv.swap 0 i)))) (sg (Equiv.swap 0 i) * (S.D k) (z ∘ ⇑(Equiv.swap 0 i))) 0
  simp only [mv_perm,S.anti _,Equiv.swap_apply_left,← mul_assoc,← sg_mul,Equiv.swap_mul_self] at this
  --> this : HasDerivAt (fun y => sg 1 * S.P (mv i k y z)) (sg (Equiv.swap 0 i) * (S.D k) (z ∘ ⇑(Equiv.swap 0 i))) 0
  rw [show sg (1 : Equiv.Perm (Fin 12))=1 by simp [sg]] at this; simp only [one_mul] at this; /-> this : HasDerivAt (fun y => S.P (mv i k y z)) (sg (Equiv.swap 0 i) * (S.D k) (z ∘ ⇑(Equiv.swap 0 i))) 0 -/ exact this
lemma dF_hd {E : Type} [NormedAddCommGroup E] [NormedSpace ℝ E] {F : XX → E} (h : ContDiff ℝ ∞ F) (i k x) : HasDerivAt (fun t : ℝ => F (x+t•dr i k)) (dF i k F x) 0 := by
  simpa [dF] using hd_line (h.differentiable (by simp)) x (dr i k) 0
lemma St.df (S : St) (i k x) : dF i k (cz s0 S.P) x=cz s0 (S.Di i k) x := (dF_hd S.sm i k x).unique (S.hdi i k (zp s0 x))
@[simp] lemma sg_norm {n} (p : Equiv.Perm (Fin n)) : ‖sg p‖=1 := by rcases sg_or p with h|h <;> simp [h]
def St.En (S : St) (a : ℝ) {v : Space → ℝ} {u : Space×Space → ℝ} (bv : Bd v) (bu : Bd u) (c : ℝ) :=
  12*(a*∑ k, R (S.D k) (S.D k)+∑ σ, R (sl σ S.P) (bv.l (sl σ S.P)))+66*R (s2 S.P) (bu.l (s2 S.P))+c*R S.P S.P
lemma St.red (S : St) (a) {v u} (bv : Bd v) (bu : Bd u) (us : ∀ x y, u (x,y)=u (y,x)) (c) : ∃ N>(0:ℝ), S.En a bv bu c=N*∫ x, Qd a (WW v u c) (cz s0 S.P) x := by
  have ik (i) := integrable_finset_sum univ fun k _ => (S.Di i k).ni.sq
  --> ik : ∀ (i : Fin 12), Integrable (fun a => ∑ i_1, ‖(S.Di i i_1) a‖ ^ 2) volume
  have iK := (integrable_finset_sum univ fun i _ => ik i).const_mul a
  --> iK : Integrable (fun x => a * ∑ i, ∑ i_1, ‖(S.Di i i_1) x‖ ^ 2) volume
  have b1 (i : Fin 12) := bv.comp (g:=fun z : Cf 12 => (z i).1) (by fun_prop)
  --> b1 : ∀ (i : Fin 12), Bd fun x => v (x i).1
  have b2 (i j : Fin 12) := bu.comp (g:=fun z : Cf 12 => ((z i).1,(z j).1)) (by fun_prop)
  --> b2 : ∀ (i j : Fin 12), Bd fun x => u ((x i).1, (x j).1)
  have iW := ((WW_bd bv bu c).comp (g:=fun (z : Cf 12) i => (z i).1) (by fun_prop)).int S.P.ni.sq
  --> iW : Integrable (fun x => (WW v u c fun i => (x i).1) * ‖S.P x‖ ^ 2) volume
  have np (p : Equiv.Perm (Fin 12)) (z) : ‖S.P (z∘p)‖=‖S.P z‖ := by simp [S.anti p]
  obtain ⟨N,h,e⟩ := int_bal _ (iK.fun_add iW) (fun p z => by
    --> p : Equiv.Perm (Fin 12);  z : Fin 12 → Space × Bool
    --> ⊢ a * ∑ i, ∑ i_1, ‖(S.Di i i_1) (z ∘ ⇑p)‖ ^ 2 + (WW v u c fun i => ((z ∘ ⇑p) i).1) * ‖S.P (z ∘ ⇑p)‖ ^ 2 = a * ∑ i, ∑ i_1, ‖(S.Di i i_1) z‖ ^ 2 + (WW v u c fun i => (z i).1) * ‖S.P z‖ ^ 2
    have d (i k) : ‖S.Di i k (z∘p)‖=‖S.Di (p i) k z‖ := by
      have := S.hdi i k (z∘p); simp only [mv_perm,S.anti p] at this
      --> this : HasDerivAt (fun t => sg p * S.P (mv (p i) k t z)) ((S.Di i k) (z ∘ ⇑p)) 0
      simp [this.unique ((S.hdi (p i) k z).const_mul _)]
    simp only [d,np]; congr 2
    --> ⊢ ∑ x, ∑ x_1, ‖(S.Di (p x) x_1) z‖ ^ 2 = ∑ i, ∑ i_1, ‖(S.Di i i_1) z‖ ^ 2
    · exact Equiv.sum_comp p fun i => ∑ k, ‖S.Di i k z‖^2
    --> ⊢ (WW v u c fun i => ((z ∘ ⇑p) i).1) = WW v u c fun i => (z i).1
    simp only [WW,sum_add_distrib]; rw [half_sum _ fun _ _ => us _ _,half_sum _ fun _ _ => us _ _]
    --> ⊢ ∑ x, v ((z ∘ ⇑p) x).1 + (∑ i, ∑ j, u (((z ∘ ⇑p) i).1, ((z ∘ ⇑p) j).1) - ∑ i, u (((z ∘ ⇑p) i).1, ((z ∘ ⇑p) i).1)) / 2 + c = ∑ x, v (z x).1 + (∑ i, ∑ j, u ((z i).1, (z j).1) - ∑ i, u ((z i).1, (z i).1)) / 2 + c
    symm; rw [← Equiv.sum_comp p]; congr 4
    --> ⊢ ∑ i, ∑ j, u ((z i).1, (z j).1) = ∑ i, ∑ j, u (((z ∘ ⇑p) i).1, ((z ∘ ⇑p) j).1)
    · rw [← Equiv.sum_comp p]; /-> ⊢ ∑ i, ∑ j, u ((z (p i)).1, (z j).1) = ∑ i, ∑ j, u (((z ∘ ⇑p) i).1, ((z ∘ ⇑p) j).1) -/ exact sum_congr rfl fun _ _ => (Equiv.sum_comp p _).symm
    --> ⊢ ∑ i, u ((z i).1, (z i).1) = ∑ i, u (((z ∘ ⇑p) i).1, ((z ∘ ⇑p) i).1)
    exact (Equiv.sum_comp p _).symm) (fun σ x b => by
    --> σ : Fin 12 → Bool;  x : XX;  b : ¬Bal σ
    --> ⊢ a * ∑ i, ∑ i_1, ‖(S.Di i i_1) (zp σ x)‖ ^ 2 + (WW v u c fun i => (zp σ x i).1) * ‖S.P (zp σ x)‖ ^ 2 = 0
    have d (i k) : S.Di i k (zp σ x)=0 := (S.hdi i k _).unique ((hasDerivAt_const _ (0:ℂ)).congr_of_eventuallyEq (.of_forall fun t => S.bal σ (x+t•dr i k) b))
    simp [d,S.bal σ x b])
  --> N : ℝ;  h : N > 0
  --> e : ∫ (z : Cf 12), a * ∑ i, ∑ i_1, ‖(S.Di i i_1) z‖ ^ 2 + (WW v u c fun i => (z i).1) * ‖S.P z‖ ^ 2 = N * ∫ (x : XX), a * ∑ i, ∑ i_1, ‖(S.Di i i_1) (zp s0 x)‖ ^ 2 + (WW v u c fun i => (zp s0 x i).1) * ‖S.P (zp s0 x)‖ ^ 2
  refine ⟨N,h,?_⟩
  --> ⊢ S.En a bv bu c = N * ∫ (x : XX), Qd a (WW v u c) (⇑((cz s0) S.P)) x
  simp only [Qd,S.df]; refine Eq.trans ?_ e
  --> ⊢ S.En a bv bu c = ∫ (z : Cf 12), a * ∑ i, ∑ i_1, ‖(S.Di i i_1) z‖ ^ 2 + (WW v u c fun i => (z i).1) * ‖S.P z‖ ^ 2
  have e0 (i) : ∫ z, ∑ k, ‖S.Di i k z‖^2=∑ k, R (S.D k) (S.D k) := by
    rw [integral_finset_sum _ fun k _ => (S.Di i k).ni.sq]; refine sum_congr rfl fun k _ => ?_
    --> k : Fin 3;  x✝ : k ∈ univ  ⊢ ∫ (a : Cf 12), ‖(S.Di i k) a‖ ^ 2 = R (S.D k) (S.D k)
    rw [R_sq,← int_perm (Equiv.swap 0 i) fun z => ‖S.D k z‖^2]; /-> ⊢ ∫ (a : Cf 12), ‖(S.Di i k) a‖ ^ 2 = ∫ (x : Fin 12 → Space × Bool), ‖(S.D k) (x ∘ ⇑(Equiv.swap 0 i))‖ ^ 2 -/ simp [St.Di]
  have e1 (i) : ∫ z : Cf 12, v (z i).1*‖S.P z‖^2=∑ σ, R (sl σ S.P) (bv.l (sl σ S.P)) := by
    rw [← int_perm (Equiv.swap 0 i)]; simp only [np,Function.comp_apply,Equiv.swap_apply_right]
    --> ⊢ ∫ (x : Fin 12 → Space × Bool), v (x 0).1 * ‖S.P x‖ ^ 2 = ∑ σ, R ((sl σ) S.P) (bv.l ((sl σ) S.P))
    rw [← (b1 0).R_op,sl_R]; /-> ⊢ ∑ σ, R ((sl σ) S.P) ((sl σ) (⋯.op S.P)) = ∑ σ, R ((sl σ) S.P) (bv.l ((sl σ) S.P)) -/ rfl
  have e2 (i j) (h : j∈Iio i) : ∫ z : Cf 12, u ((z i).1,(z j).1)*‖S.P z‖^2=R (s2 S.P) (bu.l (s2 S.P)) := by
    obtain ⟨p,a,b⟩ := MulAction.is_two_pretransitive_iff.1 (Equiv.Perm.isMultiplyPretransitive (Fin 12) 2) (mem_Iio.1 h).ne' (by decide : (0:Fin 12)≠1)
    --> iK : Integrable (fun x => a✝ * ∑ i, ∑ i_1, ‖(S.Di i i_1) x‖ ^ 2) volume
    --> e : ∫ (z : Cf 12), a✝ * ∑ i, ∑ i_1, ‖(S.Di i i_1) z‖ ^ 2 + … = N * ∫ (x : XX), a✝ * … + …
    --> p : Equiv.Perm (Fin 12);  a : p • i = 0;  b : p • j = 1
    rw [Equiv.Perm.smul_def] at a b
    --> a : p i = 0;  b : p j = 1
    rw [← int_perm p]; simp only [np,Function.comp_apply,a,b]
    --> ⊢ ∫ (x : Fin 12 → Space × Bool), u ((x 0).1, (x 1).1) * ‖S.P x‖ ^ 2 = R (s2 S.P) (bu.l (s2 S.P))
    rw [← (b2 0 1).R_op,s2_R]; /-> ⊢ R (s2 S.P) (s2 (⋯.op S.P)) = R (s2 S.P) (bu.l (s2 S.P)) -/ rfl
  have i2 (i) := integrable_finset_sum (Iio i) fun j _ => (b2 i j).int S.P.ni.sq
  --> i2 : ∀ (i : Fin 12), Integrable (fun a => ∑ i_1 < i, u ((a i).1, (a i_1).1) * ‖S.P a‖ ^ 2) volume
  have i3 (i) := ((b1 i).int S.P.ni.sq).fun_add (i2 i)
  --> i3 : ∀ (i : Fin 12), Integrable (fun i_1 => v (i_1 i).1 * ‖S.P i_1‖ ^ 2 + ∑ i_2 < i, u ((i_1 i).1, (i_1 i_2).1) * ‖S.P i_1‖ ^ 2) volume
  rw [integral_add iK iW,integral_const_mul,integral_finset_sum _ fun i _ => ik i]
  --> ⊢ S.En a bv bu c = (a * ∑ i, ∫ (a : Cf 12), ∑ i_1, ‖(S.Di i i_1) a‖ ^ 2) + ∫ (a : Cf 12), (WW v u c fun i => (a i).1) * ‖S.P a‖ ^ 2
  simp only [WW,add_mul,sum_mul]
  --> ⊢ S.En a bv bu c = … + ∫ (a : Cf 12), ∑ x, (v (a x).1 * ‖S.P a‖ ^ 2 + ∑ i < x, u ((a x).1, (a i).1) * ‖S.P a‖ ^ 2) + c * ‖S.P a‖ ^ 2
  rw [integral_add (integrable_finset_sum _ fun i _ => i3 i) (S.P.ni.sq.const_mul _),integral_finset_sum _ fun i _ => i3 i,integral_const_mul,← R_sq]
  --> ⊢ S.En a bv bu c = … + ((∑ i, ∫ (a : Cf 12), v (a i).1 * ‖S.P a‖ ^ 2 + ∑ i_1 < i, u ((a i).1, (a i_1).1) * ‖S.P a‖ ^ 2) + c * R S.P S.P)
  simp only [fun i => integral_add ((b1 i).int S.P.ni.sq) (i2 i),fun i => integral_finset_sum (Iio i) fun j _ => (b2 i j).int S.P.ni.sq,e0,e1,fun i => sum_congr rfl (e2 i)]
  --> ⊢ S.En a bv bu c = a * ∑ x, ∑ k, R (S.D k) (S.D k) + (∑ x, (∑ σ, R ((sl σ) S.P) (bv.l ((sl σ) S.P)) + ∑ x < x, R (s2 S.P) (bu.l (s2 S.P))) + c * R S.P S.P)
  simp only [sum_add_distrib,sum_const,Fin.card_Iio,← sum_smul,show ∑ i : Fin 12, i.val=66 by decide,St.En]; simp; /-> ⊢ 12 * (a * ∑ k, R (S.D k) (S.D k) + (R ((sl true) S.P) (bv.l ((sl true) S.P)) + R ((sl false) S.P) (bv.l ((sl false) S.P)))) + 66 * R (s2 S.P) (bu.l (s2 S.P)) + c * R S.P S.P = a * (12 * ∑ k, R (S.D k) (S.D k)) + (12 * R ((sl true) S.P) (bv.l ((sl true) S.P)) + 12 * R ((sl false) S.P) (bv.l ((sl false) S.P)) + 66 * R (s2 S.P) (bu.l (s2 S.P)) + c * R S.P S.P) -/ ring
lemma cs_ni {F : XX → ℂ} (c : Continuous F) (h : HasCompactSupport F) : Ni F := by
  obtain ⟨C,b⟩ := (h.mul_right (f':=fun x => ((WS.w x:ℝ):ℂ)⁻¹)).exists_bound_of_continuous (c.mul (Continuous.inv₀ (by simp only [w_pi]; fun_prop) fun x => by simpa using (WS.pos x).ne'))
  --> C : ℝ;  b : ∀ (x : XX), ‖(F * fun x => (↑(WS.w x))⁻¹) x‖ ≤ C
  exact ⟨c.measurable,C,fun x => by simpa [abs_of_pos (WS.pos x),mul_inv_le_iff₀ (WS.pos x)] using b x⟩
lemma dF_ct {E : Type} [NormedAddCommGroup E] [NormedSpace ℝ E] {F : XX → E} (h : ContDiff ℝ ∞ F) (i k) : Continuous (dF i k F) := (h.continuous_fderiv (by simp)).clm_apply continuous_const
lemma dF_ni {F : XX → ℂ} (c : ContDiff ℝ ∞ F) (h : HasCompactSupport F) (i k) : Ni (dF i k F) := cs_ni (dF_ct c i k) (h.fderiv_apply ℝ _)
lemma glue {F : (Fin 12 → Bool) → XX → ℂ} (h : ∀ σ, Ni (F σ)) : Ni fun z : Cf 12 => F (fun i => (z i).2) fun i => (z i).1 := by
  choose C b using fun σ => (h σ).2
  --> C : (Fin 12 → Bool) → ℝ;  b : ∀ (σ : Fin 12 → Bool) (x : XX), ‖F σ x‖ ≤ C σ * WS.w x
  obtain ⟨D,d⟩ := Finite.exists_le C
  --> D : ℝ;  d : ∀ (i : Fin 12 → Bool), C i ≤ D
  refine ⟨(measurable_from_prod_countable_left (f:=fun p : XX×(Fin 12 → Bool) => F p.2 p.1) fun σ => (h σ).1).comp (f:=fun z : Cf 12 => (fun i => (z i).1,fun i => (z i).2)) (by fun_prop),D,fun z => (b _ _).trans ?_⟩
  --> z : Cf 12  ⊢ ((C fun i => (z i).2) * WS.w fun i => (z i).1) ≤ D * WS.w z
  exact (mul_le_mul_of_nonneg_right (d _) (WS.pos _).le).trans_eq (by simp [w_pi])
lemma young {ψ : XX → ℝ} (h : Pauli 6 ψ) (p : Equiv.Perm (Fin 12)) (q : s0∘p=s0) (x) : (ψ (x∘p):ℂ)=sg p*ψ x := by
  induction' e : p.support.card using Nat.strong_induction_on with n ih generalizing p x
  --> n : ℕ
  --> ih : ∀ m < n, ∀ (p : Equiv.Perm (Fin 12)), s0 ∘ ⇑p = s0 → ∀ (x : Fin 12 → Space), #p.support = m → ↑(ψ (x ∘ ⇑p)) = sg p * ↑(ψ x)
  --> e : #p.support = n
  by_cases o : p=1; /-> o : p = 1 -/ simp [o,sg]
  --> o : ¬p = 1
  obtain ⟨i,hi⟩ : ∃ i, p i≠i := by contrapose! o; /-> o : ∀ (i : Fin 12), p i = i  ⊢ p = 1 -/ exact Equiv.ext o
  have q' (j) : s0 (p j)=s0 j := congrFun q j
  have := ih _ (e ▸ Equiv.Perm.card_support_swap_mul hi) (Equiv.swap i (p i)*p) (by
    --> ⊢ s0 ∘ ⇑(Equiv.swap i (p i) * p) = s0
    funext j; exact (Equiv.apply_swap_eq_self (q' i).symm _).trans (q' j)) (x∘Equiv.swap i (p i)) rfl
  --> this : ↑(ψ ((x ∘ ⇑(Equiv.swap i (p i))) ∘ ⇑(Equiv.swap i (p i) * p))) = sg (Equiv.swap i (p i) * p) * ↑(ψ (x ∘ ⇑(Equiv.swap i (p i))))
  rw [h _ _ hi.symm (by simpa [s0] using (q' i).symm),sg_mul,sg_swap hi.symm] at this
  --> this : ↑(ψ ((x ∘ ⇑(Equiv.swap i (p i))) ∘ ⇑(Equiv.swap i (p i) * p))) = -1 * sg p * ↑(-ψ x)
  simpa [Function.comp_def] using this
lemma alt_ex (n) : ∃ U : Finset (Equiv.Perm (Fin n)), 1∈U ∧ ∀ F x, alt F x=∑ p∈U, sg p*F (x∘p) := ⟨univ,by simp,by simp [alt]⟩
lemma mkSt {ψ : XX → ℝ} (c : ContDiff ℝ ∞ ψ) (h : HasCompactSupport ψ) (P : Pauli 6 ψ) :
    ∃ S : St, (∃ k>(0:ℝ), ∀ x, cz s0 S.P x=(k*ψ x:ℝ)) ∧ ∀ σ x, ∃ f : Sw, O f=(sl σ S.P).at x := by
  obtain ⟨U,m,hU⟩ := alt_ex 12
  --> U : Finset (Equiv.Perm (Fin 12));  m : 1 ∈ U
  --> hU : ∀ (F : V 12) (x : Cf 12), (alt F) x = ∑ p ∈ U, sg p * F (x ∘ ⇑p)
  let G (σ : Fin 12 → Bool) (x : XX) : ℂ := (if σ=s0 then 1 else 0)*ψ x
  have gc (σ) : ContDiff ℝ ∞ (G σ) := contDiff_const.mul (Complex.ofRealCLM.contDiff.comp c)
  have gh (σ) : HasCompactSupport (G σ) := (h.comp_left Complex.ofReal_zero).mul_left
  obtain ⟨Ψ,an,e⟩ : ∃ Ψ : V 12, Anti Ψ ∧ ∀ σ x, cz σ Ψ x=∑ p∈U, sg p*G (σ∘p) (x∘p) :=
    ⟨alt (glue fun σ => cs_ni (gc σ).continuous (gh σ)).mk,alt_anti _,fun σ x => by rw [cz_ap,hU]; /-> σ : Fin 12 → Bool;  x : XX  ⊢ ∑ p ∈ U, sg p * ⋯.mk (zp σ x ∘ ⇑p) = ∑ p ∈ U, sg p * G (σ ∘ ⇑p) (x ∘ ⇑p) -/ exact sum_congr rfl fun _ _ => rfl⟩
  have sm (σ) : ContDiff ℝ ∞ (cz σ Ψ) := by
    rw [show ⇑(cz σ Ψ)=_ from funext (e σ)]; /-> ⊢ ContDiff ℝ ∞ fun x => ∑ p ∈ U, sg p * G (σ ∘ ⇑p) (x ∘ ⇑p) -/ exact .sum fun p _ => contDiff_const.mul ((gc _).comp (contDiff_pi.2 fun i => contDiff_apply _ _ _))
  obtain ⟨r,_,hr⟩ := h.exists_pos_le_norm
  --> r : ℝ;  left✝ : 0 < r;  hr : ∀ (x : XX), r ≤ ‖x‖ → ψ x = 0
  have z (σ x i) (q : r ≤ ‖x i‖) : cz σ Ψ x=0 := by
    rw [e]; refine sum_eq_zero fun p _ => ?_
    --> p : Equiv.Perm (Fin 12);  x✝ : p ∈ U  ⊢ sg p * G (σ ∘ ⇑p) (x ∘ ⇑p) = 0
    simp [G,hr (x∘p) (q.trans (by simpa using norm_le_pi_norm (x∘p) (p.symm i)))]
  have cs (σ) : HasCompactSupport (cz σ Ψ) := .intro (isCompact_closedBall 0 r) fun x q => by
    --> σ : Fin 12 → Bool;  x : XX;  q : x ∉ Metric.closedBall 0 r  ⊢ ((cz σ) Ψ) x = 0
    simp [pi_norm_le_iff_of_nonneg ‹0<r›.le] at q; obtain ⟨i,q⟩ := q; /-> i : Fin 12;  q : r < ‖x i‖ -/ exact z σ x i q.le
  refine ⟨⟨Ψ,fun k => (glue fun σ => dF_ni (sm σ) (cs σ) 0 k).mk,an,fun k z => dF_hd (sm fun i => (z i).2) 0 k fun i => (z i).1,fun σ x b => ?_,sm _⟩,?_,fun σ x => ?_⟩
  --> σ : Fin 12 → Bool;  x : XX;  b : ¬Bal σ  ⊢ Ψ (zp σ x) = 0
  · rw [← cz_ap,e]; /-> ⊢ ∑ p ∈ U, sg p * G (σ ∘ ⇑p) (x ∘ ⇑p) = 0 -/ exact sum_eq_zero fun p _ => by simp [G,show σ∘p≠s0 from fun h => b ⟨p,h⟩]
  --> ⊢ ∃ k > 0, ∀ (x : XX), ((cz s0) { P := Ψ, D := fun k => ⋯.mk, anti := an, hd := ⋯, bal := ⋯, sm := ⋯ }.P) x = ↑(k * ψ x)
  · dsimp only; simp only [e]
    --> ⊢ ∃ k > 0, ∀ (x : XX), ∑ p ∈ U, sg p * G (s0 ∘ ⇑p) (x ∘ ⇑p) = ↑(k * ψ x)
    refine ⟨∑ p∈U, if s0∘p=s0 then 1 else 0,sum_pos' (fun _ _ => by positivity) ⟨1,m,by simp⟩,fun x => ?_⟩
    --> x : XX  ⊢ ∑ p ∈ U, sg p * G (s0 ∘ ⇑p) (x ∘ ⇑p) = ↑((∑ p ∈ U, if s0 ∘ ⇑p = s0 then 1 else 0) * ψ x)
    rw [sum_mul,Complex.ofReal_sum]; refine sum_congr rfl fun p _ => ?_
    --> p : Equiv.Perm (Fin 12);  x✝ : p ∈ U
    --> ⊢ sg p * G (s0 ∘ ⇑p) (x ∘ ⇑p) = ↑((if s0 ∘ ⇑p = s0 then 1 else 0) * ψ x)
    by_cases q : s0∘p=s0
    --> q : s0 ∘ ⇑p = s0
    · rcases sg_or p with s|s <;> simp [G,q,young P p q,s]
    --> q : ¬s0 ∘ ⇑p = s0
    simp [G,q]
  --> σ : Bool;  x : Cf 11
  --> ⊢ ∃ f, O f = ((sl σ) { P := Ψ, D := fun k => ⋯.mk, anti := an, hd := ⋯, bal := ⋯, sm := ⋯ }.P).at x
  let f (y : Space) := cz (Fin.cons σ fun i => (x i).2) Ψ (Fin.cons y fun i => (x i).1)
  have a : HasCompactSupport f := .intro (isCompact_closedBall 0 r) fun y q => z _ _ 0 (by simp at q; /-> y : Space;  q : r < ‖y‖  ⊢ r ≤ ‖Fin.cons y (fun i => (x i).1) 0‖ -/ exact q.le)
  refine ⟨a.toSchwartzMap ((sm _).comp (contDiff_pi.2 fun i => by cases i using Fin.cases <;> simp <;> fun_prop)),?_⟩
  --> ⊢ O (a.toSchwartzMap ⋯) = ((sl σ) { P := Ψ, D := fun k => ⋯.mk, anti := an, hd := ⋯, bal := ⋯, sm := ⋯ }.P).at x
  ext y; refine congrArg Ψ (funext fun i => ?_); /-> y : Space;  i : Fin 12  ⊢ zp (Fin.cons σ fun i => (x i).2) (Fin.cons y fun i => (x i).1) i = (fun x => Fin.cons (x.1, σ) x.2) (y, x) i -/ cases i using Fin.cases <;> rfl
lemma dF_l {E F : Type} [NormedAddCommGroup E] [NormedSpace ℝ E] [NormedAddCommGroup F] [NormedSpace ℝ F] (L : E →L[ℝ] F) {f : XX → E} (h : ContDiff ℝ ∞ f) (i k x) :
    dF i k (fun x => L (f x)) x=L (dF i k f x) := (dF_hd (L.contDiff.comp h) i k x).unique (L.hasFDerivAt.comp_hasDerivAt _ (dF_hd h i k x))
lemma Qd_mul {ψ : XX → ℝ} (c : ContDiff ℝ ∞ ψ) (a W) (r : ℝ) (x) : Qd a W (fun x => r*ψ x) x=r^2*Qd a W ψ x := by
  have this (i k) : dF i k (fun x => r*ψ x) x=r*dF i k ψ x := dF_l (ContinuousLinearMap.mul ℝ ℝ r) c i k x
  simp [Qd,this,mul_pow,← mul_sum]; /-> ⊢ a * (r ^ 2 * ∑ i, ∑ i_1, dF i i_1 ψ x ^ 2) + W x * (r ^ 2 * ψ x ^ 2) = r ^ 2 * (a * ∑ x_1, ∑ x_2, dF x_1 x_2 ψ x ^ 2 + W x * ψ x ^ 2) -/ ring
lemma dF_C {ψ : XX → ℝ} (c : ContDiff ℝ ∞ ψ) (i k x) : dF i k (fun x => (ψ x:ℂ)) x=(dF i k ψ x:ℝ) := dF_l Complex.ofRealCLM c i k x
lemma cs_sq {ψ : XX → ℝ} (c : Continuous ψ) (h : HasCompactSupport ψ) : Integrable fun x => ψ x^2 :=
  by simpa using (cs_ni (F:=fun x => (ψ x:ℂ)) (by fun_prop) (h.comp_left Complex.ofReal_zero)).sq
lemma ki_int {ψ : XX → ℝ} (c : ContDiff ℝ ∞ ψ) (h : HasCompactSupport ψ) (i) : Integrable fun x => ∑ k, dF i k ψ x^2 :=
  integrable_finset_sum _ fun k _ => cs_sq (dF_ct c i k) (h.fderiv_apply ℝ _)
lemma Qd_int {ψ : XX → ℝ} (c : ContDiff ℝ ∞ ψ) (h : HasCompactSupport ψ) (a) {W} (b : Bd W) : Integrable (Qd a W ψ) := by
  unfold Qd; simp only [Real.norm_eq_abs,sq_abs]
  --> ⊢ Integrable (fun x => a * ∑ x_1, ∑ x_2, dF x_1 x_2 ψ x ^ 2 + W x * ψ x ^ 2) volume
  exact ((integrable_finset_sum _ fun i _ => ki_int c h i).const_mul a).add (b.int (cs_sq c.continuous h))
lemma hardyX {ψ : XX → ℝ} (c : ContDiff ℝ ∞ ψ) (h : HasCompactSupport ψ) (i) (L : XX →L[ℝ] Space) (l : ∀ k, L (dr i k)=ee k) (p : Space) :
    (∀ᵐ x, 0<‖L x-p‖) ∧ Integrable (fun x => 1/‖L x-p‖*ψ x^2) ∧ IL (fun x => 1/‖L x-p‖^2*ψ x^2-4*∑ k, dF i k ψ x^2) 0 := by
  have ae : ∀ᵐ x, 0<‖L x-p‖ := by
    have := Measure.addHaar_affineSubspace volume ((affineSpan ℝ {p}).comap L.toLinearMap.toAffineMap) fun e => by
      --> e : AffineSubspace.comap (↑L).toAffineMap (affineSpan ℝ {p}) = ⊤  ⊢ False
      have q (x) : L x=p := by simpa using e.ge (AffineSubspace.mem_top ℝ XX x)
      simpa [l,ee] using (q (dr i 0)).trans (q 0).symm
    --> this : volume ↑(AffineSubspace.comap (↑L).toAffineMap (affineSpan ℝ {p})) = 0
    exact measure_mono_null (fun x => by simp [sub_eq_zero]) this
  have c' : ContDiff ℝ ∞ fun x => (ψ x:ℂ) := Complex.ofRealCLM.contDiff.comp c
  have h' := h.comp_left Complex.ofReal_zero
  --> h' : HasCompactSupport (Complex.ofReal ∘ ψ)
  have H := fun a (ha : a>0) => hardy (fun x => L x-p) (by fun_prop) (dr i) (by intros; simp [l]; abel) (cs_ni c'.continuous h').mk (fun k => (dF_ni c' h' i k).mk) (dF_hd c' i) ha
  --> H : ∀ a > 0, Integrable (fun x => 1 / (‖L x - p‖ ^ 2 + a) * ‖⋯.mk x‖ ^ 2) volume ∧ ∫ (x : XX), 1 / (‖L x - p‖ ^ 2 + a) * ‖⋯.mk x‖ ^ 2 ≤ 4 * ∑ k, R ⋯.mk ⋯.mk
  simp only [R_sq,Ni.mk_ap,dF_C c,Complex.norm_real,Real.norm_eq_abs,sq_abs] at H
  --> H : ∀ a > 0, Integrable (fun x => 1 / (‖L x - p‖ ^ 2 + a) * ψ x ^ 2) volume ∧ ∫ (x : XX), 1 / (‖L x - p‖ ^ 2 + a) * ψ x ^ 2 ≤ 4 * ∑ x, ∫ (x_1 : XX), dF i x ψ x_1 ^ 2
  obtain ⟨a,b⟩ := fatou (g:=fun x => 1/‖L x-p‖^2*ψ x^2) (by intros; positivity) H (ae.mono fun x q => ⟨by fun_prop (disch:=positivity),by simp⟩) (by intros; /-> x✝ : XX  ⊢ 0 ≤ 1 / ‖L x✝ - p‖ ^ 2 * ψ x✝ ^ 2 -/ positivity)
  --> a : Integrable (fun x => 1 / ‖L x - p‖ ^ 2 * ψ x ^ 2) volume
  --> b : ∫ (x : XX), 1 / ‖L x - p‖ ^ 2 * ψ x ^ 2 ≤ 4 * ∑ x, ∫ (x_1 : XX), dF i x ψ x_1 ^ 2
  have := c.continuous
  --> this : Continuous ψ
  refine ⟨ae,(a.fun_add (cs_sq this h)).mono' (Measurable.aestronglyMeasurable (by fun_prop)) (.of_forall fun x => ?_),a.sub ((ki_int c h i).const_mul 4),?_⟩
  --> x : XX  ⊢ ‖1 / ‖L x - p‖ * ψ x ^ 2‖ ≤ 1 / ‖L x - p‖ ^ 2 * ψ x ^ 2 + ψ x ^ 2
  · rw [Real.norm_of_nonneg (by positivity)]; have q : 0 ≤ ψ x^2*((1/‖L x-p‖-1/2)^2+3/4) := by positivity
    --> ⊢ 1 / ‖L x - p‖ * ψ x ^ 2 ≤ 1 / ‖L x - p‖ ^ 2 * ψ x ^ 2 + ψ x ^ 2
    linear_combination q
  --> ⊢ ∫ (x : XX), (fun x => 1 / ‖L x - p‖ ^ 2 * ψ x ^ 2 - 4 * ∑ k, dF i k ψ x ^ 2) x ≤ 0
  rw [integral_sub a ((ki_int c h i).const_mul 4),integral_const_mul,integral_finset_sum _ fun k _ => cs_sq (dF_ct c i k) (h.fderiv_apply ℝ _)]; /-> ⊢ (∫ (a : XX), 1 / ‖L a - p‖ ^ 2 * ψ a ^ 2) - 4 * ∑ i_1, ∫ (a : XX), dF i i_1 ψ a ^ 2 ≤ 0 -/ linarith
def zc (z : ℝ) : Space := !₂[0,0,z]
def nZ (c : ℕ) : ℝ := if c=0 then 4 else if c=1 then 6 else 1
def nP (c : ℕ) : ℝ := if c=0 then -1.474 else if c=1 then 1.663 else -4.082
def eN : ℝ := 24/3.137+4/2.608+6/5.745
lemma zc_sq (a b) : ‖zc a-zc b‖^2=(a-b)^2 := by simp [nsq,zc]
abbrev Mol := molecule 12 6 nuclei
def vN (f : ℝ → ℝ) (x : Space) := ∑ c∈range 3, -nZ c*f ‖x-zc (nP c)‖
def WR (f g : ℝ → ℝ) (c : ℝ) := WW (vN f) (fun p => g ‖p.1-p.2‖) c
lemma nZ_pos (c) : 0 ≤ nZ c := by unfold nZ; /-> ⊢ 0 ≤ if c = 0 then 4 else if c = 1 then 6 else 1 -/ positivity
lemma nZ_sum : ∑ c∈range 3, nZ c=11 := by norm_num [sum_range_succ,nZ]
lemma en_eq {ψ} (s : Mol.IsState ψ) (b) : Integrable (Qd (1/2) (WR (1/·) (1/·) (eN-b)) ψ) ∧ ∫ x, Qd (1/2) (WR (1/·) (1/·) (eN-b)) ψ x=Mol.energy ψ-b := by
  obtain ⟨c,h,_,n⟩ := s
  --> c : ContDiff ℝ ∞ ψ;  h : HasCompactSupport ψ;  left✝ : Mol.Allowed ψ
  --> n : ∫ (x : Fin 12 → Space), ψ x ^ 2 = 1
  have i0 := cs_sq c.continuous h
  --> i0 : Integrable (fun x => ψ x ^ 2) volume
  have i : Integrable (Qd (1/2) (WR (1/·) (1/·) (eN-b)) ψ) := by
    unfold Qd; simp only [Real.norm_eq_abs,sq_abs,WR,WW,vN,add_mul,sum_mul,mul_assoc]
    --> ⊢ Integrable (fun x => 1 / 2 * ∑ x_1, ∑ x_2, dF x_1 x_2 ψ x ^ 2 + (∑ x_1, (∑ x_2 ∈ range 3, -nZ x_2 * (1 / ‖x x_1 - zc (nP x_2)‖ * ψ x ^ 2) + ∑ i < x_1, 1 / ‖x x_1 - x i‖ * ψ x ^ 2) + (eN - b) * ψ x ^ 2)) volume
    refine ((integrable_finset_sum _ fun i _ => ki_int c h i).const_mul _).fun_add (.fun_add (integrable_finset_sum _ fun i _ => .fun_add (integrable_finset_sum _ fun k _ => .const_mul ?_ _) (integrable_finset_sum _ fun j q => ?_)) (i0.const_mul _))
    --> i : Fin 12;  x✝¹ : i ∈ univ;  k : ℕ;  x✝ : k ∈ range 3
    --> ⊢ Integrable (fun x => 1 / ‖x i - zc (nP k)‖ * ψ x ^ 2) volume
    · exact (hardyX c h i (.proj i) (by simp [dr]) _).2.1
    --> i : Fin 12;  x✝ : i ∈ univ;  j : Fin 12;  q : j ∈ Iio i
    --> ⊢ Integrable (fun x => 1 / ‖x i - x j‖ * ψ x ^ 2) volume
    simpa using (hardyX c h i (.proj i-.proj j) (by simp [dr,(mem_Iio.1 q).ne]) 0).2.1
  refine ⟨i,?_⟩
  --> ⊢ ∫ (x : XX), Qd (1 / 2) (WR (fun x => 1 / x) (fun x => 1 / x) (eN - b)) ψ x = Mol.energy ψ - b
  have := integral_add i (i0.const_mul b)
  --> this : ∫ (a : XX), Qd (1 / 2) (WR (fun x => 1 / x) (fun x => 1 / x) (eN - b)) ψ a + b * ψ a ^ 2 = (∫ (a : XX), Qd (1 / 2) (WR (fun x => 1 / x) (fun x => 1 / x) (eN - b)) ψ a) + ∫ (a : XX), b * ψ a ^ 2
  rw [integral_const_mul,n,mul_one] at this
  --> this : ∫ (a : XX), Qd (1 / 2) (WR (fun x => 1 / x) (fun x => 1 / x) (eN - b)) ψ a + b * ψ a ^ 2 = (∫ (a : XX), Qd (1 / 2) (WR (fun x => 1 / x) (fun x => 1 / x) (eN - b)) ψ a) + b
  rw [eq_sub_iff_add_eq,← this,Particles.energy]; congr 1; ext x
  --> x : XX  ⊢ … + b * ψ x ^ 2 = kinetic Mol.mass ψ x + Mol.potential x * ψ x ^ 2
  have d (a b : ℝ) : ‖(!₂[0,0,a]:Space)-!₂[0,0,b]‖=|a-b| := by rw [← Real.sqrt_sq_eq_abs,← zc_sq]; /-> ⊢ ‖!₂[0, 0, a] - !₂[0, 0, b]‖ = √(‖zc a - zc b‖ ^ 2) -/ simp [zc]
  have r : nuclearRepulsion nuclei=eN := by simp only [nuclearRepulsion,nuclei,List.map,d]; /-> ⊢ [4 * 6 / |-1.474 - 1.663|, 4 * 1 / |-1.474 - -4.082|].sum + ([6 * 1 / |1.663 - -4.082|].sum + ([].sum + 0)) = eN -/ norm_num [eN]
  have w : WR (1/·) (1/·) (eN-b) x=coulomb nuclei x+(eN-b) := by
    unfold WR WW coulomb; congr! 2; simp [vN,sum_range_succ,nZ,nP,zc,nuclei]; /-> x✝ : Fin 12;  a✝ : x✝ ∈ univ  ⊢ -‖x x✝ - !₂[0, 0, -4.082]‖⁻¹ + (-(6 * ‖x x✝ - !₂[0, 0, 1.663]‖⁻¹) + -(4 * ‖x x✝ - !₂[0, 0, -1.474]‖⁻¹)) + ∑ x_1 < x✝, ‖x x✝ - x x_1‖⁻¹ = ∑ x_1 < x✝, ‖x x✝ - x x_1‖⁻¹ - (4 / ‖x x✝ - !₂[0, 0, -1.474]‖ + (6 / ‖x x✝ - !₂[0, 0, 1.663]‖ + ‖x x✝ - !₂[0, 0, -4.082]‖⁻¹)) -/ ring
  simp only [Qd,w,Mol,molecule,r,kinetic,Real.norm_eq_abs,sq_abs,← sum_div,dF,dr,ee]; /-> ⊢ 1 / 2 * ∑ x_1, ∑ k, (fderiv ℝ ψ x) (Pi.single x_1 (EuclideanSpace.single k 1)) ^ 2 + (coulomb nuclei x + (eN - b)) * ψ x ^ 2 + b * ψ x ^ 2 = (∑ i, ∑ i_1, (fderiv ℝ ψ x) (Pi.single i (EuclideanSpace.single i_1 1)) ^ 2) / (2 * 1) + (coulomb nuclei x + eN) * ψ x ^ 2 -/ ring
lemma compare' {ψ : XX → ℝ} (c : ContDiff ℝ ∞ ψ) (h : HasCompactSupport ψ) {f g f' g' : ℝ → ℝ} {a a' ε b : ℝ} (e0 : 0 ≤ ε) (ha : a+88*ε ≤ a')
    (hf : ∀ r>0, f' r ≤ f r+ε/r^2) (hg : ∀ r>0, g r ≤ g' r+ε/r^2) (i1 : Integrable (Qd a (WR f g b) ψ)) (i2 : Integrable (Qd a' (WR f' g' b) ψ)) :
    ∫ x, Qd a (WR f g b) ψ x ≤ ∫ x, Qd a' (WR f' g' b) ψ x := by
  have A (i k) := hardyX c h i (.proj i) (by simp [dr]) (zc (nP k))
  --> A : ∀ (i : Fin 12) (k : ℕ), (∀ᵐ (x : XX), 0 < ‖(ContinuousLinearMap.proj i) x - zc (nP k)‖) ∧ Integrable (fun x => 1 / ‖(ContinuousLinearMap.proj i) x - zc (nP k)‖ * ψ x ^ 2) volume ∧ IL (fun x => 1 / ‖(ContinuousLinearMap.proj i) x - zc (nP k)‖ ^ 2 * ψ x ^ 2 - 4 * ∑ k, dF i k ψ x ^ 2) 0
  have B (i j) (q : j∈Iio i) := hardyX c h i (.proj i-.proj j) (by simp [dr,(mem_Iio.1 q).ne]) 0
  --> B : ∀ (i j : Fin 12), j ∈ Iio i → (∀ᵐ (x : XX), 0 < ‖(ContinuousLinearMap.proj i - ContinuousLinearMap.proj j) x - 0‖) ∧ Integrable (fun x => 1 / ‖(ContinuousLinearMap.proj i - ContinuousLinearMap.proj j) x - 0‖ * ψ x ^ 2) volume ∧ IL (fun x => 1 / ‖(ContinuousLinearMap.proj i - ContinuousLinearMap.proj j) x - 0‖ ^ 2 * ψ x ^ 2 - 4 * ∑ k, dF i k ψ x ^ 2) 0
  simp only [ContinuousLinearMap.sub_apply,ContinuousLinearMap.proj_apply,sub_zero] at A B
  --> A : ∀ (i : Fin 12) (k : ℕ), (∀ᵐ (x : XX), 0 < ‖x i - zc (nP k)‖) ∧ Integrable (fun x => 1 / ‖x i - zc (nP k)‖ * ψ x ^ 2) volume ∧ IL (fun x => 1 / ‖x i - zc (nP k)‖ ^ 2 * ψ x ^ 2 - 4 * ∑ k, dF i k ψ x ^ 2) 0
  --> B : ∀ (i j : Fin 12), j ∈ Iio i → (∀ᵐ (x : XX), 0 < ‖x i - x j‖) ∧ Integrable (fun x => 1 / ‖x i - x j‖ * ψ x ^ 2) volume ∧ IL (fun x => 1 / ‖x i - x j‖ ^ 2 * ψ x ^ 2 - 4 * ∑ k, dF i k ψ x ^ 2) 0
  have I := IL.add ⟨i2,le_rfl⟩ ((IL.sum (s:=univ) fun i _ => (IL.sum (s:=range 3) fun k _ => (A i k).2.2.mul (nZ_pos k)).add (IL.sum fun j q => (B i j q).2.2)).mul e0)
  --> I : IL (fun x => Qd a' (WR f' g' b) ψ x + ε * ∑ i, (∑ i_1 ∈ range 3, nZ i_1 * (1 / ‖x i - zc (nP i_1)‖ ^ 2 * ψ x ^ 2 - 4 * ∑ k, dF i k ψ x ^ 2) + ∑ i_1 < i, (1 / ‖x i - x i_1‖ ^ 2 * ψ x ^ 2 - 4 * ∑ k, dF i k ψ x ^ 2))) ((∫ (x : XX), Qd a' (WR f' g' b) ψ x) + ε * ∑ i, (∑ i ∈ range 3, nZ i * 0 + ∑ i < i, 0))
  refine (integral_mono_ae i1 I.1 ?_).trans (I.2.trans (by simp))
  --> ⊢ Qd a (WR f g b) ψ ≤ᵐ[volume] fun x => Qd a' (WR f' g' b) ψ x + ε * ∑ i, (∑ i_1 ∈ range 3, nZ i_1 * (1 / ‖x i - zc (nP i_1)‖ ^ 2 * ψ x ^ 2 - 4 * ∑ k, dF i k ψ x ^ 2) + ∑ i_1 < i, (1 / ‖x i - x i_1‖ ^ 2 * ψ x ^ 2 - 4 * ∑ k, dF i k ψ x ^ 2))
  filter_upwards [ae_all_iff.2 fun i => ae_all_iff.2 fun k => (A i k).1,ae_all_iff.2 fun i => (eventually_all_finset _).2 fun j q => (B i j q).1] with x p q
  --> x : XX;  p : ∀ (i : Fin 12) (i_1 : ℕ), 0 < ‖x i - zc (nP i_1)‖
  --> q : ∀ (i i_1 : Fin 12), i_1 ∈ Iio i → 0 < ‖x i - x i_1‖  ⊢ Qd a (WR f g b) ψ x ≤ …
  simp only [Qd,WR,WW,Real.norm_eq_abs,sq_abs]
  --> ⊢ a * ∑ x_1, ∑ x_2, dF x_1 x_2 ψ x ^ 2 + (∑ x_1, (vN f (x x_1) + ∑ x_2 < x_1, g ‖x x_1 - x x_2‖) + b) * ψ x ^ 2 ≤ a' * ∑ x_1, ∑ x_2, dF x_1 x_2 ψ x ^ 2 + (∑ x_1, (vN f' (x x_1) + ∑ x_2 < x_1, g' ‖x x_1 - x x_2‖) + b) * ψ x ^ 2 + …
  have K (i) : 0 ≤ ∑ k, dF i k ψ x^2 := by positivity
  simp only [add_mul _ b,← add_assoc]; rw [add_right_comm _ (b*_),add_le_add_iff_right,mul_sum,mul_sum,mul_sum,sum_mul,sum_mul]
  --> ⊢ ∑ i, a * ∑ x_1, dF i x_1 ψ x ^ 2 + ∑ i, (vN f (x i) + ∑ x_1 < i, g ‖x i - x x_1‖) * ψ x ^ 2 ≤ ∑ i, a' * ∑ x_1, dF i x_1 ψ x ^ 2 + ∑ i, (vN f' (x i) + ∑ x_1 < i, g' ‖x i - x x_1‖) * ψ x ^ 2 + ∑ i, ε * …
  rw [← sum_add_distrib,← sum_add_distrib,← sum_add_distrib]
  --> ⊢ ∑ x_1, (a * ∑ x_2, dF x_1 x_2 ψ x ^ 2 + (vN f (x x_1) + ∑ x_2 < x_1, g ‖x x_1 - x x_2‖) * ψ x ^ 2) ≤ ∑ x_1, (a' * ∑ x_2, dF x_1 x_2 ψ x ^ 2 + (vN f' (x x_1) + ∑ x_2 < x_1, g' ‖x x_1 - x x_2‖) * ψ x ^ 2 + ε * (∑ i ∈ range 3, nZ i * (1 / ‖x x_1 - zc (nP i)‖ ^ 2 * ψ x ^ 2 - 4 * ∑ k, dF x_1 k ψ x ^ 2) + ∑ i < x_1, (1 / ‖x x_1 - x i‖ ^ 2 * ψ x ^ 2 - 4 * ∑ k, dF x_1 k ψ x ^ 2)))
  refine sum_le_sum fun i _ => ?_
  --> i : Fin 12;  x✝ : i ∈ univ
  --> ⊢ a * ∑ x_1, dF i x_1 ψ x ^ 2 + (vN f (x i) + ∑ x_1 < i, g ‖x i - x x_1‖) * ψ x ^ 2 ≤ a' * ∑ x_1, dF i x_1 ψ x ^ 2 + (vN f' (x i) + ∑ x_1 < i, g' ‖x i - x x_1‖) * ψ x ^ 2 + ε * (∑ i_1 ∈ range 3, nZ i_1 * (1 / ‖x i - zc (nP i_1)‖ ^ 2 * ψ x ^ 2 - 4 * ∑ k, dF i k ψ x ^ 2) + ∑ i_1 < i, (1 / ‖x i - x i_1‖ ^ 2 * ψ x ^ 2 - 4 * ∑ k, dF i k ψ x ^ 2))
  have K := K i; generalize ∑ k, dF i k ψ x^2=T at *
  --> T : ℝ;  K : 0 ≤ T
  --> ⊢ a * T + … ≤ a' * T + … + ε * (∑ i_1 ∈ range 3, nZ i_1 * (… - 4 * T) + ∑ i_1 < i, (1 / ‖x i - x i_1‖ ^ 2 * ψ x ^ 2 - 4 * T))
  have u := sum_le_sum fun j m => hg _ (q i j m)
  --> u : ∑ i_1 < i, g ‖x i - x i_1‖ ≤ ∑ i_1 < i, (g' ‖x i - x i_1‖ + ε / ‖x i - x i_1‖ ^ 2)
  have n : ((Iio i).card:ℝ) ≤ 11 := by simp; /-> ⊢ ↑i ≤ 11 -/ omega
  have v (k) := hf _ (p i k)
  --> v : ∀ (k : ℕ), f' ‖x i - zc (nP k)‖ ≤ f ‖x i - zc (nP k)‖ + ε / ‖x i - zc (nP k)‖ ^ 2
  simp only [sum_add_distrib,div_eq_mul_one_div ε,← mul_sum] at u
  --> u : ∑ i_1 < i, g ‖x i - x i_1‖ ≤ ∑ x_1 < i, g' ‖x i - x x_1‖ + ε * ∑ i_1 < i, 1 / ‖x i - x i_1‖ ^ 2
  simp only [vN,sum_range_succ,sum_range_zero,sum_sub_distrib,← sum_mul,sum_const,nsmul_eq_mul,show nZ 0=4 from rfl,show nZ 1=6 from rfl,show nZ 2=1 from rfl]
  linear_combination ψ x^2*(u+4*v 0+6*v 1+v 2)+T*ha+4*ε*T*n
lemma lower_red {f g : ℝ → ℝ} {a ε b c : ℝ} (e0 : 0 ≤ ε) (ha : a+88*ε ≤ 1/2) (hf : ∀ r>0, 1/r ≤ f r+ε/r^2) (hg : ∀ r>0, g r ≤ 1/r)
    (bw : Bd (WR f g (eN-b))) {v u} (bv : Bd v) (bu : Bd u) (us : ∀ x y, u (x,y)=u (y,x)) (le : ∀ x, WW v u c x ≤ WR f g (eN-b) x)
    (H : ∀ S : St, (∀ σ x, ∃ f : Sw, O f=(sl σ S.P).at x) → 0 ≤ S.En a bv bu c) {ψ} (s : Mol.IsState ψ) : b ≤ Mol.energy ψ := by
  obtain ⟨S,⟨k,k0,e⟩,w⟩ := mkSt s.1 s.2.1 s.2.2.1
  --> S : St;  w : ∀ (σ : Bool) (x : Cf 11), ∃ f, O f = ((sl σ) S.P).at x;  k : ℝ;  k0 : k > 0
  --> e : ∀ (x : XX), ((cz s0) S.P) x = ↑(k * ψ x)
  obtain ⟨N,n0,r⟩ := S.red a bv bu us c
  --> N : ℝ;  n0 : N > 0;  r : S.En a bv bu c = N * ∫ (x : XX), Qd a (WW v u c) (⇑((cz s0) S.P)) x
  have q (x) : Qd a (WW v u c) (cz s0 S.P) x=k^2*Qd a (WW v u c) ψ x := by
    rw [← Qd_mul s.1,show ⇑(cz s0 S.P)=_ from funext e]; /-> ⊢ Qd a (WW v u c) (fun x => ↑(k * ψ x)) x = Qd a (WW v u c) (fun x => k * ψ x) x -/ simp only [Qd,dF_C (contDiff_const.mul s.1),Complex.norm_real]
  have p := H S w
  --> p : 0 ≤ S.En a bv bu c
  simp only [r,q,integral_const_mul] at p
  --> p : 0 ≤ N * (k ^ 2 * ∫ (a_1 : XX), Qd a (WW v u c) ψ a_1)
  have p := nonneg_of_mul_nonneg_right (nonneg_of_mul_nonneg_right p n0) (by positivity)
  --> p : 0 ≤ ∫ (a_1 : XX), Qd a (WW v u c) ψ a_1
  have l := integral_mono (Qd_int s.1 s.2.1 a (WW_bd bv bu c)) (Qd_int s.1 s.2.1 a bw) fun x => by unfold Qd; gcongr; /-> x : XX  ⊢ WW v u c x ≤ WR f g (eN - b) x -/ exact le x
  --> l : ∫ (x : XX), Qd a (WW v u c) ψ x ≤ ∫ (x : XX), Qd a (WR f g (eN - b)) ψ x
  have := compare' s.1 s.2.1 e0 ha hf (fun r p => (hg r p).trans (le_add_of_nonneg_right (by positivity))) (Qd_int s.1 s.2.1 a bw) (en_eq s b).1
  --> this : ∫ (x : XX), Qd a (WR f g (eN - b)) ψ x ≤ ∫ (x : XX), Qd (1 / 2) (WR (HDiv.hDiv 1) (HDiv.hDiv 1) (eN - b)) ψ x
  linarith [(en_eq s b).2]
lemma cutoff (S : St) (L : ℂ →L[ℝ] ℝ) (hL : ∀ z, ‖L z‖ ≤ ‖z‖) (a) {W} (b : Bd W) (H : ∀ ψ : XX → ℝ, ContDiff ℝ ∞ ψ → HasCompactSupport ψ → Pauli 6 ψ → 0 ≤ ∫ x, Qd a W ψ x) :
    Integrable (Qd a W fun x => L (cz s0 S.P x)) ∧ 0 ≤ ∫ x, Qd a W (fun x => L (cz s0 S.P x)) x := by
  let B : ContDiffBump (0:Space) := ⟨1,2,one_pos,one_lt_two⟩
  let χ (x : XX) := ∏ i, B (x i)
  have cc : ContDiff ℝ ∞ χ := contDiff_prod fun i _ => B.contDiff.comp (contDiff_apply _ _ _)
  have ch : HasCompactSupport χ := .intro (isCompact_closedBall 0 2) fun x q => by
    --> x : XX;  q : x ∉ Metric.closedBall 0 2  ⊢ χ x = 0
    simp [pi_norm_le_iff_of_nonneg] at q; obtain ⟨i,q⟩ := q
    --> i : Fin 12;  q : 2 < ‖x i‖
    exact prod_eq_zero (Finset.mem_univ i) (B.zero_of_le_dist (by simpa using q.le))
  have c0 : χ 0=1 := prod_eq_one fun _ _ => B.one_of_mem_closedBall (by simp [B])
  have c1 (x) : ‖χ x‖ ≤ 1 := by rw [norm_prod]; /-> ⊢ ∏ b, ‖↑B (x b)‖ ≤ 1 -/ exact prod_le_one (by simp) fun _ _ => by simp [abs_of_nonneg B.nonneg,B.le_one]
  choose C hC using fun i k => (ch.fderiv_apply ℝ (dr i k)).exists_bound_of_continuous (dF_ct cc i k)
  --> C : Fin 12 → Fin 3 → ℝ;  hC : ∀ (i : Fin 12) (k : Fin 3) (x : XX), ‖(fderiv ℝ χ x) (dr i k)‖ ≤ C i k
  set F := fun x => L (cz s0 S.P x)
  --> ⊢ Integrable (Qd a W F) volume ∧ 0 ≤ ∫ (x : XX), Qd a W F x
  have cF : ContDiff ℝ ∞ F := L.contDiff.comp S.sm
  have ct (t : ℝ) : ContDiff ℝ ∞ fun x => χ (t•x)*F x := (cc.comp (contDiff_const_smul t)).mul cF
  have d (t : ℝ) (i k x) : dF i k (fun x => χ (t•x)*F x) x=t*dF i k χ (t•x)*F x+χ (t•x)*dF i k F x := by
    have := hd_line (cc.differentiable (by simp)) (t•x) (t•dr i k) 0
    --> this : HasDerivAt (fun t_1 => χ (t • x + t_1 • t • dr i k)) ((fderiv ℝ χ (t • x + 0 • t • dr i k)) (t • dr i k)) 0
    simp only [smul_comm _ t,← smul_add] at this
    --> this : HasDerivAt (fun t_1 => χ (t • (x + t_1 • dr i k))) ((fderiv ℝ χ (t • (x + 0 • dr i k))) (t • dr i k)) 0
    rw [(dF_hd (ct t) i k x).unique (this.fun_mul (dF_hd cF i k x))]; /-> ⊢ (fderiv ℝ χ (t • (x + 0 • dr i k))) (t • dr i k) * F (x + 0 • dr i k) + χ (t • (x + 0 • dr i k)) * dF i k F x = … -/ simp [dF]
  obtain ⟨m,D,hD⟩ := b
  --> m : Measurable W;  D : ℝ;  hD : ∀ (x : XX), |W x| ≤ D
  let Q (t : ℝ) := Qd a W fun x => χ (t•x)*F x
  have Q0 : Q 0=Qd a W F := by simp [Q,c0]
  have ms (t) : AEStronglyMeasurable (Q t) := by
    have := dF_ct (ct t); have := cc.continuous; have := cF.continuous
    --> this✝¹ : ∀ (i : Fin 12) (k : Fin 3), Continuous (dF i k fun x => χ (t • x) * F x)
    --> this✝ : Continuous χ;  this : Continuous F
    exact Measurable.aestronglyMeasurable (.add (Continuous.measurable (by fun_prop)) (m.mul (Continuous.measurable (by fun_prop))))
  have n2 (f : Nc XX) : MemLp (fun x => ‖f x‖) 2 := ((memLp_two_iff_integrable_sq_norm f.ni.int.1).2 f.ni.sq).norm
  have I := ((integrable_finset_sum univ fun i _ => integrable_finset_sum univ fun k _ => (((n2 (cz s0 S.P)).const_mul (1*C i k)).add ((n2 (cz s0 (S.Di i k))).const_mul 1)).integrable_sq).const_mul ‖a‖).fun_add (((n2 (cz s0 S.P)).const_mul 1).integrable_sq.const_mul D)
  --> I : Integrable (fun i => ‖a‖ * ∑ i_1, ∑ i_2, ((fun x => 1 * C i_1 i_2 * ‖((cz s0) S.P) x‖) + fun x => 1 * ‖((cz s0) (S.Di i_1 i_2)) x‖) i ^ 2 + D * (1 * ‖((cz s0) S.P) i‖) ^ 2) volume
  have sq {u v : ℝ} (h : ‖u‖ ≤ v) : ‖‖u‖^2‖ ≤ v^2 := by rw [norm_pow,norm_norm]; /-> ⊢ ‖u‖ ^ 2 ≤ v ^ 2 -/ gcongr
  have bd (t : ℝ) (h : ‖t‖ ≤ 1) (x) : ‖Q t x‖ ≤ _ := norm_add_le_of_le (norm_mul_le_of_le (le_refl ‖a‖) (norm_sum_le_of_le univ fun i _ => norm_sum_le_of_le univ fun k _ =>
    sq ((congrArg norm (d t i k x)).trans_le (norm_add_le_of_le (norm_mul_le_of_le (norm_mul_le_of_le h (hC i k _)) (hL _)) (norm_mul_le_of_le (c1 _) (show ‖dF i k F x‖ ≤ ‖cz s0 (S.Di i k) x‖ by rw [dF_l L S.sm,S.df]; /-> ⊢ ‖L (((cz s0) (S.Di i k)) x)‖ ≤ ‖((cz s0) (S.Di i k)) x‖ -/ exact hL _))))))
    (norm_mul_le_of_le (a₁:=W x) (hD x) (sq (norm_mul_le_of_le (c1 (t•x)) (hL (cz s0 S.P x)))))
  --> bd : ∀ (t : ℝ), ‖t‖ ≤ 1 → ∀ (x : XX), ‖Q t x‖ ≤ ‖a‖ * ∑ b, ∑ b_1, (1 * C b b_1 * ‖((cz s0) S.P) x‖ + 1 * ‖((cz s0) (S.Di b b_1)) x‖) ^ 2 + D * (1 * ‖((cz s0) S.P) x‖) ^ 2
  rw [← Q0]; refine ⟨I.mono' (ms 0) (.of_forall (bd 0 (by simp))),?_⟩
  --> ⊢ 0 ≤ ∫ (x : XX), Q 0 x
  have T := continuousAt_of_dominated (x₀:=0) (.of_forall ms) (by filter_upwards [Metric.closedBall_mem_nhds (0:ℝ) one_pos] with t h; exact .of_forall (bd t (by simpa using h))) I (.of_forall fun x => by
    --> x : XX  ⊢ ContinuousAt (fun x_1 => Q x_1 x) 0
    have := dF_ct cc; have := cc.continuous
    --> this✝ : ∀ (i : Fin 12) (k : Fin 3), Continuous (dF i k χ);  this : Continuous χ
    simp only [Q,Qd,d]; /-> ⊢ ContinuousAt (fun x_1 => a * ∑ x_2, ∑ x_3, ‖x_1 * dF x_2 x_3 χ (x_1 • x) * F x + χ (x_1 • x) * dF x_2 x_3 F x‖ ^ 2 + W x * ‖χ (x_1 • x) * F x‖ ^ 2) 0 -/ exact Continuous.continuousAt (by fun_prop))
  --> T : ContinuousAt (fun x => ∫ (a : XX), Q x a ∂volume) 0
  refine ge_of_tendsto (T.tendsto.mono_left (nhdsWithin_le_nhds (s:={0}ᶜ))) (eventually_nhdsWithin_of_forall fun t h => H _ (ct t) (ch.comp_smul h).mul_right fun i j n q x => ?_)
  --> t : ℝ;  h : t ∈ {0}ᶜ;  i j : Fin 12;  n : i ≠ j;  q : ↑i < 6 ↔ ↑j < 6;  x : Fin 12 → Space
  --> ⊢ χ (t • x ∘ ⇑(Equiv.swap i j)) * F (x ∘ ⇑(Equiv.swap i j)) = -(χ (t • x) * F x)
  have e : zp s0 (x∘Equiv.swap i j)=zp s0 x∘Equiv.swap i j := funext fun k => Prod.ext rfl (Equiv.apply_swap_eq_self (v:=s0) (by simp [s0,q]) k).symm
  have e2 : χ (t•(x∘Equiv.swap i j))=χ (t•x) := Equiv.prod_comp (Equiv.swap i j) fun i => B (t•x i)
  simp [F,e,e2,S.anti _,sg_swap n]
lemma upper_red {f g : ℝ → ℝ} {a ε b : ℝ} (e0 : 0 ≤ ε) (ha : 1/2+88*ε ≤ a) (hf : ∀ r>0, f r ≤ 1/r) (hg : ∀ r>0, 1/r ≤ g r+ε/r^2)
    (bv : Bd (vN f)) (bu : Bd fun p : Space×Space => g ‖p.1-p.2‖) (S : St) (H : S.En a bv bu (eN-b)<0) : ∃ ψ, Mol.IsState ψ ∧ Mol.energy ψ<b := by
  contrapose! H
  --> H : ∀ (ψ : (Fin 12 → Space) → ℝ), Mol.IsState ψ → b ≤ Mol.energy ψ  ⊢ 0 ≤ S.En a bv bu (eN - b)
  have bw : Bd (WR f g (eN-b)) := WW_bd bv bu _
  have K (ψ : XX → ℝ) (c : ContDiff ℝ ∞ ψ) (h : HasCompactSupport ψ) (P : Pauli 6 ψ) : 0 ≤ ∫ x, Qd a (WR f g (eN-b)) ψ x := by
    by_cases z : ψ=0; /-> z : ψ = 0 -/ simp [z,Qd,dF]
    --> z : ¬ψ = 0
    obtain ⟨x,z⟩ := Function.ne_iff.1 z
    --> x : XX;  z : ψ x ≠ 0 x
    have p : 0<∫ x, ψ x^2 := integral_pos_of_integrable_nonneg_nonzero (x:=x) (c.continuous.pow 2) (cs_sq c.continuous h) (fun _ => sq_nonneg _) (by simpa using z)
    have s : Mol.IsState fun x => (√(∫ x, ψ x^2))⁻¹*ψ x := ⟨contDiff_const.mul c,h.mul_left,fun i j a b x => by simp [P i j a b],by simp [mul_pow,integral_const_mul,p.le,p.ne']⟩
    have := compare' s.1 s.2.1 e0 ha (fun r p => (hf r p).trans (le_add_of_nonneg_right (by positivity))) hg (en_eq s b).1 (Qd_int s.1 s.2.1 a bw)
    --> this : ∫ (x : XX), Qd (1 / 2) (WR (HDiv.hDiv 1) (HDiv.hDiv 1) (eN - b)) (fun x => (√(∫ (x : XX), ψ x ^ 2))⁻¹ * ψ x) x ≤ ∫ (x : XX), Qd a (WR f g (eN - b)) (fun x => (√(∫ (x : XX), ψ x ^ 2))⁻¹ * ψ x) x
    rw [(en_eq s b).2] at this; simp only [Qd_mul c,integral_const_mul] at this
    --> this : (Mol.energy fun x => (√(∫ (x : XX), ψ x ^ 2))⁻¹ * ψ x) - b ≤ (√(∫ (x : XX), ψ x ^ 2))⁻¹ ^ 2 * ∫ (a_1 : XX), Qd a (WR f g (eN - b)) ψ a_1
    exact nonneg_of_mul_nonneg_right ((sub_nonneg.2 (H _ s)).trans this) (by positivity)
  obtain ⟨N,n0,r⟩ := S.red a bv bu (fun x y => by simp [norm_sub_rev]) (eN-b)
  --> N : ℝ;  n0 : N > 0
  --> r : S.En a bv bu (eN - b) = N * ∫ (x : XX), Qd a (WW (vN f) (fun p => g ‖p.1 - p.2‖) (eN - b)) (⇑((cz s0) S.P)) x
  have A := cutoff S Complex.reCLM Complex.abs_re_le_norm a bw K
  --> A : Integrable (Qd a (WR f g (eN - b)) fun x => Complex.reCLM (((cz s0) S.P) x)) volume ∧ 0 ≤ ∫ (x : XX), Qd a (WR f g (eN - b)) (fun x => Complex.reCLM (((cz s0) S.P) x)) x
  have B := cutoff S Complex.imCLM Complex.abs_im_le_norm a bw K
  --> B : Integrable (Qd a (WR f g (eN - b)) fun x => Complex.imCLM (((cz s0) S.P) x)) volume ∧ 0 ≤ ∫ (x : XX), Qd a (WR f g (eN - b)) (fun x => Complex.imCLM (((cz s0) S.P) x)) x
  rw [r]; refine mul_nonneg n0.le ((add_nonneg A.2 B.2).trans_eq ?_)
  --> ⊢ (∫ (x : XX), Qd a (WR f g (eN - b)) (fun x => Complex.reCLM (((cz s0) S.P) x)) x) + ∫ (x : XX), Qd a (WR f g (eN - b)) (fun x => Complex.imCLM (((cz s0) S.P) x)) x = ∫ (x : XX), Qd a (WW (vN f) (fun p => g ‖p.1 - p.2‖) (eN - b)) (⇑((cz s0) S.P)) x
  rw [← integral_add A.1 B.1]; congr 1; ext x
  --> x : XX
  --> ⊢ Qd a (WR f g (eN - b)) (fun x => Complex.reCLM (((cz s0) S.P) x)) x + Qd a (WR f g (eN - b)) (fun x => Complex.imCLM (((cz s0) S.P) x)) x = Qd a (WW (vN f) (fun p => g ‖p.1 - p.2‖) (eN - b)) (⇑((cz s0) S.P)) x
  simp only [Qd,dF_l _ S.sm]; simp [Complex.sq_norm,Complex.normSq_apply,← pow_two,sum_add_distrib,WR]; ring
end DD
end
section
open Numerics
lemma ite_one_c {p : Prop} [Decidable p] {a : ℕ} (h : (if p then a else 1)=0) : p := by grind
lemma ite_one_eq {p : Prop} [Decidable p] {a : ℕ} (h : (if p then a else 1)=0) : a=0 := by grind
lemma RR_e (k l m i j g h : ℕ) : RR k l m i j g h=RRF k l m i j g h := by
  unfold RR; extract_lets xx kk; refine ite_eq_right_iff.2 fun ⟨hk,hl,hm,hi,hj,hg,hh⟩ => ?_
  --> xx kk : ℕ
  --> x✝ : kk / 1 % 8 = k ∧ kk / 8 % 8 = l ∧ kk / 64 % 16 = m ∧ kk / 1024 % 1024 = i ∧ kk / 1048576 % 1024 = j ∧ kk / 1073741824 % 1024 = g ∧ kk / 1099511627776 % 1024 = h
  --> hk : kk / 1 % 8 = k;  hl : kk / 8 % 8 = l;  hm : kk / 64 % 16 = m;  hi : kk / 1024 % 1024 = i
  --> hj : kk / 1048576 % 1024 = j;  hg : kk / 1073741824 % 1024 = g;  hh : kk / 1099511627776 % 1024 = h
  --> ⊢ RRT xx = RRF k l m i j g h
  unfold RRT; /-> ⊢ (have kk := RRK xx; RRF (kk / 1 % 8) (kk / 8 % 8) (kk / 64 % 16) (kk / 1024 % 1024) (kk / 1048576 % 1024) (kk / 1073741824 % 1024) (kk / 1099511627776 % 1024)) = RRF k l m i j g h -/ simp only [show RRK xx=kk from rfl,hk,hl,hm,hi,hj,hg,hh]
lemma ZZ_e (k l i j g h : ℕ) : ZZ k l i j g h=ZZF k l i j g h := by
  unfold ZZ; extract_lets xx kk; refine ite_eq_right_iff.2 fun ⟨hk,hl,hi,hj,hg,hh⟩ => ?_
  --> xx kk : ℕ
  --> x✝ : kk / 1 % 8 = k ∧ kk / 8 % 8 = l ∧ kk / 64 % 512 = i ∧ kk / 32768 % 8192 = j ∧ kk / 268435456 % 8192 = g ∧ kk / 2199023255552 % 8192 = h
  --> hk : kk / 1 % 8 = k;  hl : kk / 8 % 8 = l;  hi : kk / 64 % 512 = i;  hj : kk / 32768 % 8192 = j
  --> hg : kk / 268435456 % 8192 = g;  hh : kk / 2199023255552 % 8192 = h  ⊢ ZZT xx = ZZF k l i j g h
  unfold ZZT; /-> ⊢ (have kk := ZZK xx; ZZF (kk / 1 % 8) (kk / 8 % 8) (kk / 64 % 512) (kk / 32768 % 8192) (kk / 268435456 % 8192) (kk / 2199023255552 % 8192)) = ZZF k l i j g h -/ simp only [show ZZK xx=kk from rfl,hk,hl,hi,hj,hg,hh]
lemma Zv_e (i g j h : ℕ) : Zv i g j h=ZvF i g j h := by
  unfold Zv; extract_lets xx kk; refine ite_eq_right_iff.2 fun ⟨hi,hg,hj,hh⟩ => ?_
  --> xx kk : ℕ
  --> x✝ : kk / 1 % 512 = i ∧ kk / 512 % 64 = g ∧ kk / 32768 % 1048576 = j ∧ kk / 34359738368 % 1048576 = h
  --> hi : kk / 1 % 512 = i;  hg : kk / 512 % 64 = g;  hj : kk / 32768 % 1048576 = j
  --> hh : kk / 34359738368 % 1048576 = h  ⊢ ZvT xx = ZvF i g j h
  unfold ZvT; /-> ⊢ (have kk := ZvK xx; ZvF (kk / 1 % 512) (kk / 512 % 64) (kk / 32768 % 1048576) (kk / 34359738368 % 1048576)) = ZvF i g j h -/ simp only [show ZvK xx=kk from rfl,hi,hg,hj,hh]
lemma G2_e (k l m a b : ℕ) : G2 k l m a b=G2F k l m a b := by
  unfold G2; extract_lets xx kk; refine ite_eq_right_iff.2 fun ⟨hk,hl,hm,ha,hb⟩ => ?_
  --> xx kk : ℕ
  --> x✝ : kk / 1 % 8 = k ∧ kk / 8 % 8 = l ∧ kk / 64 % 16 = m ∧ kk / 1024 % 1048576 = a ∧ kk / 1073741824 % 1048576 = b
  --> hk : kk / 1 % 8 = k;  hl : kk / 8 % 8 = l;  hm : kk / 64 % 16 = m;  ha : kk / 1024 % 1048576 = a
  --> hb : kk / 1073741824 % 1048576 = b  ⊢ G2T xx = G2F k l m a b
  unfold G2T; /-> ⊢ (have kk := G2K xx; G2F (kk / 1 % 8) (kk / 8 % 8) (kk / 64 % 16) (kk / 1024 % 1048576) (kk / 1073741824 % 1048576)) = G2F k l m a b -/ simp only [show G2K xx=kk from rfl,hk,hl,hm,ha,hb]
lemma GG_e (k l m a b : ℕ) : GG k l m a b=GGF k l m a b := by
  unfold GG; extract_lets xx kk; refine ite_eq_right_iff.2 fun ⟨hk,hl,hm,ha,hb⟩ => ?_
  --> xx kk : ℕ
  --> x✝ : kk / 1 % 8 = k ∧ kk / 8 % 8 = l ∧ kk / 64 % 16 = m ∧ kk / 1024 % 1048576 = a ∧ kk / 1073741824 % 1048576 = b
  --> hk : kk / 1 % 8 = k;  hl : kk / 8 % 8 = l;  hm : kk / 64 % 16 = m;  ha : kk / 1024 % 1048576 = a
  --> hb : kk / 1073741824 % 1048576 = b  ⊢ GGT xx = GGF k l m a b
  unfold GGT; /-> ⊢ (have kk := GGK xx; GGF (kk / 1 % 8) (kk / 8 % 8) (kk / 64 % 16) (kk / 1024 % 1048576) (kk / 1073741824 % 1048576)) = GGF k l m a b -/ simp only [show GGK xx=kk from rfl,hk,hl,hm,ha,hb]
lemma Sd_e (s m i j : ℕ) : Sd s m i j=SdF s m i j := by
  unfold Sd; extract_lets xx kk; refine ite_eq_right_iff.2 fun ⟨hs,hm,hi,hj⟩ => ?_
  --> xx kk : ℕ
  --> x✝ : kk / 1 % 4 = s ∧ kk / 4 % 16 = m ∧ kk / 64 % 1048576 = i ∧ kk / 67108864 % 1048576 = j
  --> hs : kk / 1 % 4 = s;  hm : kk / 4 % 16 = m;  hi : kk / 64 % 1048576 = i
  --> hj : kk / 67108864 % 1048576 = j  ⊢ SdT xx = SdF s m i j
  unfold SdT; /-> ⊢ (have kk := SdK xx; SdF (kk / 1 % 4) (kk / 4 % 16) (kk / 64 % 1048576) (kk / 67108864 % 1048576)) = SdF s m i j -/ simp only [show SdK xx=kk from rfl,hs,hm,hi,hj]
lemma OH_e (k s t m j a : ℕ) : OH k s t m j a=OHF k s t m j a := by
  unfold OH; extract_lets xx kk; refine ite_eq_right_iff.2 fun ⟨hk,hs,ht,hm,hj,ha⟩ => ?_
  --> xx kk : ℕ
  --> x✝ : kk / 1 % 8 = k ∧ kk / 8 % 8 = s ∧ kk / 64 % 8 = t ∧ kk / 512 % 16 = m ∧ kk / 8192 % 1048576 = j ∧ kk / 8589934592 % 1048576 = a
  --> hk : kk / 1 % 8 = k;  hs : kk / 8 % 8 = s;  ht : kk / 64 % 8 = t;  hm : kk / 512 % 16 = m
  --> hj : kk / 8192 % 1048576 = j;  ha : kk / 8589934592 % 1048576 = a  ⊢ OHT xx = OHF k s t m j a
  unfold OHT; /-> ⊢ (have kk := OHK xx; OHF (kk / 1 % 8) (kk / 8 % 8) (kk / 64 % 8) (kk / 512 % 16) (kk / 8192 % 1048576) (kk / 8589934592 % 1048576)) = OHF k s t m j a -/ simp only [show OHK xx=kk from rfl,hk,hs,ht,hm,hj,ha]
lemma OM_e (k s t m i j : ℕ) : OM k s t m i j=OMF k s t m i j := by
  unfold OM; extract_lets xx kk; refine ite_eq_right_iff.2 fun ⟨hk,hs,ht,hm,hi,hj⟩ => ?_
  --> xx kk : ℕ
  --> x✝ : kk / 1 % 8 = k ∧ kk / 8 % 8 = s ∧ kk / 64 % 8 = t ∧ kk / 512 % 16 = m ∧ kk / 8192 % 1048576 = i ∧ kk / 8589934592 % 1048576 = j
  --> hk : kk / 1 % 8 = k;  hs : kk / 8 % 8 = s;  ht : kk / 64 % 8 = t;  hm : kk / 512 % 16 = m
  --> hi : kk / 8192 % 1048576 = i;  hj : kk / 8589934592 % 1048576 = j  ⊢ OMT xx = OMF k s t m i j
  unfold OMT; /-> ⊢ (have kk := OMK xx; OMF (kk / 1 % 8) (kk / 8 % 8) (kk / 64 % 8) (kk / 512 % 16) (kk / 8192 % 1048576) (kk / 8589934592 % 1048576)) = OMF k s t m i j -/ simp only [show OMK xx=kk from rfl,hk,hs,ht,hm,hi,hj]
lemma Pad_e (s m i a : ℕ) : Pad s m i a=PadF s m i a := by
  unfold Pad; extract_lets xx kk; refine ite_eq_right_iff.2 fun ⟨hs,hm,hi,ha⟩ => ?_
  --> xx kk : ℕ
  --> x✝ : kk / 1 % 8 = s ∧ kk / 8 % 16 = m ∧ kk / 128 % 1048576 = i ∧ kk / 134217728 % 1048576 = a
  --> hs : kk / 1 % 8 = s;  hm : kk / 8 % 16 = m;  hi : kk / 128 % 1048576 = i
  --> ha : kk / 134217728 % 1048576 = a  ⊢ PadT xx = PadF s m i a
  unfold PadT; /-> ⊢ (have kk := PadK xx; PadF (kk / 1 % 8) (kk / 8 % 16) (kk / 128 % 1048576) (kk / 134217728 % 1048576)) = PadF s m i a -/ simp only [show PadK xx=kk from rfl,hs,hm,hi,ha]
lemma Tc_e (m i k a : ℕ) : Tc m i k a=TcF m i k a := by
  unfold Tc; extract_lets xx kk; refine ite_eq_right_iff.2 fun ⟨hm,hi,hk,ha⟩ => ?_
  --> xx kk : ℕ
  --> x✝ : kk / 1 % 16 = m ∧ kk / 16 % 8192 = i ∧ kk / 131072 % 8192 = k ∧ kk / 1073741824 % 8192 = a
  --> hm : kk / 1 % 16 = m;  hi : kk / 16 % 8192 = i;  hk : kk / 131072 % 8192 = k
  --> ha : kk / 1073741824 % 8192 = a  ⊢ TcT xx = TcF m i k a
  unfold TcT; /-> ⊢ (have kk := TcK xx; TcF (kk / 1 % 16) (kk / 16 % 8192) (kk / 131072 % 8192) (kk / 1073741824 % 8192)) = TcF m i k a -/ simp only [show TcK xx=kk from rfl,hm,hi,hk,ha]
lemma Vc_e (v m i k a : ℕ) : Vc v m i k a=VcF v m i k a := by
  unfold Vc; extract_lets xx kk; refine ite_eq_right_iff.2 fun ⟨hv,hm,hi,hk,ha⟩ => ?_
  --> xx kk : ℕ
  --> x✝ : kk / 1 % 8 = v ∧ kk / 8 % 16 = m ∧ kk / 128 % 8192 = i ∧ kk / 1048576 % 8192 = k ∧ kk / 8589934592 % 8192 = a
  --> hv : kk / 1 % 8 = v;  hm : kk / 8 % 16 = m;  hi : kk / 128 % 8192 = i;  hk : kk / 1048576 % 8192 = k
  --> ha : kk / 8589934592 % 8192 = a  ⊢ VcT xx = VcF v m i k a
  unfold VcT; /-> ⊢ (have kk := VcK xx; VcF (kk / 1 % 8) (kk / 8 % 16) (kk / 128 % 8192) (kk / 1048576 % 8192) (kk / 8589934592 % 8192)) = VcF v m i k a -/ simp only [show VcK xx=kk from rfl,hv,hm,hi,hk,ha]
lemma GG_r {k l m a b : ℕ} (hr : GGR k l m a=0) (he : b∈range (Nb m)) : GGT (GGI k l m a+b)=GG k l m a b := by
  have u := sum_eq_zero_iff.1 (ite_one_eq ((@GGR.eq_1 k l m a).symm.trans hr)) _ he
  --> u : GGB (GGK (GGI k l m a + b)) k l m a b = 0
  rw [GGB] at u; obtain ⟨hk,hl,hm,ha,hb⟩ := ite_one_c u
  --> u : (if GGK (GGI k l m a + b) / 1 % 8 = k ∧ GGK (GGI k l m a + b) / 8 % 8 = l ∧ GGK (GGI k l m a + b) / 64 % 16 = m ∧ GGK (GGI k l m a + b) / 1024 % 1048576 = a ∧ GGK (GGI k l m a + b) / 1073741824 % 1048576 = b then 0 else 1) = 0
  --> hk : GGK (GGI k l m a + b) / 1 % 8 = k;  hl : GGK (GGI k l m a + b) / 8 % 8 = l
  --> hm : GGK (GGI k l m a + b) / 64 % 16 = m;  ha : GGK (GGI k l m a + b) / 1024 % 1048576 = a
  --> hb : GGK (GGI k l m a + b) / 1073741824 % 1048576 = b
  rw [GG_e,GGT]; /-> ⊢ GGF (GGK (GGI k l m a + b) / 1 % 8) (GGK (GGI k l m a + b) / 8 % 8) (GGK (GGI k l m a + b) / 64 % 16) (GGK (GGI k l m a + b) / 1024 % 1048576) (GGK (GGI k l m a + b) / 1073741824 % 1048576) = GGF k l m a b -/ simp only [hk,hl,hm,ha,hb]
lemma Vc_r {v m i k a : ℕ} (hr : VcR v m i k=0) (he : a∈range (Nb m)) : VcT (VcI v m i k+a)=Vc v m i k a := by
  have u := sum_eq_zero_iff.1 (ite_one_eq ((@VcR.eq_1 v m i k).symm.trans hr)) _ he
  --> u : VcB (VcK (VcI v m i k + a)) v m i k a = 0
  rw [VcB] at u; obtain ⟨hv,hm,hi,hk,ha⟩ := ite_one_c u
  --> u : (if VcK (VcI v m i k + a) / 1 % 8 = v ∧ VcK (VcI v m i k + a) / 8 % 16 = m ∧ VcK (VcI v m i k + a) / 128 % 8192 = i ∧ VcK (VcI v m i k + a) / 1048576 % 8192 = k ∧ VcK (VcI v m i k + a) / 8589934592 % 8192 = a then 0 else 1) = 0
  --> hv : VcK (VcI v m i k + a) / 1 % 8 = v;  hm : VcK (VcI v m i k + a) / 8 % 16 = m
  --> hi : VcK (VcI v m i k + a) / 128 % 8192 = i;  hk : VcK (VcI v m i k + a) / 1048576 % 8192 = k
  --> ha : VcK (VcI v m i k + a) / 8589934592 % 8192 = a
  rw [Vc_e,VcT]; /-> ⊢ VcF (VcK (VcI v m i k + a) / 1 % 8) (VcK (VcI v m i k + a) / 8 % 16) (VcK (VcI v m i k + a) / 128 % 8192) (VcK (VcI v m i k + a) / 1048576 % 8192) (VcK (VcI v m i k + a) / 8589934592 % 8192) = VcF v m i k a -/ simp only [hv,hm,hi,hk,ha]
lemma Dgv_e (k l m a v i : ℕ) : Dgv k l m a v i=∑ e∈range (Nb m), GG k l m a e*Vc v m i l e := by
  rw [Dgv]; /-> ⊢ (if GGR k l m a = 0 ∧ VcR v m i l = 0 then ∑ e ∈ range (Nb m), GGT (GGI k l m a + e) * VcT (VcI v m i l + e) else …) = ∑ e ∈ range (Nb m), GG k l m a e * Vc v m i l e -/ exact ite_eq_right_iff.2 fun h => sum_congr rfl fun e p => by rw [GG_r h.1 p,Vc_r h.2 p]
lemma Gc_e (v m i k a : ℕ) : Gc v m i k a=GcF v m i k a := by
  unfold Gc; extract_lets xx kk; refine ite_eq_right_iff.2 fun ⟨hv,hm,hi,hk,ha⟩ => ?_
  --> xx kk : ℕ
  --> x✝ : kk / 1 % 8 = v ∧ kk / 8 % 16 = m ∧ kk / 128 % 8192 = i ∧ kk / 1048576 % 8192 = k ∧ kk / 8589934592 % 8192 = a
  --> hv : kk / 1 % 8 = v;  hm : kk / 8 % 16 = m;  hi : kk / 128 % 8192 = i;  hk : kk / 1048576 % 8192 = k
  --> ha : kk / 8589934592 % 8192 = a  ⊢ GcT xx = GcF v m i k a
  unfold GcT; /-> ⊢ (have kk := GcK xx; GcF (kk / 1 % 8) (kk / 8 % 16) (kk / 128 % 8192) (kk / 1048576 % 8192) (kk / 8589934592 % 8192)) = GcF v m i k a -/ simp only [show GcK xx=kk from rfl,hv,hm,hi,hk,ha]
lemma FF_e (u v m i j : ℕ) : FF u v m i j=FFF u v m i j := by
  unfold FF; extract_lets xx kk; refine ite_eq_right_iff.2 fun ⟨hu,hv,hm,hi,hj⟩ => ?_
  --> xx kk : ℕ
  --> x✝ : kk / 1 % 8 = u ∧ kk / 8 % 8 = v ∧ kk / 64 % 16 = m ∧ kk / 1024 % 1048576 = i ∧ kk / 1073741824 % 1048576 = j
  --> hu : kk / 1 % 8 = u;  hv : kk / 8 % 8 = v;  hm : kk / 64 % 16 = m;  hi : kk / 1024 % 1048576 = i
  --> hj : kk / 1073741824 % 1048576 = j  ⊢ FFT xx = FFF u v m i j
  unfold FFT; /-> ⊢ (have kk := FFK xx; FFF (kk / 1 % 8) (kk / 8 % 8) (kk / 64 % 16) (kk / 1024 % 1048576) (kk / 1073741824 % 1048576)) = FFF u v m i j -/ simp only [show FFK xx=kk from rfl,hu,hv,hm,hi,hj]
lemma Mx_e (m i j : ℕ) : Mx m i j=MxF m i j := by
  unfold Mx; extract_lets xx kk; refine ite_eq_right_iff.2 fun ⟨hm,hi,hj⟩ => ?_
  --> xx kk : ℕ;  x✝ : kk / 1 % 16 = m ∧ kk / 16 % 1048576 = i ∧ kk / 16777216 % 1048576 = j
  --> hm : kk / 1 % 16 = m;  hi : kk / 16 % 1048576 = i;  hj : kk / 16777216 % 1048576 = j
  --> ⊢ MxT xx = MxF m i j
  unfold MxT; /-> ⊢ (have kk := MxK xx; MxF (kk / 1 % 16) (kk / 16 % 1048576) (kk / 16777216 % 1048576)) = MxF m i j -/ simp only [show MxK xx=kk from rfl,hm,hi,hj]
lemma Sa0_e (s m n o p a b c d : ℕ) : Sa0 s m n o p a b c d=Sa0F s m n o p a b c d := by
  unfold Sa0; extract_lets xx kk; refine ite_eq_right_iff.2 fun ⟨hs,hm,hn,ho,hp,ha,hb,hc,hd⟩ => ?_
  --> xx kk : ℕ
  --> x✝ : kk / 1 % 4 = s ∧ kk / 4 % 16 = m ∧ kk / 64 % 16 = n ∧ kk / 1024 % 16 = o ∧ kk / 16384 % 16 = p ∧ kk / 262144 % 1024 = a ∧ kk / 268435456 % 1024 = b ∧ kk / 274877906944 % 1024 = c ∧ kk / 281474976710656 % 1024 = d
  --> hs : kk / 1 % 4 = s;  hm : kk / 4 % 16 = m;  hn : kk / 64 % 16 = n;  ho : kk / 1024 % 16 = o
  --> hp : kk / 16384 % 16 = p;  ha : kk / 262144 % 1024 = a;  hb : kk / 268435456 % 1024 = b
  --> hc : kk / 274877906944 % 1024 = c;  hd : kk / 281474976710656 % 1024 = d
  --> ⊢ Sa0T xx = Sa0F s m n o p a b c d
  unfold Sa0T; /-> ⊢ (have kk := Sa0K xx; Sa0F (kk / 1 % 4) (kk / 4 % 16) (kk / 64 % 16) (kk / 1024 % 16) (kk / 16384 % 16) (kk / 262144 % 1024) (kk / 268435456 % 1024) (kk / 274877906944 % 1024) (kk / 281474976710656 % 1024)) = Sa0F s m n o p a b c d -/ simp only [show Sa0K xx=kk from rfl,hs,hm,hn,ho,hp,ha,hb,hc,hd]
lemma Sa1_e (s m n o p a b c d : ℕ) : Sa1 s m n o p a b c d=Sa1F s m n o p a b c d := …  -- left out, as it's much like another proof
lemma Sa2_e (s m n o p a b c d : ℕ) : Sa2 s m n o p a b c d=Sa2F s m n o p a b c d := …  -- left out, as it's much like another proof
lemma Sa3_e (s m n o p a b c d : ℕ) : Sa3 s m n o p a b c d=Sa3F s m n o p a b c d := …  -- left out, as it's much like another proof
lemma Sa4_e (s m n o p a b c d : ℕ) : Sa4 s m n o p a b c d=Sa4F s m n o p a b c d := …  -- left out, as it's much like another proof
lemma Gp_e (c m a b : ℕ) : Gp c m a b=GpF c m a b := by
  unfold Gp; extract_lets xx kk; refine ite_eq_right_iff.2 fun ⟨hc,hm,ha,hb⟩ => ?_
  --> xx kk : ℕ
  --> x✝ : kk / 1 % 4 = c ∧ kk / 4 % 16 = m ∧ kk / 64 % 1048576 = a ∧ kk / 67108864 % 1048576 = b
  --> hc : kk / 1 % 4 = c;  hm : kk / 4 % 16 = m;  ha : kk / 64 % 1048576 = a
  --> hb : kk / 67108864 % 1048576 = b  ⊢ GpT xx = GpF c m a b
  unfold GpT; /-> ⊢ (have kk := GpK xx; GpF (kk / 1 % 4) (kk / 4 % 16) (kk / 64 % 1048576) (kk / 67108864 % 1048576)) = GpF c m a b -/ simp only [show GpK xx=kk from rfl,hc,hm,ha,hb]
lemma Gpi_e (c m a b : ℕ) : Gpi c m a b=GpiF c m a b := by
  unfold Gpi; extract_lets xx kk; refine ite_eq_right_iff.2 fun ⟨hc,hm,ha,hb⟩ => ?_
  --> xx kk : ℕ
  --> x✝ : kk / 1 % 4 = c ∧ kk / 4 % 16 = m ∧ kk / 64 % 1048576 = a ∧ kk / 67108864 % 1048576 = b
  --> hc : kk / 1 % 4 = c;  hm : kk / 4 % 16 = m;  ha : kk / 64 % 1048576 = a
  --> hb : kk / 67108864 % 1048576 = b  ⊢ GpiT xx = GpiF c m a b
  unfold GpiT; /-> ⊢ (have kk := GpiK xx; GpiF (kk / 1 % 4) (kk / 4 % 16) (kk / 64 % 1048576) (kk / 67108864 % 1048576)) = GpiF c m a b -/ simp only [show GpiK xx=kk from rfl,hc,hm,ha,hb]
lemma Gy_e (c s n u v : ℕ) : Gy c s n u v=GyF c s n u v := by
  unfold Gy; extract_lets xx kk; refine ite_eq_right_iff.2 fun ⟨hc,hs,hn,hu,hv⟩ => ?_
  --> xx kk : ℕ
  --> x✝ : kk / 1 % 4 = c ∧ kk / 4 % 8 = s ∧ kk / 32 % 16 = n ∧ kk / 512 % 1048576 = u ∧ kk / 536870912 % 1048576 = v
  --> hc : kk / 1 % 4 = c;  hs : kk / 4 % 8 = s;  hn : kk / 32 % 16 = n;  hu : kk / 512 % 1048576 = u
  --> hv : kk / 536870912 % 1048576 = v  ⊢ GyT xx = GyF c s n u v
  unfold GyT; /-> ⊢ (have kk := GyK xx; GyF (kk / 1 % 4) (kk / 4 % 8) (kk / 32 % 16) (kk / 512 % 1048576) (kk / 536870912 % 1048576)) = GyF c s n u v -/ simp only [show GyK xx=kk from rfl,hc,hs,hn,hu,hv]
lemma Go_e (c n i j : ℕ) : Go c n i j=GoF c n i j := by
  unfold Go; extract_lets xx kk; refine ite_eq_right_iff.2 fun ⟨hc,hn,hi,hj⟩ => ?_
  --> xx kk : ℕ
  --> x✝ : kk / 1 % 4 = c ∧ kk / 4 % 16 = n ∧ kk / 64 % 1048576 = i ∧ kk / 67108864 % 1048576 = j
  --> hc : kk / 1 % 4 = c;  hn : kk / 4 % 16 = n;  hi : kk / 64 % 1048576 = i
  --> hj : kk / 67108864 % 1048576 = j  ⊢ GoT xx = GoF c n i j
  unfold GoT; /-> ⊢ (have kk := GoK xx; GoF (kk / 1 % 4) (kk / 4 % 16) (kk / 64 % 1048576) (kk / 67108864 % 1048576)) = GoF c n i j -/ simp only [show GoK xx=kk from rfl,hc,hn,hi,hj]
lemma Gx_e (c n i j : ℕ) : Gx c n i j=GxF c n i j := by
  unfold Gx; extract_lets xx kk; refine ite_eq_right_iff.2 fun ⟨hc,hn,hi,hj⟩ => ?_
  --> xx kk : ℕ
  --> x✝ : kk / 1 % 4 = c ∧ kk / 4 % 16 = n ∧ kk / 64 % 1048576 = i ∧ kk / 67108864 % 1048576 = j
  --> hc : kk / 1 % 4 = c;  hn : kk / 4 % 16 = n;  hi : kk / 64 % 1048576 = i
  --> hj : kk / 67108864 % 1048576 = j  ⊢ GxT xx = GxF c n i j
  unfold GxT; /-> ⊢ (have kk := GxK xx; GxF (kk / 1 % 4) (kk / 4 % 16) (kk / 64 % 1048576) (kk / 67108864 % 1048576)) = GxF c n i j -/ simp only [show GxK xx=kk from rfl,hc,hn,hi,hj]
lemma Zm_e (x b i j : ℕ) : Zm x b i j=ZmF x b i j := …  -- left out, as it's much like another proof
lemma Ym_e (t b i j : ℕ) : Ym t b i j=YmF t b i j := …  -- left out, as it's much like another proof
lemma Xm_e (t b i j : ℕ) : Xm t b i j=XmF t b i j := …  -- left out, as it's much like another proof
lemma Ym_r {t b i j : ℕ} (hr : YmR t b i=0) (he : j∈range (Pn b+2)) : YmT (YmI t b i+j)=Ym t b i j := by
  have u := sum_eq_zero_iff.1 (ite_one_eq ((@YmR.eq_1 t b i).symm.trans hr)) _ he
  --> u : YmB (YmK (YmI t b i + j)) t b i j = 0
  rw [YmB] at u; obtain ⟨ht,hb,hi,hj⟩ := ite_one_c u
  --> u : (if YmK (YmI t b i + j) / 1 % 4 = t ∧ YmK (YmI t b i + j) / 4 % 32 = b ∧ YmK (YmI t b i + j) / 128 % 1048576 = i ∧ YmK (YmI t b i + j) / 134217728 % 1048576 = j then 0 else 1) = 0
  --> ht : YmK (YmI t b i + j) / 1 % 4 = t;  hb : YmK (YmI t b i + j) / 4 % 32 = b
  --> hi : YmK (YmI t b i + j) / 128 % 1048576 = i;  hj : YmK (YmI t b i + j) / 134217728 % 1048576 = j
  rw [Ym_e,YmT]; /-> ⊢ YmF (YmK (YmI t b i + j) / 1 % 4) (YmK (YmI t b i + j) / 4 % 32) (YmK (YmI t b i + j) / 128 % 1048576) (YmK (YmI t b i + j) / 134217728 % 1048576) = YmF t b i j -/ simp only [ht,hb,hi,hj]
lemma Xm_r {t b i j : ℕ} (hr : XmR t b i=0) (he : j∈range (Pn b+2)) : XmT (XmI t b i+j)=Xm t b i j := by
  have u := sum_eq_zero_iff.1 (ite_one_eq ((@XmR.eq_1 t b i).symm.trans hr)) _ he
  --> u : XmB (XmK (XmI t b i + j)) t b i j = 0
  rw [XmB] at u; obtain ⟨ht,hb,hi,hj⟩ := ite_one_c u
  --> u : (if XmK (XmI t b i + j) / 1 % 4 = t ∧ XmK (XmI t b i + j) / 4 % 32 = b ∧ XmK (XmI t b i + j) / 128 % 1048576 = i ∧ XmK (XmI t b i + j) / 134217728 % 1048576 = j then 0 else 1) = 0
  --> ht : XmK (XmI t b i + j) / 1 % 4 = t;  hb : XmK (XmI t b i + j) / 4 % 32 = b
  --> hi : XmK (XmI t b i + j) / 128 % 1048576 = i;  hj : XmK (XmI t b i + j) / 134217728 % 1048576 = j
  rw [Xm_e,XmT]; /-> ⊢ XmF (XmK (XmI t b i + j) / 1 % 4) (XmK (XmI t b i + j) / 4 % 32) (XmK (XmI t b i + j) / 128 % 1048576) (XmK (XmI t b i + j) / 134217728 % 1048576) = XmF t b i j -/ simp only [ht,hb,hi,hj]
lemma Dyx_e (t b j i : ℕ) : Dyx t b j i=∑ e∈range (Pn b+2), Ym t b j e*Xm t b i e := by
  rw [Dyx]; /-> ⊢ (if YmR t b j = 0 ∧ XmR t b i = 0 then ∑ e ∈ range (Pn b + 2), YmT (YmI t b j + e) * XmT (XmI t b i + e) else …) = ∑ e ∈ range (Pn b + 2), Ym t b j e * Xm t b i e -/ exact ite_eq_right_iff.2 fun h => sum_congr rfl fun e p => by rw [Ym_r h.1 p,Xm_r h.2 p]
lemma Yx_e (t b i j : ℕ) : Yx t b i j=YxF t b i j := …  -- left out, as it's much like another proof
lemma Yx_r {t b i j : ℕ} (hr : YxR t b i=0) (he : j∈range (Pn b+2)) : YxT (YxI t b i+j)=Yx t b i j := by
  have u := sum_eq_zero_iff.1 (ite_one_eq ((@YxR.eq_1 t b i).symm.trans hr)) _ he
  --> u : YxB (YxK (YxI t b i + j)) t b i j = 0
  rw [YxB] at u; obtain ⟨ht,hb,hi,hj⟩ := ite_one_c u
  --> u : (if YxK (YxI t b i + j) / 1 % 4 = t ∧ YxK (YxI t b i + j) / 4 % 32 = b ∧ YxK (YxI t b i + j) / 128 % 1048576 = i ∧ YxK (YxI t b i + j) / 134217728 % 1048576 = j then 0 else 1) = 0
  --> ht : YxK (YxI t b i + j) / 1 % 4 = t;  hb : YxK (YxI t b i + j) / 4 % 32 = b
  --> hi : YxK (YxI t b i + j) / 128 % 1048576 = i;  hj : YxK (YxI t b i + j) / 134217728 % 1048576 = j
  rw [Yx_e,YxT]; /-> ⊢ YxF (YxK (YxI t b i + j) / 1 % 4) (YxK (YxI t b i + j) / 4 % 32) (YxK (YxI t b i + j) / 128 % 1048576) (YxK (YxI t b i + j) / 134217728 % 1048576) = YxF t b i j -/ simp only [ht,hb,hi,hj]
lemma Dxx_e (t b i j : ℕ) : Dxx t b i j=∑ e∈range (Pn b+2), Xm t b i e*Yx t b j e := by
  rw [Dxx]; /-> ⊢ (if XmR t b i = 0 ∧ YxR t b j = 0 then ∑ e ∈ range (Pn b + 2), XmT (XmI t b i + e) * YxT (YxI t b j + e) else …) = ∑ e ∈ range (Pn b + 2), Xm t b i e * Yx t b j e -/ exact ite_eq_right_iff.2 fun h => sum_congr rfl fun e p => by rw [Xm_r h.1 p,Yx_r h.2 p]
lemma Xb_e (t b i j : ℕ) : Xb t b i j=XbF t b i j := …  -- left out, as it's much like another proof
def F_par (h : Facts) := h.1
def F_hi (h : Facts) := h.2.1
def F_th (h : Facts) := h.2.2.1
def F_kk (h : Facts) := h.2.2.2.1
def F_kg (h : Facts) := h.2.2.2.2.1
def F_maj0 (h : Facts) := h.2.2.2.2.2.1
def F_maj2 (h : Facts) := h.2.2.2.2.2.2.1
def F_min4 (h : Facts) := h.2.2.2.2.2.2.2.1

-- Left out here: 27 repetitive declarations (F_min3, F_gre, F_pix, …, F_ub).
end
section
section GG
open Numerics
open scoped Real
lemma Ea_pos (i) : 0<Ea i := Real.exp_pos _
lemma Eb_pos (i) : 0<Eb i := Real.exp_pos _
lemma Ks_pos (k j) : 0 ≤ Ks k j := abs_nonneg _
lemma Cb_pos (i) : 0<Cb i := Real.exp_pos _
lemma Os_pos (k g) : 0 ≤ Os k g := by unfold Os Ms Ks Cb; /-> ⊢ 0 ≤ if k < 2 then 0 else if k = 2 then if g < Nlo then |Ksd 0 g| else 2 * |Ksd 4 (g - Nlo)| * rexp (Cbl (g - Nlo)) / (2 * |Ksd 4 (g - Nlo)| + rexp (Cbl (g - Nlo))) else if k = 3 then |Ksd 0 (Nlo + g)| else |Ksd 3 g| -/ positivity
@[simp] lemma Dl_R (i j) : ((Dl i j:ℕ):ℝ)=if i=j then 1 else 0 := by simp [Dl]
@[simp] lemma Dl_C (i j) : ((Dl i j:ℕ):ℂ)=if i=j then 1 else 0 := by simp [Dl]
lemma sw_exp {q : Space → ℝ} (h : q.HasTemperateGrowth) {c} (l : ∀ x, q x ≤ c-‖x‖) : ∃ f : 𝓢(Space,ℝ), ∀ x, f x=Real.exp (q x) := by
  refine ⟨⟨Real.exp∘q,Real.contDiff_exp.comp h.1,fun k n => ?_⟩,fun _ => rfl⟩
  --> k n : ℕ  ⊢ ∃ C, ∀ (x : Space), ‖x‖ ^ k * ‖iteratedFDeriv ℝ n (rexp ∘ q) x‖ ≤ C
  obtain ⟨j,C,C0,b⟩ := h.norm_iteratedFDeriv_le_uniform n
  --> j : ℕ;  C : ℝ;  C0 : 0 ≤ C;  b : ∀ N ≤ n, ∀ (x : Space), ‖iteratedFDeriv ℝ N q x‖ ≤ C * (1 + ‖x‖) ^ j
  refine ⟨n.factorial*(C+1)^n*(k+j*n).factorial*Real.exp (1+c),fun x => ?_⟩
  --> x : Space  ⊢ … ≤ ↑n.factorial * (C + 1) ^ n * ↑(k + j * n).factorial * rexp (1 + c)
  have o : 1 ≤ (1+‖x‖)^j := one_le_pow₀ (by simp)
  have := norm_iteratedFDeriv_comp_le (n:=n) (C:=Real.exp (c-‖x‖)) (D:=(C+1)*(1+‖x‖)^j) Real.contDiff_exp h.1 (mod_cast le_top) x
    (fun i _ => by simpa [norm_iteratedFDeriv_eq_norm_iteratedDeriv,iteratedDeriv_eq_iterate] using l x)
    fun i p r => (b i r x).trans (le_trans (by nlinarith) (le_self_pow₀ (by nlinarith) (by omega)))
  --> this : ‖iteratedFDeriv ℝ n (rexp ∘ q) x‖ ≤ ↑n.factorial * rexp (c - ‖x‖) * ((C + 1) * (1 + ‖x‖) ^ j) ^ n
  have e := Real.pow_div_factorial_le_exp (1+‖x‖) (by positivity) (k+j*n)
  --> e : (1 + ‖x‖) ^ (k + j * n) / ↑(k + j * n).factorial ≤ rexp (1 + ‖x‖)
  rw [div_le_iff₀ (by positivity)] at e
  --> e : (1 + ‖x‖) ^ (k + j * n) ≤ rexp (1 + ‖x‖) * ↑(k + j * n).factorial
  grw [this,show ‖x‖^k ≤ (1+‖x‖)^k by gcongr; /-> ⊢ ‖x‖ ≤ 1 + ‖x‖ -/ simp]
  --> ⊢ (1 + ‖x‖) ^ k * (↑n.factorial * rexp (c - ‖x‖) * ((C + 1) * (1 + ‖x‖) ^ j) ^ n) ≤ …
  rw [show 1+c=1+‖x‖+(c-‖x‖) by ring,Real.exp_add,mul_pow]
  --> ⊢ (1 + ‖x‖) ^ k * (↑n.factorial * rexp (c - ‖x‖) * ((C + 1) ^ n * ((1 + ‖x‖) ^ j) ^ n)) ≤ … * (rexp (1 + ‖x‖) * rexp (c - ‖x‖))
  generalize 1+‖x‖=u at *; have : 0<C+1 := by positivity
  --> u : ℝ;  o : 1 ≤ u ^ j;  e : u ^ (k + j * n) ≤ rexp u * ↑(k + j * n).factorial
  --> ⊢ u ^ k * (↑n.factorial * rexp (c - ‖x‖) * ((C + 1) ^ n * (u ^ j) ^ n)) ≤ … * (rexp u * rexp (c - ‖x‖))
  generalize C+1=D at *
  --> D : ℝ;  this✝ : ‖iteratedFDeriv ℝ n (rexp ∘ q) x‖ ≤ ↑n.factorial * rexp (c - ‖x‖) * (D * u ^ j) ^ n
  --> this : 0 < D
  --> ⊢ u ^ k * (↑n.factorial * rexp (c - ‖x‖) * (D ^ n * (u ^ j) ^ n)) ≤ ↑n.factorial * D ^ n * ↑(k + j * n).factorial * (rexp u * rexp (c - ‖x‖))
  linear_combination n.factorial*D^n*Real.exp (c-‖x‖)*e
def wc (x : Space) : ℂ := x 0+x 1*.I
def rs (x : Space) : ℝ := x 0^2+x 1^2
@[fun_prop] lemma tg_ap (k) : (fun x : Space => x k).HasTemperateGrowth := (EuclideanSpace.proj k : Space →L[ℝ] ℝ).hasTemperateGrowth
def gf (d : ℂ) (m : ℕ) (a b z : ℝ) (x : Space) : ℂ := (x 0+x 1*d)^m*Complex.exp (-(a*(x 0^2+x 1^2)+b*(x 2-z)^2))
lemma gf_sw (d m z) {a b} (p : 0<a) (q : 0<b) : ∃ f : Sw, ⇑f=gf d m a b z := by
  obtain ⟨f,h⟩ := sw_exp (q:=fun x => -(a*(x 0^2+x 1^2)+b*(x 2-z)^2)) (c:=2/a+1/b+|z|) (by fun_prop) fun x => by
    --> x : Space
    --> ⊢ -(a * (x.ofLp 0 ^ 2 + x.ofLp 1 ^ 2) + b * (x.ofLp 2 - z) ^ 2) ≤ 2 / a + 1 / b + |z| - ‖x‖
    have e {a} (p : 0<a) (u : ℝ) : |u| ≤ a*u^2+1/a := by rw [← sq_abs]; field_simp; /-> ⊢ |u| * a ≤ |u| ^ 2 * a ^ 2 + 1 -/ nlinarith [sq_nonneg (a*|u|-1),abs_nonneg u]
    have : ‖x‖ ≤ |x 0|+|x 1|+|x 2| := le_of_sq_le_sq (by rw [nsq]; nlinarith [sq_abs (x 0),sq_abs (x 1),sq_abs (x 2),abs_nonneg (x 0),abs_nonneg (x 1),abs_nonneg (x 2)]) (by positivity)
    linear_combination this+e p (x 0)+e p (x 1)+e q (x 2-z)+abs_sub_abs_le_abs_sub (x 2) z
  --> f : 𝓢(Space, ℝ)
  --> h : ∀ (x : Space), f x = rexp (-(a * (x.ofLp 0 ^ 2 + x.ofLp 1 ^ 2) + b * (x.ofLp 2 - z) ^ 2))
  refine ⟨SchwartzMap.smulLeftCLM ℂ (fun x : Space => (x 0+x 1*d)^m) (f.postcompCLM Complex.ofRealCLM),funext fun x => ?_⟩
  --> x : Space
  --> ⊢ ((SchwartzMap.smulLeftCLM ℂ fun x => (↑(x.ofLp 0) + ↑(x.ofLp 1) * d) ^ m) ((SchwartzMap.postcompCLM Complex.ofRealCLM) f)) x = gf d m a b z x
  rw [SchwartzMap.smulLeftCLM_apply_apply (by fun_prop)]; /-> ⊢ (↑(x.ofLp 0) + ↑(x.ofLp 1) * d) ^ m • ((SchwartzMap.postcompCLM Complex.ofRealCLM) f) x = gf d m a b z x -/ simp [h,gf]
def sI (m : ℕ) : ℂ := if 7 ≤ m then .I else -.I
def gp (m i z : ℕ) : Sw := (gf_sw (sI m) (Am m) (Ez z) (Ea_pos i) (Eb_pos z)).choose
lemma gp_f (m i z) : ⇑(gp m i z)=gf (sI m) (Am m) (Ea i) (Eb z) (Ez z) := (gf_sw _ _ _ (Ea_pos i) (Eb_pos z)).choose_spec
lemma dd2 (f : Sw) (k x) (m : ℕ) (c d p q r : ℂ) (h : ∀ t : ℝ, f (x+t•ee k)=(c+t*d)^m*Complex.exp (p+t*q+t^2*r)) :
    dd k (dd k f) x=(m*(m-1:ℕ)*c^(m-1-1)*d^2+2*(m*c^(m-1))*d*q+c^m*(q^2+2*r))*Complex.exp p := by
  have I (t : ℝ) := (hasDerivAt_id' t).ofReal_comp
  --> I : ∀ (t : ℝ), HasDerivAt (fun y => ↑y) (↑1) t
  have L (t) (m) := (((I t).mul_const d).const_add c).fun_pow m
  --> L : ∀ (t : ℝ) (m : ℕ), HasDerivAt (fun i => (c + ↑i * d) ^ m) (↑m * (c + ↑t * d) ^ (m - 1) * (↑1 * d)) t
  have E (t) := ((((I t).mul_const q).const_add p).fun_add (((I t).fun_pow 2).mul_const r)).cexp
  --> E : ∀ (t : ℝ), HasDerivAt (fun x => Complex.exp (p + ↑x * q + ↑x ^ 2 * r)) (Complex.exp (p + ↑t * q + ↑t ^ 2 * r) * (↑1 * q + ↑2 * ↑t ^ (2 - 1) * ↑1 * r)) t
  have e (t : ℝ) : dd k f (x+t•ee k)=((c+t*d)^(m-1)*(m*d)+(c+t*d)^m*(q+t*(2*r)))*Complex.exp (p+t*q+t^2*r) := by
    have := dd_hd f k x t; simp only [h] at this
    --> this : HasDerivAt (fun t => (c + ↑t * d) ^ m * Complex.exp (p + ↑t * q + ↑t ^ 2 * r)) (((dd k) f) (x + t • ee k)) t
    rw [this.unique ((L t m).fun_mul (E t))]; simp; /-> ⊢ ↑m * (c + ↑t * d) ^ (m - 1) * d * … + (c + ↑t * d) ^ m * (Complex.exp (p + ↑t * q + ↑t ^ 2 * r) * (q + 2 * ↑t * r)) = ((c + ↑t * d) ^ (m - 1) * (↑m * d) + (c + ↑t * d) ^ m * (q + ↑t * (2 * r))) * Complex.exp (p + ↑t * q + ↑t ^ 2 * r) -/ ring
  have := dd_hd (dd k f) k x 0; simp only [e,zero_smul,add_zero] at this
  --> this : HasDerivAt (fun t => ((c + ↑t * d) ^ (m - 1) * (↑m * d) + (c + ↑t * d) ^ m * (q + ↑t * (2 * r))) * Complex.exp (p + ↑t * q + ↑t ^ 2 * r)) (((dd k) ((dd k) f)) x) 0
  rw [this.unique ((((L 0 _).mul_const _).fun_add ((L 0 m).fun_mul (((I 0).mul_const _).const_add q))).fun_mul (E 0))]; simp; /-> ⊢ (↑(m - 1) * c ^ (m - 1 - 1) * d * (↑m * d) + (↑m * c ^ (m - 1) * d * q + c ^ m * (2 * r))) * Complex.exp p + (c ^ (m - 1) * (↑m * d) + c ^ m * q) * (Complex.exp p * q) = … -/ ring
lemma lap_gp (m i z x) : Lap (gp m i z) x=((4*Ea i*(Am m+1)-4*Ea i^2*rs x+2*Eb z-4*Eb z^2*(x 2-Ez z)^2:ℝ):ℂ)*gp m i z x := by
  have d2 : sI m^2= -1 := by unfold sI; /-> ⊢ (if 7 ≤ m then Complex.I else -Complex.I) ^ 2 = -1 -/ split <;> simp
  have F := gp_f m i z
  --> F : ⇑(gp m i z) = gf (sI m) (Am m) (Ea i) (Eb z) (Ez z)
  generalize gp m i z=f,sI m=d,Am m=n,Ea i=a,Eb z=b,Ez z=y at *
  --> f : Sw;  d : ℂ;  n : ℕ;  a b y : ℝ;  d2 : d ^ 2 = -1;  F : ⇑f = gf d n a b y
  --> ⊢ (Lap f) x = ↑(4 * a * (↑n + 1) - 4 * a ^ 2 * rs x + 2 * b - 4 * b ^ 2 * (x.ofLp 2 - y) ^ 2) * f x
  have H (k e q r) := dd2 f k x n (x 0+x 1*d) e (-(a*(x 0^2+x 1^2)+b*(x 2-y)^2)) q r
  have : Lap f x= -(dd 0 (dd 0 f) x+dd 1 (dd 1 f) x+dd 2 (dd 2 f) x) := by simp only [Lap,Fin.sum_univ_three]; /-> ⊢ ((-(O ∘ₗ ↑(dd 0) ∘ₗ ↑(dd 0) + O ∘ₗ ↑(dd 1) ∘ₗ ↑(dd 1) + O ∘ₗ ↑(dd 2) ∘ₗ ↑(dd 2))) f) x = … -/ rfl
  rw [this,H 0 1 (-2*a*x 0) (-a),H 1 d (-2*a*x 1) (-a),H 2 0 (-2*b*(x 2-y)) (-b)]
  · rw [d2,F,gf,rs]; push_cast; cases n <;> push_cast <;> ring
  --> ⊢ ∀ (t : ℝ), f (x + t • ee 2) = (↑(x.ofLp 0) + ↑(x.ofLp 1) * d + ↑t * 0) ^ n * Complex.exp (-(↑a * (↑(x.ofLp 0) ^ 2 + ↑(x.ofLp 1) ^ 2) + ↑b * (↑(x.ofLp 2) - ↑y) ^ 2) + ↑t * (-2 * ↑b * (↑(x.ofLp 2) - ↑y)) + ↑t ^ 2 * -↑b)
  all_goals intro t; rw [F,gf]; congr 2 <;> simp [ee] <;> ring
def mo (a b : ℕ) (A : ℝ) (w : ℂ) : ℂ := w^a*conj w^b*Real.exp (-A*‖w‖^2)
def zg (b c t : ℝ) := Real.exp (-b*(t-c)^2)
lemma wc_sq (x) : ‖wc x‖^2=rs x := by rw [Complex.sq_norm,wc,Complex.normSq_add_mul_I,rs]
lemma gp_ap (m i z x) : gp m i z x=mo (m-7) (7-m) (Ea i) (wc x)*zg (Eb z) (Ez z) (x 2) := by
  rw [gp_f,gf,mo,wc_sq,mul_assoc]; congr 1
  --> ⊢ (↑(x.ofLp 0) + ↑(x.ofLp 1) * sI m) ^ Am m = wc x ^ (m - 7) * (starRingEnd ℂ) (wc x) ^ (7 - m)
  · by_cases h : 7 ≤ m; simp [sI,Am,h,wc]; /-> h : ¬7 ≤ m -/ simp [sI,Am,h,wc,show m-7=0 by omega]
  --> ⊢ Complex.exp (-(↑(Ea i) * (↑(x.ofLp 0) ^ 2 + ↑(x.ofLp 1) ^ 2) + ↑(Eb z) * (↑(x.ofLp 2) - ↑(Ez z)) ^ 2)) = ↑(rexp (-Ea i * rs x)) * ↑(zg (Eb z) (Ez z) (x.ofLp 2))
  simp [zg,rs,← Complex.exp_add]; /-> ⊢ Complex.exp (-(↑(Eb z) * (↑(x.ofLp 2) - ↑(Ez z)) ^ 2) + -(↑(Ea i) * (↑(x.ofLp 0) ^ 2 + ↑(x.ofLp 1) ^ 2))) = Complex.exp (-(↑(Ea i) * (↑(x.ofLp 0) ^ 2 + ↑(x.ofLp 1) ^ 2)) + -(↑(Eb z) * (↑(x.ofLp 2) - ↑(Ez z)) ^ 2)) -/ ring_nf
lemma mo_mul (a b c d A B w) : mo a b A w*mo c d B w=mo (a+c) (b+d) (A+B) w := by simp only [mo,neg_add,add_mul,Real.exp_add,Complex.ofReal_mul]; ring
lemma mo_cj (a b A w) : conj (mo a b A w)=mo b a A w := by simp only [mo,map_mul,map_pow,Complex.conj_ofReal,Complex.conj_conj]; ring
lemma mo_d (a A w) : mo a a A w=(((‖w‖^2)^a*Real.exp (-A*‖w‖^2):ℝ):ℂ) := by rw [mo,← mul_pow,Complex.mul_conj']; /-> ⊢ (↑‖w‖ ^ 2) ^ a * ↑(rexp (-A * ‖w‖ ^ 2)) = ↑((‖w‖ ^ 2) ^ a * rexp (-A * ‖w‖ ^ 2)) -/ simp
def IE {α 𝕜} [MeasureSpace α] [RCLike 𝕜] (f : α → 𝕜) (c : 𝕜) := Integrable f ∧ ∫ x, f x=c
section
variable {α 𝕜 : Type} [MeasureSpace α] [RCLike 𝕜] {f g : α → 𝕜} {c d : 𝕜}
lemma IE.add (a : IE f c) (b : IE g d) : IE (fun x => f x+g x) (c+d) := ⟨a.1.add b.1,by rw [integral_add a.1 b.1,a.2,b.2]⟩
lemma IE.mul (a : IE f c) (d) : IE (fun x => d*f x) (d*c) := ⟨a.1.const_mul _,by rw [integral_const_mul,a.2]⟩
lemma IE.sum {ι} {s : Finset ι} {f : ι → α → 𝕜} {c : ι → 𝕜} (a : ∀ i∈s, IE (f i) (c i)) : IE (fun x => ∑ i∈s, f i x) (∑ i∈s, c i) :=
  ⟨integrable_finset_sum _ fun i h => (a i h).1,by rw [integral_finset_sum _ fun i h => (a i h).1]; /-> ⊢ ∑ i ∈ s, ∫ (a : α), f i a = ∑ i ∈ s, c i -/ exact sum_congr rfl fun i h => (a i h).2⟩
lemma IE.cg (a : IE f c) (p : ∀ x, g x=f x) (q : d=c) : IE g d := by rwa [funext p,q]
lemma IE.ne (a : ∫ x, f x=c) (p : c≠0) : IE f c := ⟨.of_integral_ne_zero (a ▸ p),a⟩
end
lemma mo_I (a b) {A} (h : 0<A) : IE (mo a b A) ((if a=b then Rm a A else 0:ℝ):ℂ) := by
  have e (n : ℕ) := Complex.integral_rpow_mul_exp_neg_mul_rpow (p:=2) (q:=n) (by norm_num) (by linarith [n.cast_nonneg (α:=ℝ)]) h
  --> e : ∀ (n : ℕ), ∫ (x : ℂ), ‖x‖ ^ ↑n * rexp (-A * ‖x‖ ^ 2) = 2 * π / 2 * A ^ (-(↑n + 2) / 2) * Real.Gamma ((↑n + 2) / 2)
  simp only [Real.rpow_natCast,Real.rpow_two] at e
  --> e : ∀ (n : ℕ), ∫ (x : ℂ), ‖x‖ ^ n * rexp (-A * ‖x‖ ^ 2) = …
  refine ⟨(IE.ne (e (a+b)) (by positivity)).1.mono' (by unfold mo; fun_prop) (.of_forall fun w => by simp only [mo,norm_mul,Complex.norm_real]; simp [pow_add]),?_⟩
  --> ⊢ ∫ (x : ℂ), mo a b A x = ↑(if a = b then Rm a A else 0)
  split
  --> h✝ : a = b  ⊢ ∫ (x : ℂ), mo a b A x = ↑(Rm a A)
  · subst b; simp only [mo_d,← pow_mul]; rw [integral_complex_ofReal,e,neg_div,show (((2*a:ℕ):ℝ)+2)/2=a+1 by push_cast; ring,Real.Gamma_nat_eq_factorial,Real.rpow_neg h.le,Rm]; norm_cast; /-> ⊢ 2 * π / 2 * (A ^ (a + 1))⁻¹ * ↑a.factorial = π * ↑a.factorial / A ^ (a + 1) -/ ring
  --> h✝ : ¬a = b  ⊢ ∫ (x : ℂ), mo a b A x = ↑0
  have n : (a:ℂ)-b≠0 := sub_ne_zero.2 (mod_cast ‹_›)
  let u := Circle.exp (π/(a-b))
  have : (u:ℂ)^a*conj (u:ℂ)^b= -1 := by
    simp only [u,Circle.coe_exp,← Complex.exp_conj,← Complex.exp_nat_mul,← Complex.exp_add]; rw [← Complex.exp_pi_mul_I]; congr 1; simp; field_simp; /-> ⊢ ↑a + -↑b = ↑a - ↑b -/ ring
  have r (w) : mo a b A (rotation u w)= -mo a b A w := by
    simp only [mo,LinearIsometryEquiv.norm_map]; simp only [rotation_apply,map_mul]; /-> ⊢ (↑u * w) ^ a * ((starRingEnd ℂ) ↑u * (starRingEnd ℂ) w) ^ b * ↑(rexp (-A * ‖w‖ ^ 2)) = -(w ^ a * (starRingEnd ℂ) w ^ b * ↑(rexp (-A * ‖w‖ ^ 2))) -/ linear_combination w^a*conj w^b*Real.exp (-A*‖w‖^2)*this
  have := (rotation u).measurePreserving.integral_comp (rotation u).toHomeomorph.measurableEmbedding (mo a b A)
  --> this : ∫ (x : ℂ), mo a b A ((rotation u) x) ∂volume = ∫ (y : ℂ), mo a b A y ∂volume
  simp only [r,integral_neg] at this; /-> this : -∫ (a_1 : ℂ), mo a b A a_1 ∂volume = ∫ (a_1 : ℂ), mo a b A a_1 ∂volume -/ simpa using neg_eq_self.1 this
lemma int_cyl (F : ℂ → ℂ) (f : ℝ → ℝ) : ∫ x : Space, F (wc x)*f (x 2)=(∫ w, F w)*(∫ t, f t:ℝ) := by
  rw [int3,← integral_complex_ofReal,← Complex.volume_preserving_equiv_real_prod.symm.integral_comp' F,← integral_prod_mul,← volume_preserving_prodAssoc.integral_comp']
  congr 1; ext x; congr 2; apply Complex.ext <;> simp [wc] <;> rfl
lemma IE.cyl {F : ℂ → ℂ} {f : ℝ → ℝ} {c d} (a : IE F c) (b : IE f d) : IE (fun x : Space => F (wc x)*f (x 2)) (c*d) := by
  refine ⟨?_,by rw [int_cyl,a.2,b.2]⟩
  --> ⊢ Integrable (fun x => F (wc x) * ↑(f (x.ofLp 2))) volume
  have m := (Complex.volume_preserving_equiv_real_prod.symm.prod (.id (volume : Measure ℝ))).comp (volume_preserving_prodAssoc.symm.comp (((MeasurePreserving.id (volume : Measure ℝ)).prod (volume_preserving_finTwoArrow ℝ)).comp ((volume_preserving_piFinSuccAbove (fun _ : Fin 3 => ℝ) 0).comp (PiLp.volume_preserving_ofLp (Fin 3)))))
  --> m : MeasurePreserving (Prod.map (⇑Complex.measurableEquivRealProd.symm) id ∘ ⇑MeasurableEquiv.prodAssoc.symm ∘ Prod.map id ⇑MeasurableEquiv.finTwoArrow ∘ ⇑(MeasurableEquiv.piFinSuccAbove (fun x => ℝ) 0) ∘ WithLp.ofLp) volume (volume.prod volume)
  refine (m.integrable_comp_of_integrable (a.1.mul_prod (b.1.ofReal (𝕜:=ℂ)))).congr (.of_forall fun x => ?_)
  --> x : WithLp 2 (Fin 3 → ℝ)
  --> ⊢ ((fun z => F z.1 * ↑(f z.2)) ∘ Prod.map (⇑Complex.measurableEquivRealProd.symm) id ∘ ⇑MeasurableEquiv.prodAssoc.symm ∘ Prod.map id ⇑MeasurableEquiv.finTwoArrow ∘ ⇑(MeasurableEquiv.piFinSuccAbove (fun x => ℝ) 0) ∘ WithLp.ofLp) x = … x
  change F ⟨x 0,x 1⟩*f (x 2)=_; rw [Complex.mk_eq_add_mul_I]; /-> ⊢ F (↑(x.ofLp 0) + ↑(x.ofLp 1) * Complex.I) * ↑(f (x.ofLp 2)) = (fun x => F (wc x) * ↑(f (x.ofLp 2))) x -/ rfl
lemma zone_I (a b c d p q s x r y : ℝ) {t} (h : 0<t) :
    IE (fun u => (a+b*(u-x)^2)*(c+d*(u-y)^2)*Real.exp (-t*u^2+2*(p+s*x+r*y)*u-q-s*x^2-r*y^2)) (√(π/t)*Zone a b c d t p q s x r y) := by
  have i (n : ℕ) : Integrable fun u : ℝ => u^n*Real.exp (-t*u^2) := by simpa using integrable_rpow_mul_exp_neg_mul_sq h (s:=n) (by linarith [n.cast_nonneg (α:=ℝ)])
  have S (n : ℕ) {m : ℝ} (k : IE (fun u : ℝ => u^(n-1)*Real.exp (-t*u^2)) m) : IE (fun u : ℝ => u^(n+1)*Real.exp (-t*u^2)) (n*m/(2*t)) := by
    have j := (k.mul n).add (IE.mul ⟨i (n+1),rfl⟩ (-2*t))
    --> j : IE (fun x => ↑n * (x ^ (n - 1) * rexp (-t * x ^ 2)) + -2 * t * (x ^ (n + 1) * rexp (-t * x ^ 2))) (↑n * m + -2 * t * ∫ (x : ℝ), x ^ (n + 1) * rexp (-t * x ^ 2))
    have := j.2.symm.trans (integral_eq_zero_of_hasDerivAt_of_integrable (fun u => ((hasDerivAt_pow n u).fun_mul ((hasDerivAt_pow 2 u).const_mul (-t)).exp).congr_deriv (by simp; ring)) j.1 (i n))
    --> this : ↑n * m + -2 * t * ∫ (x : ℝ), x ^ (n + 1) * rexp (-t * x ^ 2) = 0
    exact ⟨i _,by rw [eq_div_iff (by positivity)]; /-> ⊢ (∫ (x : ℝ), (fun u => u ^ (n + 1) * rexp (-t * u ^ 2)) x) * (2 * t) = ↑n * m -/ linarith⟩
  have m0 : IE (fun u : ℝ => u^0*Real.exp (-t*u^2)) √(π/t) := ⟨i 0,by simpa using integral_gaussian t⟩
  have m1 := S 0 m0; have m2 := S 1 m0
  --> m1 : IE (fun u => u ^ (0 + 1) * rexp (-t * u ^ 2)) (↑0 * √(π / t) / (2 * t))
  --> m2 : IE (fun u => u ^ (1 + 1) * rexp (-t * u ^ 2)) (↑1 * √(π / t) / (2 * t))
  have Z (x y v) : Zpol a b c d x y v=a*c+a*d*(y^2+v)+b*c*(x^2+v)+b*d*(x^2*y^2+(x^2+4*x*y+y^2)*v+3*v^2) := ite_eq_right_iff.2 fun h => by simp [h]
  simp only [Zone,Z]
  obtain ⟨z,e⟩ : ∃ z, p+s*x+r*y=t*z := ⟨_,(mul_div_cancel₀ _ h.ne').symm⟩
  rw [e,mul_div_cancel_left₀ _ h.ne']
  --> ⊢ IE (fun u => … * rexp (-t * u ^ 2 + 2 * (t * z) * u - q - s * x ^ 2 - r * y ^ 2)) (√(π / t) * ((a * c + a * d * ((z - y) ^ 2 + 1 / (2 * t)) + b * c * ((z - x) ^ 2 + 1 / (2 * t)) + b * d * ((z - x) ^ 2 * (z - y) ^ 2 + ((z - x) ^ 2 + 4 * (z - x) * (z - y) + (z - y) ^ 2) * (1 / (2 * t)) + 3 * (1 / (2 * t)) ^ 2)) * rexp (t * z * z - q - s * x * x - r * y * y)))
  have := (((((m0.mul ((a+b*(z-x)^2)*(c+d*(z-y)^2))).add (m1.mul (2*b*(z-x)*(c+d*(z-y)^2)+2*d*(z-y)*(a+b*(z-x)^2)))).add
    (m2.mul (a*d+b*c+b*d*((z-x)^2+4*(z-x)*(z-y)+(z-y)^2)))).add ((S 2 m1).mul (2*b*d*(2*z-x-y)))).add ((S 3 m2).mul (b*d))).mul (Real.exp (t*z*z-q-s*x*x-r*y*y))
  refine IE.cg ⟨this.1.comp_sub_right z,(integral_sub_right_eq_self _ z).trans this.2⟩ (fun u => ?_) (by push_cast; ring)
  --> u : ℝ  ⊢ (long)
  rw [show -t*u^2+2*(t*z)*u-q-s*x^2-r*y^2=t*z*z-q-s*x*x-r*y*y+-t*(u-z)^2 by ring,Real.exp_add]; ring
def pot (k : ℕ) (x : Space) := ∑ g∈range (Ng k), ∑ c∈range 3, Ow k g c*ga (Os k g) (zc (Oz k g c)) x
lemma pot_bd (k) : Bd (pot k) := .sum fun _ => .sum fun _ => (Bd.const _).mul (ga_bd (Os_pos _ _) _)
def Op (k : ℕ) : Sw →ₗ[ℂ] Ob := if k=0 then O else if k=1 then Lap else (pot_bd k).op ∘ₗ O
lemma zc_d (x : Space) (z) : ‖x-zc z‖^2=rs x+(x 2-z)^2 := by simp [nsq,zc,rs]
lemma Op_ap (k m i z x) : Op k (gp m i z) x=∑ g∈range (Ng k), (((Ra k g (Am m) i+Rb k g i*rs x)*Real.exp (-Os k g*rs x)*∑ c∈range 3, (Za k g c z+Zb k g c z*(x 2-Zz k g c z)^2)*zg (Os k g) (Zz k g c z) (x 2):ℝ):ℂ)*gp m i z x := by
  rw [← sum_mul,← Complex.ofReal_sum]
  --> ⊢ ((Op k) (gp m i z)) x = ↑(∑ i_1 ∈ range (Ng k), (Ra k i_1 (Am m) i + Rb k i_1 i * rs x) * rexp (-Os k i_1 * rs x) * ∑ c ∈ range 3, (Za k i_1 c z + Zb k i_1 c z * (x.ofLp 2 - Zz k i_1 c z) ^ 2) * zg (Os k i_1) (Zz k i_1 c z) (x.ofLp 2)) * (gp m i z) x
  rcases k with _|_|k
  --> ⊢ ((Op 0) (gp m i z)) x = ↑(∑ i_1 ∈ range (Ng 0), (Ra 0 i_1 (Am m) i + Rb 0 i_1 i * rs x) * rexp (-Os 0 i_1 * rs x) * ∑ c ∈ range 3, (Za 0 i_1 c z + Zb 0 i_1 c z * (x.ofLp 2 - Zz 0 i_1 c z) ^ 2) * zg (Os 0 i_1) (Zz 0 i_1 c z) (x.ofLp 2)) * (gp m i z) x
  · simp [Op,Ng,Ra,Rb,Os,Za,Zb,zg,sum_range_succ]
  --> ⊢ ((Op (0 + 1)) (gp m i z)) x = ↑(∑ i_1 ∈ range (Ng (0 + 1)), (Ra (0 + 1) i_1 (Am m) i + Rb (0 + 1) i_1 i * rs x) * rexp (-Os (0 + 1) i_1 * rs x) * ∑ c ∈ range 3, (Za (0 + 1) i_1 c z + Zb (0 + 1) i_1 c z * (x.ofLp 2 - Zz (0 + 1) i_1 c z) ^ 2) * zg (Os (0 + 1) i_1) (Zz (0 + 1) i_1 c z) (x.ofLp 2)) * (gp m i z) x
  · refine (lap_gp m i z x).trans ?_; congr 2; simp [Ng,Ra,Rb,Os,Za,Zb,Zz,zg,sum_range_succ]; /-> ⊢ 4 * Ea i * (↑(Am m) + 1) - 4 * Ea i ^ 2 * rs x + 2 * Eb z - 4 * Eb z ^ 2 * (x.ofLp 2 - Ez z) ^ 2 = 4 * Ea i * (↑(Am m) + 1) + -(4 * Ea i ^ 2 * rs x) + (2 * Eb z + -(4 * Eb z ^ 2 * (x.ofLp 2 - Ez z) ^ 2)) -/ ring
  --> ⊢ ((Op (k + 1 + 1)) (gp m i z)) x = ↑(∑ i_1 ∈ range (Ng (k + 1 + 1)), (Ra (k + 1 + 1) i_1 (Am m) i + Rb (k + 1 + 1) i_1 i * rs x) * rexp (-Os (k + 1 + 1) i_1 * rs x) * ∑ c ∈ range 3, (Za (k + 1 + 1) i_1 c z + Zb (k + 1 + 1) i_1 c z * (x.ofLp 2 - Zz (k + 1 + 1) i_1 c z) ^ 2) * zg (Os (k + 1 + 1) i_1) (Zz (k + 1 + 1) i_1 c z) (x.ofLp 2)) * (gp m i z) x
  change (pot _ x:ℂ)*gp m i z x=_; congr 2; simp only [pot,mul_sum]; congr! 2
  --> a✝¹ : x✝¹ ∈ range (Ng (k + 1 + 1));  a✝ : x✝ ∈ range 3
  --> ⊢ Ow (k + 1 + 1) x✝¹ x✝ * ga (Os (k + 1 + 1) x✝¹) (zc (Oz (k + 1 + 1) x✝¹ x✝)) x = (Ra (k + 1 + 1) x✝¹ (Am m) i + Rb (k + 1 + 1) x✝¹ i * rs x) * rexp (-Os (k + 1 + 1) x✝¹ * rs x) * ((Za (k + 1 + 1) x✝¹ x✝ z + Zb (k + 1 + 1) x✝¹ x✝ z * (x.ofLp 2 - Zz (k + 1 + 1) x✝¹ x✝ z) ^ 2) * zg (Os (k + 1 + 1) x✝¹) (Zz (k + 1 + 1) x✝¹ x✝ z) (x.ofLp 2))
  simp [Ra,Rb,Za,Zb,Zz,zg,ga,zc_d,mul_add,Real.exp_add,show ¬k+1+1<2 by omega]; /-> ⊢ Ow (k + 1 + 1) x✝¹ x✝ * (rexp (-(Os (k + 1 + 1) x✝¹ * rs x)) * rexp (-(Os (k + 1 + 1) x✝¹ * (x.ofLp 2 - Oz (k + 1 + 1) x✝¹ x✝) ^ 2))) = rexp (-(Os (k + 1 + 1) x✝¹ * rs x)) * (Ow (k + 1 + 1) x✝¹ x✝ * rexp (-(Os (k + 1 + 1) x✝¹ * (x.ofLp 2 - Oz (k + 1 + 1) x✝¹ x✝) ^ 2))) -/ ring
lemma Ztwo_e (k l c d g h i j t p q) : Ztwo k l c d g h i j t p q=Zone (Za k g c i) (Zb k g c i) (Za l h d j) (Zb l h d j) t p q (Os k g) (Zz k g c i) (Os l h) (Zz l h d j) := by
  rw [Ztwo,ite_eq_right_iff]; rintro (⟨a,b⟩|⟨a,b⟩)
  --> a : k < 2;  b : 0 < c
  --> ⊢ 0 = Zone (Za k g c i) (Zb k g c i) (Za l h d j) (Zb l h d j) t p q (Os k g) (Zz k g c i) (Os l h) (Zz l h d j)
  · rw [show Za k g c i=0 by simp [Za,a.not_ge,b],show Zb k g c i=0 by simp [Zb,b.ne']]; /-> ⊢ 0 = Zone 0 0 (Za l h d j) (Zb l h d j) t p q (Os k g) (Zz k g c i) (Os l h) (Zz l h d j) -/ simp [Zone,Zpol]
  --> a : l < 2;  b : 0 < d
  --> ⊢ 0 = Zone (Za k g c i) (Zb k g c i) (Za l h d j) (Zb l h d j) t p q (Os k g) (Zz k g c i) (Os l h) (Zz l h d j)
  rw [show Za l h d j=0 by simp [Za,a.not_ge,b],show Zb l h d j=0 by simp [Zb,b.ne']]; /-> ⊢ 0 = Zone (Za k g c i) (Zb k g c i) 0 0 t p q (Os k g) (Zz k g c i) (Os l h) (Zz l h d j) -/ simp [Zone,Zpol]
lemma Op_ip (k l m n i j y z) : inner ℂ (Op k (gp m i y)) (Op l (gp n j z))=((if m=n then ∑ g∈range (Ng k), ∑ h∈range (Ng l), RR k l (Am m) i j g h*ZZ k l y z g h else 0:ℝ):ℂ) := by
  have A (g h) : 0<Ea i+Ea j+Os k g+Os l h := by linarith [Ea_pos i,Ea_pos j,Os_pos k g,Os_pos l h]
  have B (g h) : 0<Eb y+Eb z+Os k g+Os l h := by linarith [Eb_pos y,Eb_pos z,Os_pos k g,Os_pos l h]
  have M (g h e) := mo_I (7-m+(n-7)+e) (m-7+(7-n)+e) (A g h)
  --> M : ∀ (g h e : ℕ), IE (mo (7 - m + (n - 7) + e) (m - 7 + (7 - n) + e) (Ea i + Ea j + Os k g + Os l h)) ↑(if 7 - m + (n - 7) + e = m - 7 + (7 - n) + e then Rm (7 - m + (n - 7) + e) (Ea i + Ea j + Os k g + Os l h) else 0)
  refine ((IE.sum (s:=range (Ng k)) fun g _ => IE.sum (s:=range (Ng l)) fun h _ => IE.cyl
    ((((M g h 0).mul (Ra k g (Am m) i*Ra l h (Am n) j:ℝ)).add ((M g h 1).mul (Ra k g (Am m) i*Rb l h j+Rb k g i*Ra l h (Am n) j:ℝ))).add ((M g h 2).mul (Rb k g i*Rb l h j:ℝ)))
    (IE.sum (s:=range 3) fun c _ => IE.sum (s:=range 3) fun d _ => zone_I (Za k g c y) (Zb k g c y) (Za l h d z) (Zb l h d z) (Eb y*Ez y+Eb z*Ez z) (Eb y*Ez y^2+Eb z*Ez z^2) (Os k g) (Zz k g c y) (Os l h) (Zz l h d z) (B g h))).cg (fun x => ?_) ?_).2
  --> x : Space  ⊢ (long)
  · simp only [Op_ap,map_sum]; rw [sum_mul_sum]; refine sum_congr rfl fun g _ => sum_congr rfl fun h _ => ?_
    --> g : ℕ;  x✝¹ : g ∈ range (Ng k);  h : ℕ;  x✝ : h ∈ range (Ng l)  ⊢ (long)
    have e (s r a b u : ℝ) : Real.exp (-(Eb y+Eb z+s+r)*u^2+2*(Eb y*Ez y+Eb z*Ez z+s*a+r*b)*u-(Eb y*Ez y^2+Eb z*Ez z^2)-s*a^2-r*b^2)=zg (Eb y) (Ez y) u*zg (Eb z) (Ez z) u*zg s a u*zg r b u := by
      simp only [zg,← Real.exp_add]; /-> ⊢ … = rexp (-Eb y * (u - Ez y) ^ 2 + -Eb z * (u - Ez z) ^ 2 + -s * (u - a) ^ 2 + -r * (u - b) ^ 2) -/ ring_nf
    have e2 (a b c d e : ℝ) : a*b*(c*d*e)=c*((a*d)*(b*e)) := by ring
    simp only [e]; simp only [e2 (Za _ _ _ _+_),← mul_sum,← sum_mul]
    simp only [add_assoc (Ea i+_)]; simp only [← mo_mul]; simp only [gp_ap,map_mul,mo_cj,Complex.conj_ofReal]
    simp only [mo_d,wc_sq,neg_add,add_mul _ _ (rs x),Real.exp_add,Complex.ofReal_mul,Complex.ofReal_add,Complex.ofReal_pow]; ring
  by_cases e : m=n
  --> e : m = n  ⊢ (long)
  · subst n; simp only [add_comm (7-m),if_true,RR_e,ZZ_e,RRF,ZZF,Ztwo_e,← mul_sum,Am]; push_cast; /-> M : ∀ (g h e : ℕ), IE (mo (7 - m + (m - 7) + e) (m - 7 + (7 - m) + e) (Ea i + Ea j + Os k g + Os l h)) ↑(if 7 - m + (m - 7) + e = m - 7 + (7 - m) + e then Rm (7 - m + (m - 7) + e) (Ea i + Ea j + Os k g + Os l h) else 0)  ⊢ (long) -/ rfl
  --> e : ¬m = n  ⊢ (long)
  simp [e,show 7-m+(n-7)≠m-7+(7-n) by omega]
def gb (m a : ℕ) := gp m (Ia (Am m) a) (Iz (Am m) a)
lemma Zw_e (k l i j g h) : Zw k l i j g h=ZZ k l i j g h := by
  rw [Zw,ite_eq_right_iff]; rintro ⟨rfl,rfl⟩
  --> ⊢ Zv i (max g h) j (min g h) = ZZ 2 2 i j g h
  have e : Zv i (max g h) j (min g h)=Zv i g j h := by
    rcases le_total g h with p|p
    --> p : g ≤ h
    · rw [max_eq_right p,min_eq_left p]; simp only [Zv_e,ZvF,add_comm (Os 2 h)]; rw [sum_comm]; simp only [Qa,Qb,Qw,add_comm (Os 2 h*_),mul_comm (Ow 2 h _)]
    --> p : h ≤ g
    rw [max_eq_left p,min_eq_right p]
  rw [e]; simp only [Zv_e,ZvF,ZZ_e,ZZF,Ztwo_e,add_assoc (Eb i+Eb j)]; refine congrArg _ (sum_congr rfl fun c _ => sum_congr rfl fun d _ => ?_)
  --> c : ℕ;  x✝¹ : c ∈ range 3;  d : ℕ;  x✝ : d ∈ range 3
  --> ⊢ Qw g h c d * rexp ((Eb i * Ez i + Eb j * Ez j + Qa g h c d) ^ 2 / (Eb i + Eb j + (Os 2 g + Os 2 h)) - (Eb i * Ez i ^ 2 + Eb j * Ez j ^ 2) - Qb g h c d) = Zone (Za 2 g c i) (Zb 2 g c i) (Za 2 h d j) (Zb 2 h d j) (Eb i + Eb j + (Os 2 g + Os 2 h)) (Eb i * Ez i + Eb j * Ez j) (Eb i * Ez i ^ 2 + Eb j * Ez j ^ 2) (Os 2 g) (Zz 2 g c i) (Os 2 h) (Zz 2 h d j)
  rw [Zone]; refine congrArg₂ _ ?_ (congrArg _ ?_)
  --> ⊢ Qw g h c d = Zpol (Za 2 g c i) (Zb 2 g c i) (Za 2 h d j) (Zb 2 h d j) ((Eb i * Ez i + Eb j * Ez j + Os 2 g * Zz 2 g c i + Os 2 h * Zz 2 h d j) / (Eb i + Eb j + (Os 2 g + Os 2 h)) - Zz 2 g c i) ((Eb i * Ez i + Eb j * Ez j + Os 2 g * Zz 2 g c i + Os 2 h * Zz 2 h d j) / (Eb i + Eb j + (Os 2 g + Os 2 h)) - Zz 2 h d j) (1 / (2 * (Eb i + Eb j + (Os 2 g + Os 2 h))))
  · simp [Zpol,Za,Zb,Qw]
  --> ⊢ … - Qb g h c d = (Eb i * Ez i + Eb j * Ez j + Os 2 g * Zz 2 g c i + Os 2 h * Zz 2 h d j) * ((Eb i * Ez i + Eb j * Ez j + Os 2 g * Zz 2 g c i + Os 2 h * Zz 2 h d j) / (Eb i + Eb j + (Os 2 g + Os 2 h))) - (Eb i * Ez i ^ 2 + Eb j * Ez j ^ 2) - Os 2 g * Zz 2 g c i * Zz 2 g c i - Os 2 h * Zz 2 h d j * Zz 2 h d j
  simp only [Zz,lt_irrefl,if_false,Qa,Qb]; ring
lemma gb_ip (k l m n a b) : inner ℂ (Op k (gb m a)) (Op l (gb n b))=((if m=n then GG k l (Am m) a b else 0:ℝ):ℂ) := by
  have g (k l m a b) : G3 k l m a b=G1 k l m a b := by rw [G3,ite_eq_right_iff]; intro h; /-> h : k = 2 ∧ l = 2 ∧ Iz m b ≤ Iz m a  ⊢ G2 k l m a b = G1 k l m a b -/ rw [G2_e,G2F,if_pos h.2.2]
  rw [gb,gb,GG_e,GGF,g,g]; by_cases e : m=n
  --> e : m = n
  --> ⊢ inner ℂ ((Op k) (gp m (Ia (Am m) a) (Iz (Am m) a))) ((Op l) (gp n (Ia (Am n) b) (Iz (Am n) b))) = ↑(if m = n then if Iz (Am m) b ≤ Iz (Am m) a then G1 k l (Am m) a b else G1 l k (Am m) b a else 0)
  · subst n; rw [if_pos rfl]; split
    --> h✝ : Iz (Am m) b ≤ Iz (Am m) a
    --> ⊢ inner ℂ … ((Op l) (gp m (Ia (Am m) b) (Iz (Am m) b))) = ↑(G1 k l (Am m) a b)
    · rw [Op_ip,if_pos rfl,G1]; /-> ⊢ ↑(∑ g ∈ range (Ng k), ∑ h ∈ range (Ng l), RR k l (Am m) (Ia (Am m) a) (Ia (Am m) b) g h * ZZ k l (Iz (Am m) a) (Iz (Am m) b) g h) = ↑(∑ g ∈ range (Ng k), ∑ h ∈ range (Ng l), RR k l (Am m) (Ia (Am m) a) (Ia (Am m) b) g h * Zw k l (Iz (Am m) a) (Iz (Am m) b) g h) -/ simp only [Zw_e]
    --> h✝ : ¬Iz (Am m) b ≤ Iz (Am m) a
    --> ⊢ inner ℂ … ((Op l) (gp m (Ia (Am m) b) (Iz (Am m) b))) = ↑(G1 l k (Am m) b a)
    rw [← inner_conj_symm,Op_ip,if_pos rfl,G1,Complex.conj_ofReal]; /-> ⊢ ↑(∑ g ∈ range (Ng l), ∑ h ∈ range (Ng k), RR l k (Am m) (Ia (Am m) b) (Ia (Am m) a) g h * ZZ l k (Iz (Am m) b) (Iz (Am m) a) g h) = ↑(∑ g ∈ range (Ng l), ∑ h ∈ range (Ng k), RR l k (Am m) (Ia (Am m) b) (Ia (Am m) a) g h * Zw l k (Iz (Am m) b) (Iz (Am m) a) g h) -/ simp only [Zw_e]
  --> e : ¬m = n
  --> ⊢ inner ℂ ((Op k) (gp m (Ia (Am m) a) (Iz (Am m) a))) ((Op l) (gp n (Ia (Am n) b) (Iz (Am n) b))) = ↑(if m = n then if Iz (Am m) b ≤ Iz (Am m) a then G1 k l (Am m) a b else G1 l k (Am m) b a else 0)
  rw [Op_ip,if_neg e,if_neg e]
lemma zg_mul {a b : ℝ} (h : 0<a+b) (x y t) : zg a x t*zg b y t=zg (a*b/(a+b)) y x*zg (a+b) ((a*x+b*y)/(a+b)) t := by
  simp only [zg,← Real.exp_add]; congr 1; field_simp; ring
lemma zg_I {a b : ℝ} (h : 0<a+b) (x y) : ∫ t, zg a x t*zg b y t=zg (a*b/(a+b)) y x*√(π/(a+b)) := by
  simp only [zg_mul h,integral_const_mul]; congr 1; exact (integral_sub_right_eq_self _ _).trans (integral_gaussian _)
lemma zg_sym (a x y) : zg a x y=zg a y x := by unfold zg; ring_nf
lemma mo_conv (a b) {A s : ℝ} (h : 0<A+s) (v : ℂ) : ∫ w, mo a b A w*Real.exp (-s*‖w-v‖^2)=∑ i∈range (a+1), ((a.choose i*b.choose i*Rm i (A+s)*(s/(A+s))^(a-i+(b-i)):ℝ):ℂ)*mo (a-i) (b-i) (A*s/(A+s)) v := by
  have e (w : ℂ) : Real.exp (-A*‖w+(s/(A+s):ℝ)*v‖^2)*Real.exp (-s*‖w+(s/(A+s):ℝ)*v-v‖^2)=Real.exp (-(A+s)*‖w‖^2)*Real.exp (-(A*s/(A+s))*‖v‖^2) := by
    simp only [← Real.exp_add,Complex.sq_norm,Complex.normSq_apply,Complex.add_re,Complex.add_im,Complex.sub_re,Complex.sub_im,Complex.re_ofReal_mul,Complex.im_ofReal_mul]; congr 1; field_simp; /-> ⊢ -(A * ((w.re * (A + s) + s * v.re) ^ 2 + ((A + s) * w.im + s * v.im) ^ 2)) + -(s * ((w.re * (A + s) + s * v.re - (A + s) * v.re) ^ 2 + ((A + s) * w.im + s * v.im - (A + s) * v.im) ^ 2)) = (A + s) * (-((A + s) ^ 2 * (w.re ^ 2 + w.im ^ 2)) + -(A * s * (v.re ^ 2 + v.im ^ 2))) -/ ring
  generalize s/(A+s)=l,A*s/(A+s)=B at *
  --> l B : ℝ
  --> e : ∀ (w : ℂ), rexp (-A * ‖w + ↑l * v‖ ^ 2) * rexp (-s * ‖w + ↑l * v - v‖ ^ 2) = rexp (-(A + s) * ‖w‖ ^ 2) * rexp (-B * ‖v‖ ^ 2)
  --> ⊢ … = ∑ i ∈ range (a + 1), ↑(… * l ^ (a - i + (b - i))) * mo (a - i) (b - i) B v
  rw [← integral_add_right_eq_self _ (l*v)]
  --> ⊢ ∫ (x : ℂ), mo a b A (x + ↑l * v) * ↑(rexp (-s * ‖x + ↑l * v - v‖ ^ 2)) ∂volume = …
  refine ((IE.sum (s:=range (a+1)) fun i _ => IE.sum (s:=range (b+1)) fun j _ => (mo_I i j h).mul (a.choose i*b.choose j*l^(a-i+(b-j))*mo (a-i) (b-j) B v)).cg (fun w => ?_) (sum_congr rfl fun i _ => ?_)).2
  --> w : ℂ
  --> ⊢ mo a b A (w + ↑l * v) * ↑(rexp (-s * ‖w + ↑l * v - v‖ ^ 2)) = ∑ i ∈ range (a + 1), ∑ i_1 ∈ range (b + 1), ↑(a.choose i) * ↑(b.choose i_1) * ↑l ^ (a - i + (b - i_1)) * mo (a - i) (b - i_1) B v * mo i i_1 (A + s) w
  · rw [mo,mul_assoc,← Complex.ofReal_mul,e,map_add,add_pow,add_pow,sum_mul_sum]; simp only [sum_mul]; congr! 2
    --> a✝¹ : x✝¹ ∈ range (a + 1);  a✝ : x✝ ∈ range (b + 1)
    --> ⊢ w ^ x✝¹ * (↑l * v) ^ (a - x✝¹) * ↑(a.choose x✝¹) * ((starRingEnd ℂ) w ^ x✝ * (starRingEnd ℂ) (↑l * v) ^ (b - x✝) * ↑(b.choose x✝)) * ↑(rexp (-(A + s) * ‖w‖ ^ 2) * rexp (-B * ‖v‖ ^ 2)) = ↑(a.choose x✝¹) * ↑(b.choose x✝) * ↑l ^ (a - x✝¹ + (b - x✝)) * mo (a - x✝¹) (b - x✝) B v * mo x✝¹ x✝ (A + s) w
    simp only [mo,map_mul,Complex.conj_ofReal,Complex.ofReal_mul]; /-> ⊢ … * ((starRingEnd ℂ) w ^ x✝ * (↑l * (starRingEnd ℂ) v) ^ (b - x✝) * ↑(b.choose x✝)) * (↑(rexp (-(A + s) * ‖w‖ ^ 2)) * ↑(rexp (-B * ‖v‖ ^ 2))) = … * (v ^ (a - x✝¹) * (starRingEnd ℂ) v ^ (b - x✝) * ↑(rexp (-B * ‖v‖ ^ 2))) * (w ^ x✝¹ * (starRingEnd ℂ) w ^ x✝ * ↑(rexp (-(A + s) * ‖w‖ ^ 2))) -/ ring
  --> i : ℕ;  x✝ : i ∈ range (a + 1)
  --> ⊢ … = ∑ i_1 ∈ range (b + 1), ↑(a.choose i) * ↑(b.choose i_1) * ↑l ^ (a - i + (b - i_1)) * mo (a - i) (b - i_1) B v * ↑(if i = i_1 then Rm i (A + s) else 0)
  rw [sum_eq_single i]; simp; /-> ⊢ ↑(a.choose i) * ↑(b.choose i) * ↑(Rm i (A + s)) * ↑l ^ (a - i + (b - i)) * mo (a - i) (b - i) B v = ↑(a.choose i) * ↑(b.choose i) * ↑l ^ (a - i + (b - i)) * mo (a - i) (b - i) B v * ↑(Rm i (A + s)) -/ ring
  --> ⊢ ∀ b_1 ∈ range (b + 1), b_1 ≠ i → ↑(a.choose i) * ↑(b.choose b_1) * ↑l ^ (a - i + (b - b_1)) * mo (a - i) (b - b_1) B v * ↑(if i = b_1 then Rm i (A + s) else 0) = 0
  · intro j _ n; /-> j : ℕ;  a✝ : j ∈ range (b + 1);  n : j ≠ i  ⊢ ↑(a.choose i) * ↑(b.choose j) * ↑l ^ (a - i + (b - j)) * mo (a - i) (b - j) B v * ↑(if i = j then Rm i (A + s) else 0) = 0 -/ simp [n.symm]
  --> ⊢ i ∉ range (b + 1) → ↑(a.choose i) * ↑(b.choose i) * ↑l ^ (a - i + (b - i)) * mo (a - i) (b - i) B v * ↑(if i = i then Rm i (A + s) else 0) = 0
  intro n; /-> n : i ∉ range (b + 1) -/ simp [Nat.choose_eq_zero_of_lt (show b < i by simpa using n)]
lemma xy_I (a b c d) {A B s : ℝ} (p : 0<A) (q : 0<B) (r : 0 ≤ s) : ∫ v, mo c d B v*∫ w, mo a b A w*Real.exp (-s*‖w-v‖^2)=((if a+c=b+d then Xy s A B a b c else 0:ℝ):ℂ) := by
  simp only [mo_conv a b (show 0<A+s by positivity),mul_sum,mul_left_comm (mo c d B _),mo_mul]
  --> ⊢ ∫ (v : ℂ), ∑ x ∈ range (a + 1), ↑(↑(a.choose x) * ↑(b.choose x) * Rm x (A + s) * (s / (A + s)) ^ (a - x + (b - x))) * mo (c + (a - x)) (d + (b - x)) (B + A * s / (A + s)) v = …
  rw [(IE.sum fun i _ => (mo_I _ _ (by positivity)).mul _).2]; simp only [← Complex.ofReal_mul,← Complex.ofReal_sum,Xy,ite_sum_zero]
  --> ⊢ ↑(∑ i ∈ range (a + 1), ↑(a.choose i) * ↑(b.choose i) * Rm i (A + s) * (s / (A + s)) ^ (a - i + (b - i)) * if c + (a - i) = d + (b - i) then Rm (c + (a - i)) (B + A * s / (A + s)) else 0) = ↑(∑ x ∈ range (a + 1), if a + c = b + d then … * (s / (A + s)) ^ (a - x + (b - x)) * Rm (a - x + c) (B + A * s / (A + s)) else 0)
  congr 1; refine sum_congr rfl fun i m => ?_
  --> i : ℕ;  m : i ∈ range (a + 1)
  --> ⊢ (… * …) = if a + c = b + d then ↑(a.choose i) * ↑(b.choose i) * Rm i (A + s) * (s / (A + s)) ^ (a - i + (b - i)) * Rm (a - i + c) (B + A * s / (A + s)) else 0
  by_cases h : b < i; /-> h : b < i -/ simp [Nat.choose_eq_zero_of_lt h]
  --> h : ¬b < i
  have := mem_range.1 m
  --> this : i < a + 1
  simp only [show c+(a-i)=d+(b-i) ↔ a+c=b+d by omega]; /-> ⊢ (… * if a + c = b + d then … else 0) = … -/ simp [add_comm c]
lemma zy_I (s a x b y c z d w : ℝ) (p : 0<a+b) (q : 0<c+d) (r : 0 ≤ s) : ∫ v, zg c z v*zg d w v*∫ u, zg a x u*zg b y u*zg s v u=Zy s a x b y c z d w := by
  simp only [zg_mul p,zg_mul q,Zy]; generalize a+b=P,c+d=Q at *
  --> P Q : ℝ;  p : 0 < P;  q : 0 < Q
  --> ⊢ ∫ (v : ℝ), zg (c * d / Q) w z * zg Q ((c * z + d * w) / Q) v * ∫ (u : ℝ), zg (a * b / P) y x * zg P ((a * x + b * y) / P) u * zg s v u = √(π / (P + s)) * √(π / (Q + P * s / (P + s))) * rexp (-(a * b / P) * (x - y) ^ 2 - c * d / Q * (z - w) ^ 2 - Q * (P * s / (P + s)) / (Q + P * s / (P + s)) * ((c * z + d * w) / Q - (a * x + b * y) / P) ^ 2)
  generalize (a*x+b*y)/P=X,(c*z+d*w)/Q=Z
  --> X Z : ℝ
  --> ⊢ ∫ (v : ℝ), zg (c * d / Q) w z * zg Q Z v * ∫ (u : ℝ), zg (a * b / P) y x * zg P X u * zg s v u = … * rexp (… - … * (Z - X) ^ 2)
  simp only [mul_assoc (zg _ _ _),integral_const_mul,zg_I (show 0<P+s by positivity),zg_sym _ _ X]
  --> ⊢ zg (c * d / Q) w z * ∫ (a_1 : ℝ), zg Q Z a_1 * (zg (a * b / P) y x * (zg (P * s / (P + s)) X a_1 * √(π / (P + s)))) = …
  have e (a b c d : ℝ) : a*(b*(c*d))=b*d*(a*c) := by ring
  simp only [e (zg Q _ _),integral_const_mul]; rw [zg_I (by positivity)]; simp only [zg,sub_eq_add_neg _ (_*_),Real.exp_add,neg_mul]; /-> ⊢ rexp (-(c * d / Q * (z - w) ^ 2)) * (rexp (-(a * b / P * (x - y) ^ 2)) * √(π / (P + s)) * (rexp (-(… * (Z - X) ^ 2)) * √(π / (Q + P * s / (P + s))))) = √(π / (P + s)) * √(π / (Q + P * s / (P + s))) * (rexp (-(a * b / P * (x - y) ^ 2)) * rexp (-(c * d / Q * (z - w) ^ 2)) * rexp (-(Q * (P * s / (P + s)) / (Q + P * s / (P + s)) * (Z - X) ^ 2))) -/ ring
def kr (k : ℕ) (r : ℝ) := ∑ j∈range (Kn k), Kw k j*Real.exp (-Ks k j*r^2)
lemma ex_bd (k j) : Bd fun p : Space×Space => Real.exp (-Ks k j*‖p.1-p.2‖^2) := ⟨by fun_prop,1,fun x => by simp [Ks]; /-> ⊢ 0 ≤ |Ksd k j| * ‖x.1 - x.2‖ ^ 2 -/ positivity⟩
lemma kr_bd (k) : Bd fun p : Space×Space => kr k ‖p.1-p.2‖ := .sum fun _ => (Bd.const _).mul (ex_bd _ _)
def E4 (s : ℕ) (f g h k : Ob) : ℂ := ∫ p : Space×Space, kr (s+1) ‖p.1-p.2‖*(f p.1*g p.1*(h p.2*k p.2))
lemma E4_a (s f g h k) : E4 s f g h k=E4 s g f h k := by unfold E4; congr 1; ext; /-> x✝ : Space × Space  ⊢ ↑(kr (s + 1) ‖x✝.1 - x✝.2‖) * (f x✝.1 * g x✝.1 * (h x✝.2 * k x✝.2)) = ↑(kr (s + 1) ‖x✝.1 - x✝.2‖) * (g x✝.1 * f x✝.1 * (h x✝.2 * k x✝.2)) -/ ring
lemma E4_b (s f g h k) : E4 s f g h k=E4 s h k f g := by
  refine (integral_prod_swap _).symm.trans ?_; unfold E4; congr 1; ext; simp only [Prod.swap]; rw [norm_sub_rev]; /-> x✝ : Space × Space  ⊢ ↑(kr (s + 1) ‖x✝.1 - x✝.2‖) * (f x✝.2 * g x✝.2 * (h x✝.1 * k x✝.1)) = ↑(kr (s + 1) ‖x✝.1 - x✝.2‖) * (h x✝.1 * k x✝.1 * (f x✝.2 * g x✝.2)) -/ ring
lemma E4_c (s f g h k) : E4 s f g h k=E4 s f g k h := by rw [E4_b,E4_a,E4_b]
lemma E4_1 (s g h k) (S : Finset ℕ) (c : ℕ → ℂ) (f : ℕ → Ob) : E4 s (∑ i∈S, c i•f i) g h k=∑ i∈S, c i*E4 s (f i) g h k :=
  ((IE.sum fun i _ => IE.mul ⟨((((f i).ni.mul g.ni).tn (h.ni.mul k.ni)).rmul (kr_bd (s+1))).int,rfl⟩ (c i)).cg (fun x => by simp only [Nc.sum,Nc.smul,sum_mul,mul_sum]; congr! 1; ring) rfl).2
lemma Ep_eq (f s m n o p a b c d) : E4 s (O (gb m a)) (O (gb n b)) (O (gb o c)) (O (gb p d))=((if m+n+o+p=28 then Ep f s m n o p a b c d else 0:ℝ):ℂ) := by
  have e (i k u v a b c d w x y z) : Eo f s i k u v a b c d w x y z=∑ j∈range (Kn (s+1)), Xf s i k u v a b c j*Zf s w x y z j := by
    unfold Eo; exact ite_eq_right_iff.2 fun h => by simp only [Xt,Zt,h]
  simp only [Ep,e,gb]
  generalize Ia _ a=i,Iz _ a=w,Ia _ b=k,Iz _ b=x,Ia _ c=u,Iz _ c=y,Ia _ d=v,Iz _ d=z
  --> i w k x u y v z : ℕ
  --> ⊢ E4 s (O (gp m i w)) (O (gp n k x)) (O (gp o u y)) (O (gp p v z)) = ↑(if m + n + o + p = 28 then ∑ j ∈ range (Kn (s + 1)), Xf s (min i k) (max i k) (min u v) (max u v) (m - 7 + (n - 7)) (7 - m + (7 - n)) (o - 7 + (p - 7)) j * Zf s (min w x) (max w x) (min y z) (max y z) j else 0)
  have I (j) := ((((sw_ni (gp m i w)).mul (sw_ni (gp n k x))).tn ((sw_ni (gp o u y)).mul (sw_ni (gp p v z)))).rmul (ex_bd (s+1) j)).int
  --> I : ∀ (j : ℕ), Integrable (fun x_1 => ↑(rexp (-Ks (s + 1) j * ‖x_1.1 - x_1.2‖ ^ 2)) * ((gp m i w) x_1.1 * (gp n k x) x_1.1 * ((gp o u y) x_1.2 * (gp p v z) x_1.2))) volume
  refine ((IE.sum (s:=range (Kn (s+1))) fun j _ => IE.mul ⟨I j,integral_prod_symm _ (I j)⟩ (Kw (s+1) j)).cg (fun x => by simp only [kr,Complex.ofReal_sum,sum_mul,Complex.ofReal_mul,mul_assoc,O_ap]) ?_).2
  --> ⊢ … = ∑ i_1 ∈ range (Kn (s + 1)), ↑(Kw (s + 1) i_1) * ∫ (y_1 : Space) (x_1 : Space), ↑(rexp (-Ks (s + 1) i_1 * ‖(x_1, y_1).1 - (x_1, y_1).2‖ ^ 2)) * ((gp m i w) (x_1, y_1).1 * (gp n k x) (x_1, y_1).1 * ((gp o u y) (x_1, y_1).2 * (gp p v z) (x_1, y_1).2))
  rw [ite_sum_zero,Complex.ofReal_sum]; refine sum_congr rfl fun j _ => ?_
  --> j : ℕ;  x✝ : j ∈ range (Kn (s + 1))
  --> ⊢ ↑(if m + n + o + p = 28 then … else 0) = ↑(Kw (s + 1) j) * ∫ (y_1 : Space) (x_1 : Space), ↑(rexp (-Ks (s + 1) j * ‖(x_1, y_1).1 - (x_1, y_1).2‖ ^ 2)) * …
  have m1 (i k) : Ea (min i k)+Ea (max i k)=Ea i+Ea k := fn_min_add_fn_max _ _ _
  have m2 (w x t) : zg (Eb (min w x)) (Ez (min w x)) t*zg (Eb (max w x)) (Ez (max w x)) t=_ := fn_min_mul_fn_max (fun w => zg (Eb w) (Ez w) t) w x
  --> m2 : ∀ (w x : ℕ) (t : ℝ), zg (Eb (min w x)) (Ez (min w x)) t * zg (Eb (max w x)) (Ez (max w x)) t = zg (Eb w) (Ez w) t * zg (Eb x) (Ez x) t
  have r := Ks_pos (s+1) j
  --> r : 0 ≤ Ks (s + 1) j
  rw [Xf,Zf,m1,m1,← zy_I _ _ _ _ _ _ _ _ _ (add_pos (Eb_pos _) (Eb_pos _)) (add_pos (Eb_pos _) (Eb_pos _)) r]; simp only [m2]
  generalize Ks (s+1) j=t at *
  --> t : ℝ;  r : 0 ≤ t
  --> ⊢ ↑(if m + n + o + p = 28 then Kw (s + 1) j * Xy t (Ea i + Ea k) (Ea u + Ea v) (m - 7 + (n - 7)) (7 - m + (7 - n)) (o - 7 + (p - 7)) * ∫ (v : ℝ), zg (Eb y) (Ez y) v * zg (Eb z) (Ez z) v * ∫ (u : ℝ), zg (Eb w) (Ez w) u * zg (Eb x) (Ez x) u * zg t v u else 0) = ↑(Kw (s + 1) j) * ∫ (y_1 : Space) (x_1 : Space), ↑(rexp (-t * ‖x_1 - y_1‖ ^ 2)) * ((gp m i w) x_1 * (gp n k x) x_1 * ((gp o u y) y_1 * (gp p v z) y_1))
  have X := xy_I (m-7+(n-7)) (7-m+(7-n)) (o-7+(p-7)) (7-o+(7-p)) (add_pos (Ea_pos i) (Ea_pos k)) (add_pos (Ea_pos u) (Ea_pos v)) r
  --> X : ∫ (v_1 : ℂ), mo (o - 7 + (p - 7)) (7 - o + (7 - p)) (Ea u + Ea v) v_1 * ∫ (w : ℂ), mo (m - 7 + (n - 7)) (7 - m + (7 - n)) (Ea i + Ea k) w * ↑(rexp (-t * ‖w - v_1‖ ^ 2)) = ↑(if m - 7 + (n - 7) + (o - 7 + (p - 7)) = 7 - m + (7 - n) + (7 - o + (7 - p)) then Xy t (Ea i + Ea k) (Ea u + Ea v) (m - 7 + (n - 7)) (7 - m + (7 - n)) (o - 7 + (p - 7)) else 0)
  simp only [show m-7+(n-7)+(o-7+(p-7))=7-m+(7-n)+(7-o+(7-p)) ↔ m+n+o+p=28 by omega] at X
  --> X : … = ↑(if m + n + o + p = 28 then … else 0)
  rw [← ite_zero_mul,← mul_ite_zero,Complex.ofReal_mul,Complex.ofReal_mul,← X,mul_assoc,← int_cyl]; congr 2; ext Y
  --> Y : Space
  --> ⊢ (mo (o - 7 + (p - 7)) (7 - o + (7 - p)) (Ea u + Ea v) (wc Y) * ∫ (w : ℂ), mo (m - 7 + (n - 7)) (7 - m + (7 - n)) (Ea i + Ea k) w * ↑(rexp (-t * ‖w - wc Y‖ ^ 2))) * ↑(zg (Eb y) (Ez y) (Y.ofLp 2) * zg (Eb z) (Ez z) (Y.ofLp 2) * ∫ (u : ℝ), … * zg t (Y.ofLp 2) u) = ∫ (x_1 : Space), ↑(rexp (-t * ‖x_1 - Y‖ ^ 2)) * ((gp m i w) x_1 * (gp n k x) x_1 * ((gp o u y) Y * (gp p v z) Y))
  rw [Complex.ofReal_mul,mul_mul_mul_comm,← int_cyl,← integral_const_mul]; congr 1; ext X
  --> X : Space
  --> ⊢ … * ↑(zg (Eb y) (Ez y) (Y.ofLp 2) * zg (Eb z) (Ez z) (Y.ofLp 2)) * (mo (m - 7 + (n - 7)) (7 - m + (7 - n)) (Ea i + Ea k) (wc X) * ↑(rexp (-t * ‖wc X - wc Y‖ ^ 2)) * ↑(zg (Eb w) (Ez w) (X.ofLp 2) * zg (Eb x) (Ez x) (X.ofLp 2) * zg t (Y.ofLp 2) (X.ofLp 2))) = ↑(rexp (-t * ‖X - Y‖ ^ 2)) * ((gp m i w) X * (gp n k x) X * ((gp o u y) Y * (gp p v z) Y))
  have : Real.exp (-t*‖X-Y‖^2)=Real.exp (-t*‖wc X-wc Y‖^2)*zg t (Y 2) (X 2) := by
    rw [zg,← Real.exp_add,nsq,Complex.sq_norm]; simp [Complex.normSq_apply,wc]; /-> ⊢ -(t * ((X.ofLp 0 - Y.ofLp 0) ^ 2 + (X.ofLp 1 - Y.ofLp 1) ^ 2 + (X.ofLp 2 - Y.ofLp 2) ^ 2)) = -(t * ((X.ofLp 0 - Y.ofLp 0) * (X.ofLp 0 - Y.ofLp 0) + (X.ofLp 1 - Y.ofLp 1) * (X.ofLp 1 - Y.ofLp 1))) + -(t * (X.ofLp 2 - Y.ofLp 2) ^ 2) -/ ring
  simp only [this,gp_ap,← mo_mul,Complex.ofReal_mul]; ring
lemma Ad_d {a : ℝ} (h : 0<a) (n x) : HasDerivAt (Ad n a) (x^n*Real.exp (-a*x^2)) x := …  -- left out, as it's proved elsewhere
lemma Ad_I {s a b : ℝ} (h : 0<s) (l : a ≤ b) (n c) : ∫ x, (x-c)^n*zg s c x ∂iv a b=Ad n s (b-c)-Ad n s (a-c) := by
  rw [iv_int l]; /-> ⊢ ∫ (x : ℝ) in a..b, (x - c) ^ n * zg s c x = Ad n s (b - c) - Ad n s (a - c) -/ exact intervalIntegral.integral_eq_sub_of_hasDerivAt (fun x _ => (Ad_d h n _).comp_sub_const x c) (Continuous.intervalIntegrable (by fun_prop) _ _)
lemma ga_zg (s) (x y : Space) : ga s x y=zg s (x 0) (y 0)*(zg s (x 1) (y 1)*zg s (x 2) (y 2)) := by simp [ga,zg,nsq,← Real.exp_add]; ring
lemma Hf_I {s a b c d : ℝ} (h : 0<s) (p : a ≤ b) (q : c ≤ d) : ∫ x, ∫ y, √(s/π)*zg s x y ∂iv c d ∂iv a b=Hf s (b-c)-Hf s (a-c)-Hf s (b-d)+Hf s (a-d) := by
  have e (x) : ∫ y, zg s x y ∂iv c d=Ad 0 s (x-c)-Ad 0 s (x-d) := by
    rw [iv_int q,← neg_sub_neg]; /-> ⊢ ∫ (x_1 : ℝ) in c..d, zg s x x_1 = -Ad 0 s (x - d) - -Ad 0 s (x - c) -/ exact intervalIntegral.integral_eq_sub_of_hasDerivAt (fun y _ => ((Ad_d h 0 _).comp_const_sub x y).fun_neg.congr_deriv (by rw [zg_sym]; simp [zg])) (Continuous.intervalIntegrable (by unfold zg; fun_prop) _ _)
  have D (x) : HasDerivAt (Hf s) (√(s/π)*Ad 0 s x) x := ((((hasDerivAt_id' x).fun_mul (Ad_d h 0 x)).fun_sub (Ad_d h 1 x)).const_mul _).congr_deriv (by ring)
  have C : Continuous (Ad 0 s) := Differentiable.continuous fun x => (Ad_d h 0 x).differentiableAt
  simp only [integral_const_mul _ (zg _ _),e,mul_sub]
  --> ⊢ ∫ (x : ℝ), √(s / π) * Ad 0 s (x - c) - √(s / π) * Ad 0 s (x - d) ∂iv a b = …
  rw [iv_int p,intervalIntegral.integral_eq_sub_of_hasDerivAt (fun x _ => ((D _).comp_sub_const x c).fun_sub ((D _).comp_sub_const x d)) (Continuous.intervalIntegrable (by fun_prop) _ _)]; /-> ⊢ Hf s (b - c) - Hf s (b - d) - (Hf s (a - c) - Hf s (a - d)) = … -/ ring
lemma GB_eq {k l j} (h : 0<Ks 5 j) (p : ∀ d<3, Bl k d<Bh k d) (q : ∀ d<3, Bl l d<Bh l d) : GB (1/4/Ks 5 j) (Bl k) (Bh k) (Bl l) (Bh l)=Hb 0 k l j*(Hb 1 k l j*Hb 2 k l j) := by
  have e (d) (r : d<3) : _=Hb d k l j := Hf_I (s:=1/4/Ks 5 j) (by positivity) (p d r).le (q d r).le
  --> e : ∀ d < 3, ∫ (x : ℝ), ∫ (y : ℝ), √(1 / 4 / Ks 5 j / π) * zg (1 / 4 / Ks 5 j) x y ∂iv (Ed d (Blo l d)) (Ed d (Bhi l d)) ∂iv (Ed d (Blo k d)) (Ed d (Bhi k d)) = Hb d k l j
  rw [← e 0 (by omega),← e 1 (by omega),← e 2 (by omega)]; refine Eq.trans ?_ (bx_sep (Bl k) (Bh k) _ _ _); rw [GB]; congr 1; ext x; refine Eq.trans ?_ (bx_sep (Bl l) (Bh l) _ _ _); congr 1; ext y; rw [ga_zg]; /-> x y : Space  ⊢ √(1 / 4 / Ks 5 j / π) ^ 3 * (zg (1 / 4 / Ks 5 j) (x.ofLp 0) (y.ofLp 0) * (zg (1 / 4 / Ks 5 j) (x.ofLp 1) (y.ofLp 1) * zg (1 / 4 / Ks 5 j) (x.ofLp 2) (y.ofLp 2))) = √(1 / 4 / Ks 5 j / π) * zg (1 / 4 / Ks 5 j) (x.ofLp 0) (y.ofLp 0) * (√(1 / 4 / Ks 5 j / π) * zg (1 / 4 / Ks 5 j) (x.ofLp 1) (y.ofLp 1) * (√(1 / 4 / Ks 5 j / π) * zg (1 / 4 / Ks 5 j) (x.ofLp 2) (y.ofLp 2))) -/ ring
lemma ch_gp {k} (p : ∀ d<3, Bl k d<Bh k d) (m i z) : inner ℂ (ch (Bl k) (Bh k)) (O (gp m i z))=(Bxy 0 (Am m) k i*Bzz k z:ℝ)+sI m*(Bxy 1 (Am m) k i*Bzz k z:ℝ) := by
  have P (j) : sI m^j=Ipw 0 j+sI m*Ipw 1 j := by
    have d2 : sI m^2= -1 := by unfold sI; split <;> simp
    rw [pow_eq_pow_mod j (n:=4) (by grind)]; unfold Ipw
    --> ⊢ sI m ^ (j % 4) = ↑(if j % 4 = 0 then 1 else if j % 4 = 0 + 2 then -1 else 0) + sI m * ↑(if j % 4 = 1 then 1 else if j % 4 = 1 + 2 then -1 else 0)
    have := Nat.mod_lt j four_pos; /-> this : j % 4 < 4 -/ interval_cases j%4 <;> simp <;> grind
  have e (x) : O (gp m i z) x=∑ j∈range (Am m+1), sI m^j*(Am m).choose j*(((x 0-0)^(Am m-j)*zg (Ea i) 0 (x 0)*((x 1-0)^j*zg (Ea i) 0 (x 1)*((x 2-Ez z)^0*zg (Eb z) (Ez z) (x 2))):ℝ):ℂ) := by
    rw [O_ap,gp_f,gf,add_comm (x 0:ℂ),add_pow,sum_mul]; congr! 1; simp [zg,mul_add,Complex.exp_add]; /-> a✝ : x✝ ∈ range (Am m + 1)  ⊢ (long) -/ ring
  rw [ip,ch_int]; simp only [e]
  --> ⊢ ∫ (x : Space) in bx (Bl k) (Bh k), ∑ x_1 ∈ range (Am m + 1), sI m ^ x_1 * ↑((Am m).choose x_1) * ↑((x.ofLp 0 - 0) ^ (Am m - x_1) * zg (Ea i) 0 (x.ofLp 0) * ((x.ofLp 1 - 0) ^ x_1 * zg (Ea i) 0 (x.ofLp 1) * ((x.ofLp 2 - Ez z) ^ 0 * zg (Eb z) (Ez z) (x.ofLp 2)))) = …
  rw [integral_finset_sum _ fun j _ => ((Continuous.continuousOn (by unfold zg; fun_prop)).integrableOn_compact (bx_cp _ _)).mono_set subset_closure]
  --> ⊢ ∑ i_1 ∈ range (Am m + 1), ∫ (a : Space) in bx (Bl k) (Bh k), sI m ^ i_1 * ↑((Am m).choose i_1) * ↑((a.ofLp 0 - 0) ^ (Am m - i_1) * zg (Ea i) 0 (a.ofLp 0) * ((a.ofLp 1 - 0) ^ i_1 * zg (Ea i) 0 (a.ofLp 1) * ((a.ofLp 2 - Ez z) ^ 0 * zg (Eb z) (Ez z) (a.ofLp 2)))) ∂volume = …
  simp only [Bxy,sum_mul,Complex.ofReal_sum,mul_sum,← sum_add_distrib]; refine sum_congr rfl fun j _ => ?_
  --> j : ℕ;  x✝ : j ∈ range (Am m + 1)  ⊢ (long)
  rw [integral_const_mul,integral_complex_ofReal,bx_sep _ _ (fun x => (x-0)^(Am m-j)*zg (Ea i) 0 x) (fun x => (x-0)^j*zg (Ea i) 0 x) fun x => (x-Ez z)^0*zg (Eb z) (Ez z) x,
    Ad_I (Ea_pos i) (p 0 (by omega)).le,Ad_I (Ea_pos i) (p 1 (by omega)).le,Ad_I (Eb_pos z) (p 2 (by omega)).le,P]
  simp only [sub_zero,At,Bzz,Bl,Bh]; push_cast; ring
lemma ga_ov {a b : ℝ} (h : 0<a+b) (x y) : IE (fun z => ga a x z*ga b y z) (Ov a b*ga (a*b/(a+b)) y x) :=
  (IE.mul (ga_int h ((1/(a+b))•(a•x+b•y))) (ga (a*b/(a+b)) y x)).cg (fun z => by simp [ga,← Real.exp_add,nsq]; field_simp; ring) (mul_comm _ _)
end GG
end
section
section HH
open Numerics
open scoped Real
lemma cover (g : ℕ → ℝ) {n x} (a : g 0 ≤ x) (b : x<g n) : ∃ i<n, g i ≤ x ∧ x<g (i+1) := by
  induction n with
  | zero => linarith
  | succ n h => by_cases c : x<g n <;> grind
lemma Tlo_le (w) {s u v x : ℝ} (h : 0 ≤ s) (a : u ≤ x) (b : x ≤ v) : Tlo w s u v ≤ w*Real.exp (-s*x) ∧ w*Real.exp (-s*x) ≤ Tlo w s v u := by
  have p : Real.exp (-s*x) ≤ Real.exp (-s*u) := by simp only [neg_mul]; /-> ⊢ rexp (-(s * x)) ≤ rexp (-(s * u)) -/ gcongr
  have q : Real.exp (-s*v) ≤ Real.exp (-s*x) := by simp only [neg_mul]; /-> ⊢ rexp (-(s * v)) ≤ rexp (-(s * x)) -/ gcongr
  unfold Tlo; /-> ⊢ w * rexp (-s * if 0 ≤ w then v else u) ≤ w * rexp (-s * x) ∧ w * rexp (-s * x) ≤ w * rexp (-s * if 0 ≤ w then u else v) -/ split <;> constructor <;> nlinarith
lemma tail_le (w) {s u x : ℝ} (h : 0 ≤ s) (a : u ≤ x) : min 0 (w*Real.exp (-s*u)) ≤ w*Real.exp (-s*x) ∧ w*Real.exp (-s*x) ≤ max 0 (w*Real.exp (-s*u)) := by
  have p : Real.exp (-s*x) ≤ Real.exp (-s*u) := by simp only [neg_mul]; gcongr
  have := Real.exp_pos (-s*x)
  --> this : 0 < rexp (-s * x)
  rcases le_total 0 w with q|q
  --> q : 0 ≤ w
  · exact ⟨min_le_of_left_le (by positivity),le_max_of_le_right (by nlinarith)⟩
  --> q : w ≤ 0
  exact ⟨min_le_of_right_le (by nlinarith),le_max_of_le_left (by nlinarith)⟩
lemma Gd_pos (k i) : 0 ≤ Gd k i := abs_nonneg _
lemma grid (k) {r : ℝ} (h : 0 ≤ r) : (∃ i<Gn k, Gd k i ≤ r ∧ r<Gd k (i+1) ∧ ∀ l, Low l (Gd k i^2) (Gd k (i+1)^2) ≤ kr l r ∧ kr l r ≤ Low l (Gd k (i+1)^2) (Gd k i^2))
    ∨ Gd k (Gn k) ≤ r ∧ ∀ l, Linf l (Gd k (Gn k)^2) ≤ kr l r ∧ kr l r ≤ Uinf l (Gd k (Gn k)^2) := by
  rcases lt_or_ge r (Gd k (Gn k)) with p|p
  --> p : r < Gd k (Gn k)
  · obtain ⟨i,a,b,c⟩ := cover (Gd k) (by simpa [Gd,Grid]) p
    --> i : ℕ;  a : i < Gn k;  b : Gd k i ≤ r;  c : r < Gd k (i + 1)
    have T (l j) := Tlo_le (Kw l j) (Ks_pos l j) (pow_le_pow_left₀ (Gd_pos _ _) b 2) (pow_le_pow_left₀ h c.le 2)
    --> T : ∀ (l j : ℕ), Tlo (Kw l j) (Ks l j) (Gd k i ^ 2) (Gd k (i + 1) ^ 2) ≤ Kw l j * rexp (-Ks l j * r ^ 2) ∧ Kw l j * rexp (-Ks l j * r ^ 2) ≤ Tlo (Kw l j) (Ks l j) (Gd k (i + 1) ^ 2) (Gd k i ^ 2)
    exact .inl ⟨i,a,b,c,fun l => ⟨sum_le_sum fun j _ => (T l j).1,sum_le_sum fun j _ => (T l j).2⟩⟩
  --> p : Gd k (Gn k) ≤ r
  have T (l j) := tail_le (Kw l j) (Ks_pos l j) (pow_le_pow_left₀ (Gd_pos _ _) p 2)
  --> T : ∀ (l j : ℕ), min 0 (Kw l j * rexp (-Ks l j * Gd k (Gn k) ^ 2)) ≤ Kw l j * rexp (-Ks l j * r ^ 2) ∧ Kw l j * rexp (-Ks l j * r ^ 2) ≤ max 0 (Kw l j * rexp (-Ks l j * Gd k (Gn k) ^ 2))
  exact .inr ⟨p,fun l => ⟨sum_le_sum fun j _ => by split; simp [‹Ks l j=0›]; exact (T l j).1,sum_le_sum fun j _ => (T l j).2⟩⟩
lemma maj {k} (e : 0 ≤ Eps k) (h : (∀ i<Gn k, 0<Maj k (Gd k i) (Gd k (i+1))) ∧ 1 ≤ Gd k (Gn k)*Linf k (Gd k (Gn k)^2)) (r) (p : r>0) : 1/r ≤ kr k r+Eps k/r^2 := by
  suffices 1 ≤ r*kr k r+Eps k/r by field_simp at this ⊢; /-> this : r ≤ r ^ 2 * kr k r + Eps k  ⊢ r ≤ r ^ 2 * kr k r + Eps k -/ linarith
  obtain ⟨i,a,b,c,d⟩|⟨a,b⟩ := grid k p.le
  --> i : ℕ;  a : i < Gn k;  b : Gd k i ≤ r;  c : r < Gd k (i + 1)
  --> d : ∀ (l : ℕ), Low l (Gd k i ^ 2) (Gd k (i + 1) ^ 2) ≤ kr l r ∧ kr l r ≤ Low l (Gd k (i + 1) ^ 2) (Gd k i ^ 2)
  · obtain ⟨u,v⟩ := lt_min_iff.1 (h.1 i a)
    --> u : 0 < Low k (Gd k i ^ 2) (Gd k (i + 1) ^ 2)
    --> v : 0 < Gd k i * Low k (Gd k i ^ 2) (Gd k (i + 1) ^ 2) + Eps k / Gd k (i + 1) - 1
    have : Eps k/Gd k (i+1) ≤ Eps k/r := by gcongr
    linarith [mul_le_mul b (d k).1 u.le p.le]
  --> a : Gd k (Gn k) ≤ r
  --> b : ∀ (l : ℕ), Linf l (Gd k (Gn k) ^ 2) ≤ kr l r ∧ kr l r ≤ Uinf l (Gd k (Gn k) ^ 2)
  linarith [h.2,mul_le_mul a (b k).1 (by nlinarith [h.2,Gd_pos k (Gn k)]) p.le,div_nonneg e p.le]
lemma mino {k y c} (h : (∀ i<Gn k, 0<Mino k y c (Gd k i) (Gd k (i+1))) ∧ 0<Linf y (Gd k (Gn k)^2) ∧ Uinf k (Gd k (Gn k)^2)-c+1/Linf y (Gd k (Gn k)^2) ≤ 0) {r} (p : 0 ≤ r) :
    0<kr y r ∧ (0<r → kr k r-c+1/kr y r ≤ 1/r) := by
  obtain ⟨i,a,b,e,d⟩|⟨a,b⟩ := grid k p
  --> i : ℕ;  a : i < Gn k;  b : Gd k i ≤ r;  e : r < Gd k (i + 1)
  --> d : ∀ (l : ℕ), Low l (Gd k i ^ 2) (Gd k (i + 1) ^ 2) ≤ kr l r ∧ kr l r ≤ Low l (Gd k (i + 1) ^ 2) (Gd k i ^ 2)
  · obtain ⟨u,v⟩ := lt_min_iff.1 (h.1 i a)
    --> u : 0 < Low y (Gd k i ^ 2) (Gd k (i + 1) ^ 2)
    --> v : 0 < 1 - Gd k (i + 1) * (Low k (Gd k (i + 1) ^ 2) (Gd k i ^ 2) - c + 1 / Low y (Gd k i ^ 2) (Gd k (i + 1) ^ 2))
    refine ⟨u.trans_le (d y).1,fun q => le_trans ?_ (one_div_le_one_div_of_le q e.le)⟩
    --> q : 0 < r  ⊢ kr k r - c + 1 / kr y r ≤ 1 / Gd k (i + 1)
    rw [le_div_iff₀ (q.trans e)]; /-> ⊢ (kr k r - c + 1 / kr y r) * Gd k (i + 1) ≤ 1 -/ nlinarith [one_div_le_one_div_of_le u (d y).1,(d k).2]
  --> a : Gd k (Gn k) ≤ r
  --> b : ∀ (l : ℕ), Linf l (Gd k (Gn k) ^ 2) ≤ kr l r ∧ kr l r ≤ Uinf l (Gd k (Gn k) ^ 2)
  exact ⟨h.2.1.trans_le (b y).1,fun q => by linarith [one_div_le_one_div_of_le h.2.1 (b y).1,(b k).2,h.2.2,one_div_pos.2 q]⟩
variable {H : Type} [SeminormedAddCommGroup H] [InnerProductSpace ℂ H]
lemma ip_l {ι} (s : Finset ι) (a : ι → ℝ) (f : ι → H) (g : H) {G : ι → ℝ} (h : ∀ i∈s, inner ℂ (f i) g=G i) : inner ℂ (∑ i∈s, (a i:ℂ)•f i) g=(∑ i∈s, a i*G i:ℝ) := by
  rw [sum_inner,Complex.ofReal_sum]; /-> ⊢ ∑ i ∈ s, inner ℂ (↑(a i) • f i) g = ∑ i ∈ s, ↑(a i * G i) -/ exact sum_congr rfl fun i p => by rw [inner_smul_left,h i p]; /-> i : ι;  p : i ∈ s  ⊢ (starRingEnd ℂ) ↑(a i) * ↑(G i) = ↑(a i * G i) -/ simp
lemma ip_r {ι} (s : Finset ι) (a : ι → ℝ) (f : ι → H) (g : H) {G : ι → ℝ} (h : ∀ i∈s, inner ℂ g (f i)=G i) : inner ℂ g (∑ i∈s, (a i:ℂ)•f i)=(∑ i∈s, G i*a i:ℝ) := by
  rw [inner_sum,Complex.ofReal_sum]; /-> ⊢ ∑ i ∈ s, inner ℂ g (↑(a i) • f i) = ∑ i ∈ s, ↑(G i * a i) -/ exact sum_congr rfl fun i p => by rw [inner_smul_right,h i p]; /-> i : ι;  p : i ∈ s  ⊢ ↑(a i) * ↑(G i) = ↑(G i * a i) -/ simp [mul_comm]
lemma ip_R {f g : H} {c : ℝ} (h : inner ℂ f g=c) : R f g=c := by simp [R,h]
def orb (s m i : ℕ) : Sw := ∑ a∈range (Np s (Am m)), (Co s (Am m) i a:ℂ)•gb m (Pix s (Am m) a)
lemma orb_ip (k s t m n i j) : inner ℂ (O (orb s m i)) (Op k (orb t n j))=((if m=n then OM k s t (Am m) i j else 0:ℝ):ℂ) := by
  simp only [orb,map_sum,map_smul]
  --> ⊢ inner ℂ (∑ x ∈ range (Np s (Am m)), ↑(Co s (Am m) i x) • O (gb m (Pix s (Am m) x))) (∑ x ∈ range (Np t (Am n)), ↑(Co t (Am n) j x) • (Op k) (gb n (Pix t (Am n) x))) = …
  refine (ip_l _ _ _ _ fun a _ => ip_r _ _ _ _ fun b _ => gb_ip 0 k m n _ _).trans ?_
  --> ⊢ ↑(∑ i_1 ∈ range (Np s (Am m)), Co s (Am m) i i_1 * ∑ i ∈ range (Np t (Am n)), (if m = n then GG 0 k (Am m) (Pix s (Am m) i_1) (Pix t (Am n) i) else 0) * Co t (Am n) j i) = …
  congr 1; /-> ⊢ ∑ i_1 ∈ range (Np s (Am m)), … = if m = n then OM k s t (Am m) i j else 0 -/ by_cases e : m=n <;> simp [e,OM_e,OMF,OH_e,OHF]
lemma Op0 : Op 0=O := rfl
lemma Op1 : Op 1=Lap := rfl
lemma orb_ip0 (s t m n i j) : inner ℂ (O (orb s m i)) (O (orb t n j))=((if m=n then OM 0 s t (Am m) i j else 0:ℝ):ℂ) := orb_ip 0 s t m n i j
lemma Am_lt {m} (h : m<15) : Am m<8 := by unfold Am; /-> ⊢ m - 7 + (7 - m) < 8 -/ omega
@[simp] lemma Am_a (m) : Am (7+m)=m := by unfold Am; /-> ⊢ 7 + m - 7 + (7 - (7 + m)) = m -/ omega
lemma Am_b {m} (h : m<8) : Am (7-m)=m := by unfold Am; /-> ⊢ 7 - m - 7 + (7 - (7 - m)) = m -/ omega
lemma Am_c {m} (h : m<15) : Am (14-m)=Am m := by unfold Am; omega
lemma gram_schmidt (d v : ℕ → H) (n) (p : ∀ k<n, 0<R (d k) (d k)-∑ j∈range k, R (v j) (d k)^2)
    (h : ∀ k<n, v k=((1/√(R (d k) (d k)-∑ j∈range k, R (v j) (d k)^2):ℝ):ℂ)•(d k-∑ j∈range k, (R (v j) (d k):ℂ)•v j)) : ∀ i<n, ∀ j<n, R (v i) (v j)=if i=j then 1 else 0 := by
  induction n with
  --> p : ∀ k < 0, 0 < R (d k) (d k) - ∑ j ∈ range k, R (v j) (d k) ^ 2
  --> h : ∀ k < 0, v k = ↑(1 / √(R (d k) (d k) - ∑ j ∈ range k, R (v j) (d k) ^ 2)) • (d k - ∑ j ∈ range k, ↑(R (v j) (d k)) • v j)
  --> ⊢ ∀ i < 0, ∀ j < 0, R (v i) (v j) = if i = j then 1 else 0
  | zero => simp
  | succ n I =>
    --> I : (∀ k < n, 0 < R (d k) (d k) - ∑ j ∈ range k, R (v j) (d k) ^ 2) → (∀ k < n, v k = ↑(1 / √(R (d k) (d k) - ∑ j ∈ range k, R (v j) (d k) ^ 2)) • (d k - ∑ j ∈ range k, ↑(R (v j) (d k)) • v j)) → ∀ i < n, ∀ j < n, R (v i) (v j) = if i = j then 1 else 0
    --> p : ∀ k < n + 1, 0 < R (d k) (d k) - ∑ j ∈ range k, R (v j) (d k) ^ 2;  h : ∀ k < n + 1, …
    --> ⊢ ∀ i < n + 1, ∀ j < n + 1, R (v i) (v j) = if i = j then 1 else 0
    have I := I (fun k _ => p k (by omega)) fun k _ => h k (by omega)
    --> I : ∀ i < n, ∀ j < n, R (v i) (v j) = if i = j then 1 else 0
    have p := p n (by omega); have h := h n (by omega)
    --> p : 0 < R (d n) (d n) - ∑ j ∈ range n, R (v j) (d n) ^ 2
    --> h : v n = ↑(1 / √(R (d n) (d n) - ∑ j ∈ range n, R (v j) (d n) ^ 2)) • (d n - ∑ j ∈ range n, ↑(R (v j) (d n)) • v j)
    have a (i) (q : i<n) : R (v i) (v n)=0 := by
      rw [h]; simp only [R_smulr,R_subr,R_sumr]; apply mul_eq_zero_of_right
      --> ⊢ R (v i) (d n) - ∑ x ∈ range n, R (v x) (d n) * R (v i) (v x) = 0
      rw [sum_congr rfl fun j m => by rw [I i q j (mem_range.1 m)]]; /-> ⊢ (R (v i) (d n) - ∑ j ∈ range n, R (v j) (d n) * if i = j then 1 else 0) = 0 -/ simp [q]
    have b : R (v n) (v n)=1 := by
      nth_rw 1 [h]; simp only [R_smull,R_subl,R_suml]
      --> ⊢ 1 / √(R (d n) (d n) - ∑ j ∈ range n, R (v j) (d n) ^ 2) * (R (d n) (v n) - ∑ x ∈ range n, R (v x) (d n) * R (v x) (v n)) = 1
      rw [sum_eq_zero (f:=fun j => R (v j) (d n)*R (v j) (v n)) fun j m => by simp [a j (mem_range.1 m)],R_comm _ (v n),h]
      --> ⊢ … * (R (↑(1 / √(R (d n) (d n) - ∑ j ∈ range n, R (v j) (d n) ^ 2)) • (d n - ∑ j ∈ range n, ↑(R (v j) (d n)) • v j)) (d n) - 0) = 1
      simp only [R_smull,R_subl,R_suml,← pow_two,sub_zero]; generalize R (d n) (d n)-_=x at *
      --> x : ℝ;  p : 0 < x;  h : v n = ↑(1 / √x) • (d n - ∑ j ∈ range n, ↑(R (v j) (d n)) • v j)
      --> ⊢ 1 / √x * (1 / √x * x) = 1
      field_simp; /-> ⊢ x = √x ^ 2 -/ simp [p.le]
    intro i u j w; have := R_comm (v i) (v j); clear h p; /-> p : ∀ k < n + 1, 0 < R (d k) (d k) - ∑ j ∈ range k, R (v j) (d k) ^ 2;  h : ∀ k < n + 1, v k = ↑(1 / √(R (d k) (d k) - ∑ j ∈ range k, R (v j) (d k) ^ 2)) • (d k - ∑ j ∈ range k, ↑(R (v j) (d k)) • v j);  i : ℕ;  u : i < n + 1;  j : ℕ;  w : j < n + 1;  this : R (v i) (v j) = R (v j) (v i) -/ grind
lemma OM_id (F : Facts) {s m} (hs : s<2) (hm : m<15) : ∀ i<Nq s (Am m), ∀ j<Nq s (Am m), OM 0 s s (Am m) i j=if i=j then 1 else 0 := by
  let d (l) : Ob := ∑ a∈range (Np s (Am m)), (Cd s (Am m) l a:ℂ)•O (gb m (Pix s (Am m) a))
  let v (k) : Ob := ∑ l∈range (Nq s (Am m)), (Gs k s (Am m) l:ℂ)•d l
  have a (i j) : R (d i) (d j)=Sd s (Am m) i j := by simp only [d,R_lin,← Op0,ip_R (gb_ip _ _ _ _ _ _),if_true,Sd_e,SdF]
  have b (j k) : R (v j) (d k)=∑ l∈range (Nq s (Am m)), Gs j s (Am m) l*Sd s (Am m) l k := by rw [R_suml]; /-> ⊢ ∑ i ∈ range (Nq s (Am m)), R (↑(Gs j s (Am m) i) • d i) (d k) = … -/ simp only [R_smull,a]
  have c (i) (h : i<Nq s (Am m)) : v i=O (orb s m i) := by
    simp only [v,d,orb,map_sum,map_smul,smul_sum]; rw [sum_comm]; refine sum_congr rfl fun a q => ?_
    --> a : ℕ;  q : a ∈ range (Np s (Am m))
    --> ⊢ ∑ x ∈ range (Nq s (Am m)), ↑(Gs i s (Am m) x) • ↑(Cd s (Am m) x a) • O (gb m (Pix s (Am m) a)) = ↑(Co s (Am m) i a) • O (gb m (Pix s (Am m) a))
    rw [Co,if_pos ⟨hs,mem_range.1 q,h⟩]; /-> ⊢ … = ↑(∑ l ∈ range (Nq s (Am m)), Gs i s (Am m) l * Cd s (Am m) l a) • O (gb m (Pix s (Am m) a)) -/ simp only [Complex.ofReal_sum,sum_smul,Complex.ofReal_mul,mul_smul]
  intro i p j q
  --> i : ℕ;  p : i < Nq s (Am m);  j : ℕ;  q : j < Nq s (Am m)
  rw [← gram_schmidt d v _ (fun k h => by simp only [a,b]; exact F_gs F s hs _ (Am_lt hm) k h) (fun k h => ?_) i p j q,c i p,c j q,ip_R (orb_ip0 ..),if_pos rfl]
  --> k : ℕ;  h : k < Nq s (Am m)
  --> ⊢ v k = ↑(1 / √(R (d k) (d k) - ∑ j ∈ range k, R (v j) (d k) ^ 2)) • (d k - ∑ j ∈ range k, ↑(R (v j) (d k)) • v j)
  have e (l) : Gs k s (Am m) l=(1/√(R (d k) (d k)-∑ j∈range k, R (v j) (d k)^2))*(Dl k l-∑ j∈range k, R (v j) (d k)*Gs j s (Am m) l) := by
    rw [Gs,if_pos h]; simp only [a,b]; ring
  generalize 1/√_=x at *
  --> x : ℝ
  --> e : ∀ (l : ℕ), Gs k s (Am m) l = x * (↑(Dl k l) - ∑ j ∈ range k, R (v j) (d k) * Gs j s (Am m) l)
  --> ⊢ v k = ↑x • (d k - ∑ j ∈ range k, ↑(R (v j) (d k)) • v j)
  conv_lhs => simp only [v,e]
  --> ⊢ ∑ x_1 ∈ range (Nq s (Am m)), ↑(x * (↑(Dl k x_1) - ∑ x ∈ range k, R (∑ l ∈ range (Nq s (Am m)), ↑(Gs x s (Am m) l) • d l) (d k) * Gs x s (Am m) x_1)) • d x_1 = …
  simp only [Complex.ofReal_mul,mul_smul,← smul_sum,Complex.ofReal_sub,sub_smul,sum_sub_distrib,Complex.ofReal_sum,sum_smul]
  --> ⊢ ↑x • (∑ x ∈ range (Nq s (Am m)), ↑↑(Dl k x) • d x - ∑ x ∈ range (Nq s (Am m)), ∑ x_1 ∈ range k, ↑(R (∑ l ∈ range (Nq s (Am m)), ↑(Gs x_1 s (Am m) l) • d l) (d k)) • ↑(Gs x_1 s (Am m) x) • d x) = …
  congr 2
  --> ⊢ ∑ x ∈ range (Nq s (Am m)), ↑↑(Dl k x) • d x = d k
  · simp [h,apply_ite Complex.ofReal]
  --> ⊢ ∑ x ∈ range (Nq s (Am m)), ∑ x_1 ∈ range k, ↑(R (∑ l ∈ range (Nq s (Am m)), ↑(Gs x_1 s (Am m) l) • d l) (d k)) • ↑(Gs x_1 s (Am m) x) • d x = ∑ j ∈ range k, ↑(R (v j) (d k)) • v j
  rw [sum_comm]; simp only [← smul_sum]; /-> ⊢ ∑ x ∈ range k, ↑(R (∑ l ∈ range (Nq s (Am m)), ↑(Gs x s (Am m) l) • d l) (d k)) • ∑ x_1 ∈ range (Nq s (Am m)), ↑(Gs x s (Am m) x_1) • d x_1 = … -/ rfl
def fs (s p : ℕ) := orb s (Om s p) (Ok s p)
lemma fs_ip (F : Facts) {s} (hs : s<2) {p q} (a : p<Mo s) (b : q<Mo s) : inner ℂ (O (fs s p)) (O (fs s q))=((Dl p q:ℝ):ℂ) := by
  have a := F_om F s hs p a; have b := F_om F s hs q b
  --> a : Om s p < 15 ∧ Ok s p < Nq s (Am (Om s p)) ∧ Fo s (Om s p) + Ok s p = p
  --> b : Om s q < 15 ∧ Ok s q < Nq s (Am (Om s q)) ∧ Fo s (Om s q) + Ok s q = q
  rw [fs,fs,orb_ip0,Dl_R]; congr 1
  --> ⊢ (if Om s p = Om s q then OM 0 s s (Am (Om s p)) (Ok s p) (Ok s q) else 0) = if p = q then 1 else 0
  have := OM_id F hs a.1 _ a.2.1 (Ok s q); /-> this : Ok s q < Nq s (Am (Om s p)) → OM 0 s s (Am (Om s p)) (Ok s p) (Ok s q) = if Ok s p = Ok s q then 1 else 0 -/ grind
def LC {E} [AddCommGroup E] [Module ℂ E] (n : ℕ → ℕ) (α : ℕ → ℕ → ℂ) (f : ℕ → ℕ → E) := ∑ m∈range 15, ∑ i∈range (n (Am m)), α m i•f m i
lemma LC_map (L : Sw →ₗ[ℂ] Ob) (n α f) : L (LC n α f)=LC n α fun m i => L (f m i) := by simp only [LC,map_sum,map_smul]
lemma R_cl (c : ℂ) (f g : H) : R (c•f) g=R c (inner ℂ f g) := by rw [R_C,R,inner_smul_left]
lemma R_mr (c : ℝ) (a b : ℂ) : R a (c*b)=c*R a b := R_smulr c b a
lemma R_ml (c : ℝ) (a b : ℂ) : R (c*a) b=c*R a b := R_smull c a b
lemma LC_R (n α f) (g : Ob) : R (LC n α f) g=∑ m∈range 15, ∑ i∈range (n (Am m)), R (α m i) (inner ℂ (f m i) g) := by simp only [LC,R_suml,R_cl]
def BG (f g : ℕ → ℕ → Ob) (G : ℕ → ℕ → ℕ → ℝ) := ∀ m n i j, inner ℂ (f m i) (g n j)=((if m=n then G (Am m) i j else 0:ℝ):ℂ)
lemma BG.ip {f g G} (h : BG f g G) (n α i) {m} (p : m∈range 15) : inner ℂ (f m i) (LC n α g)=∑ j∈range (n (Am m)), G (Am m) i j*α m j := by
  simp [LC,inner_sum,inner_smul_right,h _ _ _ _,apply_ite Complex.ofReal,mem_range.1 p,mul_comm]
def QF (n : ℕ → ℕ) (α : ℕ → ℕ → ℂ) (G : ℕ → ℕ → ℕ → ℝ) := ∑ m∈range 15, ∑ i∈range (n (Am m)), ∑ j∈range (n (Am m)), G (Am m) i j*R (α m i) (α m j)
lemma BG.R {f g G} (h : BG f g G) (n α) : R (LC n α f) (LC n α g)=QF n α G := by
  rw [LC_R]; /-> ⊢ ∑ m ∈ range 15, ∑ i ∈ range (n (Am m)), _root_.R (α m i) (inner ℂ (f m i) (LC n α g)) = QF n α G -/ exact sum_congr rfl fun m p => by simp only [h.ip _ _ _ p,R_sumr,R_mr]
lemma QF_pos {n α} {G : ℕ → ℕ → ℕ → ℝ} (h : ∀ m<8, psd (n m) (G m)) : 0 ≤ QF n α G := sum_nonneg fun m p => PS.R (h _ (Am_lt (mem_range.1 p))) _
lemma sum15 (f : ℕ → ℝ) : ∑ m∈range 15, Dm (Am m)*f m=∑ m∈range 8, (f (7+m)+f (7-m)) := by simp [sum_range_succ,Am,Dm]; /-> ⊢ f 0 + f 1 + f 2 + f 3 + f 4 + f 5 + f 6 + 2 * f 7 + f 8 + f 9 + f 10 + f 11 + f 12 + f 13 + f 14 = f 7 + f 7 + (f 8 + f 6) + (f 9 + f 5) + (f 10 + f 4) + (f 11 + f 3) + (f 12 + f 2) + (f 13 + f 1) + (f 14 + f 0) -/ ring
lemma sum15' (f : ℕ → ℝ) : ∑ m∈range 15, f m=∑ m∈range 15, (f m+f (14-m))/2 := by simp [sum_range_succ]; /-> ⊢ f 0 + f 1 + f 2 + f 3 + f 4 + f 5 + f 6 + f 7 + f 8 + f 9 + f 10 + f 11 + f 12 + f 13 + f 14 = (f 0 + f 14) / 2 + (f 1 + f 13) / 2 + (f 2 + f 12) / 2 + (f 3 + f 11) / 2 + (f 4 + f 10) / 2 + (f 5 + f 9) / 2 + (f 6 + f 8) / 2 + f 7 + (f 8 + f 6) / 2 + (f 9 + f 5) / 2 + (f 10 + f 4) / 2 + (f 11 + f 3) / 2 + (f 12 + f 2) / 2 + (f 13 + f 1) / 2 + (f 14 + f 0) / 2 -/ ring
def tr5 (m i : ℕ) : Ob := Lap (orb 5 m i)+(Kap0:ℂ)•O (orb 5 m i)
lemma box_lt (F : Facts) (k) (h : k∈range Nbx) (d) (p : d<3) : Bl k d<Bh k d := ((F_box F k (mem_range.1 h)).2.2 d p).2.2.1
lemma Vol_pos (F : Facts) (k) (h : k∈range Nbx) : 0<Vol k := by
  have e (d p) := sub_pos.2 (box_lt F k h d p); /-> e : ∀ d < 3, 0 < Bh k d - Bl k d -/ exact mul_pos (e 0 (by omega)) (mul_pos (e 1 (by omega)) (e 2 (by omega)))
lemma rough1 (F : Facts) (f : Sw) : ∑ k∈range Nbx, ‖inner ℂ (ch (Bl k) (Bh k)) (O f)‖^2/Bdg k ≤ R (O f) (Lap f)+Kap0*R (O f) (O f)+1000*∑ m∈range 15, ∑ i∈range (Nq 5 (Am m)), R (inner ℂ (tr5 m i) (O f)) (inner ℂ (tr5 m i) (O f)) := by
  obtain ⟨-,t1,t2,k0,e0,-⟩ := F_par F
  --> t1 : 0 < Th1;  t2 : 0 < Th2;  k0 : 0 < Kap0;  e0 : 0 ≤ EpG
  obtain ⟨z,hz⟩ : ∃ z : ℕ → ℂ, ∀ k, z k=(1/Bdg k:ℝ)*inner ℂ (ch (Bl k) (Bh k)) (O f) := ⟨_,fun _ => rfl⟩
  obtain ⟨α,ha⟩ : ∃ α : ℕ → ℕ → ℂ, ∀ m i, α m i=inner ℂ (O (orb 5 m i)) (∑ k∈range Nbx, z k•ch (Bl k) (Bh k)) := ⟨_,fun _ _ => rfl⟩
  obtain ⟨u,hu⟩ : ∃ u, u=LC (Nq 5) α (orb 5) := ⟨_,rfl⟩
  have G := green (range Nbx) (range (Kn 5)) Bl Bh (box_lt F) z (Kw 5) (fun j => 1/4/Ks 5 j) (fun j p => by have := F_kg F j (mem_range.1 p); positivity) k0 e0 (fun r p => by
    --> r : ℝ;  p : r ≥ 0
    --> ⊢ 1 / (r ^ 2 + Kap0) ≤ EpG + ∑ j ∈ range (Kn 5), Kw 5 j * rexp (-(1 / 4 / (1 / 4 / Ks 5 j)) * r ^ 2)
    simp only [div_div_cancel₀ (by norm_num : (1/4:ℝ)≠0)]; change _ ≤ _+kr 5 r
    --> ⊢ 1 / (r ^ 2 + Kap0) ≤ EpG + kr 5 r
    obtain ⟨i,a,b,c,d⟩|⟨a,b⟩ := grid 5 p
    --> i : ℕ;  a : i < Gn 5;  b : Gd 5 i ≤ r;  c : r < Gd 5 (i + 1)
    --> d : ∀ (l : ℕ), Low l (Gd 5 i ^ 2) (Gd 5 (i + 1) ^ 2) ≤ kr l r ∧ kr l r ≤ Low l (Gd 5 (i + 1) ^ 2) (Gd 5 i ^ 2)
    · grw [← (d 5).1,← (F_gre F).1 i a]; gcongr; /-> ⊢ 0 ≤ Gd 5 i -/ exact Gd_pos _ _
    --> a : Gd 5 (Gn 5) ≤ r
    --> b : ∀ (l : ℕ), Linf l (Gd 5 (Gn 5) ^ 2) ≤ kr l r ∧ kr l r ≤ Uinf l (Gd 5 (Gn 5) ^ 2)
    grw [← (b 5).1,← (F_gre F).2]; gcongr; exact Gd_pos _ _) (f+u)
  --> G : 2 * ∑ k ∈ range Nbx, R (z k) (inner ℂ (ch (Bl k) (Bh k)) (O (f + u))) ≤ R (O (f + u)) (Lap (f + u)) + Kap0 * R (O (f + u)) (O (f + u)) + EpG * (↑(#(range Nbx)) * ∑ k ∈ range Nbx, ‖z k‖ ^ 2 * vol (Bl k) (Bh k)) + ∑ j ∈ range (Kn 5), Kw 5 j * ∑ k ∈ range Nbx, ∑ l ∈ range Nbx, GB (1 / 4 / Ks 5 j) (Bl k) (Bh k) (Bl l) (Bh l) * R (z k) (z l)
  simp only [map_add,inner_add_right,R_addl,R_addr,sum_add_distrib,lap_sym u f,R_comm (O u) (O f)] at G
  --> G : 2 * (∑ x ∈ range Nbx, R (z x) (inner ℂ (ch (Bl x) (Bh x)) (O f)) + ∑ x ∈ range Nbx, R (z x) (inner ℂ (ch (Bl x) (Bh x)) (O u))) ≤ R (O f) (Lap f) + R (O f) (Lap u) + (R (O f) (Lap u) + R (O u) (Lap u)) + Kap0 * (R (O f) (O f) + R (O f) (O u) + (R (O f) (O u) + R (O u) (O u))) + … + …
  have a1 : ∑ k∈range Nbx, R (z k) (inner ℂ (ch (Bl k) (Bh k)) (O u))=∑ m∈range 15, ∑ i∈range (Nq 5 (Am m)), R (α m i) (α m i) := by
    simp only [← R_cl,← R_suml]; rw [R_comm,hu,LC_map,LC_R]; /-> ⊢ ∑ m ∈ range 15, ∑ i ∈ range (Nq 5 (Am m)), R (α m i) (inner ℂ (O (orb 5 m i)) (∑ i ∈ range Nbx, z i • ch (Bl i) (Bh i))) = … -/ simp only [← ha]
  have a2 : R (O u) (Lap u)+Kap0*R (O u) (O u) ≤ 999/1000*∑ m∈range 15, ∑ i∈range (Nq 5 (Am m)), R (α m i) (α m i) := by
    simp only [hu,LC_map]; rw [← Op1,BG.R (G:=OM 1 5 5) (orb_ip 1 5 5),BG.R (G:=OM 0 5 5) (orb_ip0 5 5)]
    --> ⊢ QF (Nq 5) α (OM 1 5 5) + Kap0 * QF (Nq 5) α (OM 0 5 5) ≤ …
    have := QF_pos (α:=α) (F_du F)
    --> this : 0 ≤ QF (Nq 5) α fun m i j => 999 / 1000 * ↑(Dl i j) - (OM 1 5 5 m i j + Kap0 * OM 0 5 5 m i j)
    simp only [QF,sub_mul,add_mul,mul_assoc,sum_sub_distrib,sum_add_distrib,← mul_sum,Dl_R,ite_mul,one_mul,zero_mul,sum_ite_eq,sum_ite_mem,inter_self] at this ⊢; linarith
  have a3 : R (O f) (Lap u)+Kap0*R (O f) (O u)=∑ m∈range 15, ∑ i∈range (Nq 5 (Am m)), R (α m i) (inner ℂ (tr5 m i) (O f)) := by
    rw [← LC_R,← R_smulr,← R_addr,R_comm,hu]; /-> ⊢ R (Lap (LC (Nq 5) α (orb 5)) + ↑Kap0 • O (LC (Nq 5) α (orb 5))) (O f) = R (LC (Nq 5) α tr5) (O f) -/ simp only [LC,map_sum,map_smul,tr5,smul_add,sum_add_distrib,smul_sum,smul_comm (Kap0:ℂ)]
  have a4 := sum_le_sum (s:=range 15) fun m _ => sum_le_sum (s:=range (Nq 5 (Am m))) fun i _ => R_young (α m i) (inner ℂ (tr5 m i) (O f)) (c:=1000) (by norm_num)
  --> a4 : ∑ i ∈ range 15, ∑ i_1 ∈ range (Nq 5 (Am i)), 2 * R (α i i_1) (inner ℂ (tr5 i i_1) (O f)) ≤ ∑ i ∈ range 15, ∑ i_1 ∈ range (Nq 5 (Am i)), (R (α i i_1) (α i i_1) / 1000 + 1000 * R (inner ℂ (tr5 i i_1) (O f)) (inner ℂ (tr5 i i_1) (O f)))
  simp only [sum_add_distrib,← mul_sum,← sum_div] at a4
  --> a4 : 2 * ∑ i ∈ range 15, ∑ i_1 ∈ range (Nq 5 (Am i)), … ≤ (∑ i ∈ range 15, ∑ i_1 ∈ range (Nq 5 (Am i)), R (α i i_1) (α i i_1)) / 1000 + 1000 * ∑ i ∈ range 15, ∑ i_1 ∈ range (Nq 5 (Am i)), …
  have a5 : ∑ k∈range Nbx, ∑ l∈range Nbx, Boo k l*R (z k) (z l)= -∑ m∈range 15, ∑ i∈range (Nq 5 (Am m)), R (α m i) (α m i) := by
    obtain ⟨b,hb⟩ : ∃ b : ℕ → ℕ → ℕ → ℂ, ∀ r m i, b r m i=∑ k∈range Nbx, Bo m k i r*z k := ⟨_,fun _ _ _ => rfl⟩
    have e (m i) : α m i=b 0 (Am m) i+conj (sI m)*b 1 (Am m) i := by
      rw [ha,inner_sum,hb,hb,mul_sum,← sum_add_distrib]; refine sum_congr rfl fun k p => ?_
      --> k : ℕ;  p : k ∈ range Nbx
      --> ⊢ inner ℂ (O (orb 5 m i)) (z k • ch (Bl k) (Bh k)) = ↑(Bo (Am m) k i 0) * z k + (starRingEnd ℂ) (sI m) * (↑(Bo (Am m) k i 1) * z k)
      rw [inner_smul_right,← inner_conj_symm]
      --> ⊢ z k * (starRingEnd ℂ) (inner ℂ (ch (Bl k) (Bh k)) (O (orb 5 m i))) = …
      simp only [orb,map_sum,map_smul,inner_sum,inner_smul_right,gb,ch_gp (box_lt F k p),Bo,Complex.ofReal_sum,sum_mul,mul_sum,← sum_add_distrib]
      congr! 1; simp; /-> a✝ : x✝ ∈ range (Np 5 (Am m))  ⊢ (long) -/ ring
    have z0 (i) : b 1 0 i=0 := by simp [hb,Bo,Bxy,Ipw]
    let T (m) := ∑ i∈range (Nq 5 m), ∑ r∈range 2, R (b r m i) (b r m i)
    have : ∑ m∈range 15, ∑ i∈range (Nq 5 (Am m)), R (α m i) (α m i)=∑ m∈range 8, ((if m=0 then 1 else 2:ℕ):ℝ)*T m := by
      rw [sum15',sum_congr (g:=fun m => T (Am m)) rfl]; simp [sum_range_succ,Am]; /-> ⊢ T 7 + T 6 + T 5 + T 4 + T 3 + T 2 + T 1 + T 0 + T 1 + T 2 + T 3 + T 4 + T 5 + T 6 + T 7 = T 0 + 2 * T 1 + 2 * T 2 + 2 * T 3 + 2 * T 4 + 2 * T 5 + 2 * T 6 + 2 * T 7 -/ ring
      --> ⊢ ∀ x ∈ range 15, (∑ i ∈ range (Nq 5 (Am x)), R (α x i) (α x i) + ∑ i ∈ range (Nq 5 (Am (14 - x))), R (α (14 - x) i) (α (14 - x) i)) / 2 = T (Am x)
      intro m p; have p := mem_range.1 p
      --> m : ℕ;  p✝ : m ∈ range 15;  p : m < 15
      --> ⊢ (∑ i ∈ range (Nq 5 (Am m)), R (α m i) (α m i) + ∑ i ∈ range (Nq 5 (Am (14 - m))), R (α (14 - m) i) (α (14 - m) i)) / 2 = T (Am m)
      simp only [e,Am_c p,← sum_add_distrib,sum_div]; refine sum_congr rfl fun i _ => ?_
      --> i : ℕ;  x✝ : i ∈ range (Nq 5 (Am m))
      --> ⊢ (R (b 0 (Am m) i + (starRingEnd ℂ) (sI m) * b 1 (Am m) i) (b 0 (Am m) i + (starRingEnd ℂ) (sI m) * b 1 (Am m) i) + R (b 0 (Am m) i + (starRingEnd ℂ) (sI (14 - m)) * b 1 (Am m) i) (b 0 (Am m) i + (starRingEnd ℂ) (sI (14 - m)) * b 1 (Am m) i)) / 2 = ∑ r ∈ range 2, R (b r (Am m) i) (b r (Am m) i)
      by_cases q : m=7; /-> q : m = 7 -/ simp [q,Am,z0,sum_range_succ]
      --> q : ¬m = 7
      unfold sI; /-> ⊢ (R (b 0 (Am m) i + (starRingEnd ℂ) (if 7 ≤ m then Complex.I else -Complex.I) * b 1 (Am m) i) (b 0 (Am m) i + (starRingEnd ℂ) (if 7 ≤ m then Complex.I else -Complex.I) * b 1 (Am m) i) + R (b 0 (Am m) i + (starRingEnd ℂ) (if 7 ≤ 14 - m then Complex.I else -Complex.I) * b 1 (Am m) i) (b 0 (Am m) i + (starRingEnd ℂ) (if 7 ≤ 14 - m then Complex.I else -Complex.I) * b 1 (Am m) i)) / 2 = … -/ split_ifs <;> first | omega | (simp [sum_range_succ,R_re]; ring)
    rw [this]; simp only [Boo,neg_mul,sum_neg_distrib,T,hb,R_suml]; simp only [R_sumr,R_ml,R_mr,mul_sum,sum_mul]
    --> ⊢ -∑ x ∈ range Nbx, ∑ x_1 ∈ range Nbx, ∑ x_2 ∈ range 8, ∑ x_3 ∈ range (Nq 5 x_2), ∑ i ∈ range 2, ↑(if x_2 = 0 then 1 else 2) * (Bo x_2 x x_3 i * Bo x_2 x_1 x_3 i) * R (z x) (z x_1) = -∑ x ∈ range 8, ∑ x_1 ∈ range (Nq 5 x), ∑ x_2 ∈ range 2, ∑ x_3 ∈ range Nbx, ∑ i ∈ range Nbx, ↑(if x = 0 then 1 else 2) * (Bo x i x_1 x_2 * (Bo x x_3 x_1 x_2 * R (z x_3) (z i)))
    congr 1; iterate 3 rw [sum_comm_cycle]; refine sum_congr rfl fun _ _ => ?_
    --> x✝⁵ : ℕ;  x✝⁴ : x✝⁵ ∈ range 8;  x✝³ : ℕ;  x✝² : x✝³ ∈ range (Nq 5 x✝⁵);  x✝¹ : ℕ;  x✝ : x✝¹ ∈ range 2
    --> ⊢ ∑ x ∈ range Nbx, ∑ y ∈ range Nbx, ↑(if x✝⁵ = 0 then 1 else 2) * (Bo x✝⁵ x x✝³ x✝¹ * Bo x✝⁵ y x✝³ x✝¹) * R (z x) (z y) = ∑ x ∈ range Nbx, ∑ i ∈ range Nbx, ↑(if x✝⁵ = 0 then 1 else 2) * (Bo x✝⁵ i x✝³ x✝¹ * (Bo x✝⁵ x x✝³ x✝¹ * R (z x) (z i)))
    congr! 2; /-> x✝⁶ : x✝⁷ ∈ range 8;  x✝⁴ : x✝⁵ ∈ range (Nq 5 x✝⁷);  x✝² : x✝³ ∈ range 2;  a✝¹ : x✝¹ ∈ range Nbx;  a✝ : x✝ ∈ range Nbx  ⊢ ↑(if x✝⁷ = 0 then 1 else 2) * (Bo x✝⁷ x✝¹ x✝⁵ x✝³ * Bo x✝⁷ x✝ x✝⁵ x✝³) * R (z x✝¹) (z x✝) = ↑(if x✝⁷ = 0 then 1 else 2) * (Bo x✝⁷ x✝ x✝⁵ x✝³ * (Bo x✝⁷ x✝¹ x✝⁵ x✝³ * R (z x✝¹) (z x✝))) -/ ring
  have P := (PS_tri (B:=Boo) (fun k l => by unfold Boo; simp only [mul_comm (Bo _ k _ _)]) (F_rough F)).R z
  --> P : 0 ≤ ∑ i ∈ range Nbx, ∑ j ∈ range Nbx, ((if i = j then Bdg i - EpG * ↑Nbx * Vol i else 0) - ∑ j_1 ∈ range (Kn 5), Kw 5 j_1 * (Hb 0 i j j_1 * (Hb 1 i j j_1 * Hb 2 i j j_1)) - Boo i j) * R (z i) (z j)
  simp only [sub_mul,sum_sub_distrib,ite_mul,zero_mul,sum_ite_eq,sum_ite_mem,inter_self,a5] at P
  --> P : 0 ≤ ∑ x ∈ range Nbx, Bdg x * R (z x) (z x) - ∑ x ∈ range Nbx, EpG * ↑Nbx * Vol x * R (z x) (z x) - ∑ x ∈ range Nbx, ∑ x_1 ∈ range Nbx, (∑ j ∈ range (Kn 5), Kw 5 j * (Hb 0 x x_1 j * (Hb 1 x x_1 j * Hb 2 x x_1 j))) * R (z x) (z x_1) - -∑ m ∈ range 15, ∑ i ∈ range (Nq 5 (Am m)), R (α m i) (α m i)
  have a6 : ∑ j∈range (Kn 5), Kw 5 j*∑ k∈range Nbx, ∑ l∈range Nbx, GB (1/4/Ks 5 j) (Bl k) (Bh k) (Bl l) (Bh l)*R (z k) (z l)=∑ k∈range Nbx, ∑ l∈range Nbx, (∑ j∈range (Kn 5), Kw 5 j*(Hb 0 k l j*(Hb 1 k l j*Hb 2 k l j)))*R (z k) (z l) := by
    simp only [mul_sum,sum_mul]; rw [← sum_comm_cycle]; congr! 3 with k p l q j r
    --> k : ℕ;  p : k ∈ range Nbx;  l : ℕ;  q : l ∈ range Nbx;  j : ℕ;  r : j ∈ range (Kn 5)
    --> ⊢ Kw 5 j * (… * R (z k) (z l)) = … * R (z k) (z l)
    rw [GB_eq (F_kg F j (mem_range.1 r)) (box_lt F k p) (box_lt F l q)]; /-> ⊢ Kw 5 j * (Hb 0 k l j * (Hb 1 k l j * Hb 2 k l j) * R (z k) (z l)) = … -/ ring
  have a7 (k) : R (z k) (inner ℂ (ch (Bl k) (Bh k)) (O f))=‖inner ℂ (ch (Bl k) (Bh k)) (O f)‖^2/Bdg k := by rw [hz,R_ml,R_self]; /-> ⊢ 1 / Bdg k * ‖inner ℂ (ch (Bl k) (Bh k)) (O f)‖ ^ 2 = ‖inner ℂ (ch (Bl k) (Bh k)) (O f)‖ ^ 2 / Bdg k -/ ring
  have a8 (k) : Bdg k*R (z k) (z k)=‖inner ℂ (ch (Bl k) (Bh k)) (O f)‖^2/Bdg k := by rw [hz,R_ml,R_mr,R_self]; by_cases Bdg k=0; simp [‹Bdg k=0›]; /-> h✝ : ¬Bdg k = 0  ⊢ Bdg k * (1 / Bdg k * (1 / Bdg k * …)) = ‖inner ℂ (ch (Bl k) (Bh k)) (O f)‖ ^ 2 / Bdg k -/ field_simp
  have a9 (k) : EpG*Nbx*Vol k*R (z k) (z k)=EpG*(Nbx*(‖z k‖^2*vol (Bl k) (Bh k))) := by rw [R_self,Vol,vol]; /-> ⊢ EpG * ↑Nbx * ((Bh k 0 - Bl k 0) * ((Bh k 1 - Bl k 1) * (Bh k 2 - Bl k 2))) * ‖z k‖ ^ 2 = EpG * (↑Nbx * (‖z k‖ ^ 2 * ((Bh k 0 - Bl k 0) * ((Bh k 1 - Bl k 1) * (Bh k 2 - Bl k 2))))) -/ ring
  simp only [a7,a6,card_range] at G; simp only [a8,a9,← mul_sum] at P
  --> G : 2 * (∑ x ∈ range Nbx, ‖inner ℂ (ch (Bl x) (Bh x)) (O f)‖ ^ 2 / Bdg x + …) ≤ … + EpG * (↑Nbx * …) + ∑ k ∈ range Nbx, ∑ l ∈ range Nbx, (∑ j ∈ range (Kn 5), Kw 5 j * (Hb 0 k l j * (Hb 1 k l j * Hb 2 k l j))) * R (z k) (z l)
  --> P : 0 ≤ ∑ x ∈ range Nbx, ‖inner ℂ (ch (Bl x) (Bh x)) (O f)‖ ^ 2 / Bdg x - EpG * (↑Nbx * ∑ i ∈ range Nbx, ‖z i‖ ^ 2 * vol (Bl i) (Bh i)) - … - …
  linarith
lemma dlo {a b x : ℝ} (h : a ≤ x ∧ x<b) (c) : Dlo a b c ≤ (x-c)^2 ∧ (x-c)^2 ≤ Dhi a b c := by
  rw [← sq_abs (x-c)]; /-> ⊢ Dlo a b c ≤ |x - c| ^ 2 ∧ |x - c| ^ 2 ≤ Dhi a b c -/ exact ⟨pow_le_pow_left₀ (le_max_left _ _) (by grind) 2,pow_le_pow_left₀ (abs_nonneg _) (by grind) 2⟩
lemma in_box (F : Facts) {k x} (p : k<Nbx) (h : x∈bx (Bl k) (Bh k)) : Del+Th1*Kap0-Kap ≤ Th2*Bk k^2+pot 2 x := by
  have C {a b y : ℝ} (u : a ≤ y) (v : y<b) := cover (Lin a b (Bn k)) (n:=Bn k) (x:=y) (by simpa [Lin]) (by simpa [Lin,(F_box F k p).2.1.ne'])
  --> C : ∀ {a b y : ℝ}, a ≤ y → y < b → ∃ i < Bn k, Lin a b (Bn k) i ≤ y ∧ y < Lin a b (Bn k) (i + 1)
  have u := dlo (h 0) 0; have v := dlo (h 1) 0
  --> u : Dlo (Bl k ↑0) (Bh k ↑0) 0 ≤ (x.ofLp 0 - 0) ^ 2 ∧ (x.ofLp 0 - 0) ^ 2 ≤ Dhi (Bl k ↑0) (Bh k ↑0) 0
  --> v : Dlo (Bl k ↑1) (Bh k ↑1) 0 ≤ (x.ofLp 1 - 0) ^ 2 ∧ (x.ofLp 1 - 0) ^ 2 ≤ Dhi (Bl k ↑1) (Bh k ↑1) 0
  simp only [sub_zero,Fin.val_zero,Fin.val_one] at u v
  --> u : Dlo (Bl k 0) (Bh k 0) 0 ≤ x.ofLp 0 ^ 2 ∧ x.ofLp 0 ^ 2 ≤ Dhi (Bl k 0) (Bh k 0) 0
  --> v : Dlo (Bl k 1) (Bh k 1) 0 ≤ x.ofLp 1 ^ 2 ∧ x.ofLp 1 ^ 2 ≤ Dhi (Bl k 1) (Bh k 1) 0
  obtain ⟨i,a,b⟩ : ∃ i<Bn k, Bu k i ≤ rs x ∧ rs x<Bu k (i+1) := C (add_le_add u.1 v.1) (by unfold rs; /-> ⊢ x.ofLp 0 ^ 2 + x.ofLp 1 ^ 2 < Dhi (Bl k 0) (Bh k 0) 0 + Dhi (Bl k 1) (Bh k 1) 0 + 1 / 1000000000 -/ linarith [u.2,v.2])
  obtain ⟨j,c,d⟩ : ∃ j<Bn k, Bz k j ≤ x 2 ∧ x 2<Bz k (j+1) := C (h 2).1 (h 2).2
  have z := F_vb F k p; simp only [Vbad,sum_eq_zero_iff,mem_range,ite_eq_left_iff,one_ne_zero,imp_false,not_not] at z
  --> z : ∀ i < Bn k, ∀ i_1 < Bn k, Del + Th1 * Kap0 - Kap ≤ Th2 * Bk k ^ 2 + ∑ x ∈ range (Ng 2), ∑ x_1 ∈ range 3, Tlo (Ow 2 x x_1) (Os 2 x) (Bu k i) (Bu k (i + 1)) * rexp (-Os 2 x * if 0 ≤ Ow 2 x x_1 then Dhi (Bz k i_1) (Bz k (i_1 + 1)) (Oz 2 x x_1) else Dlo (Bz k i_1) (Bz k (i_1 + 1)) (Oz 2 x x_1))
  refine (z i a j c).trans (add_le_add le_rfl (sum_le_sum fun g _ => sum_le_sum fun e _ => ?_))
  --> g : ℕ;  x✝¹ : g ∈ range (Ng 2);  e : ℕ;  x✝ : e ∈ range 3
  --> ⊢ Tlo (Ow 2 g e) (Os 2 g) (Bu k i) (Bu k (i + 1)) * rexp (-Os 2 g * if 0 ≤ Ow 2 g e then Dhi (Bz k j) (Bz k (j + 1)) (Oz 2 g e) else Dlo (Bz k j) (Bz k (j + 1)) (Oz 2 g e)) ≤ Ow 2 g e * ga (Os 2 g) (zc (Oz 2 g e)) x
  rw [ga,zc_d]; refine le_of_eq_of_le ?_ (Tlo_le _ (Os_pos _ _) (add_le_add b.1 (dlo d _).1) (add_le_add b.2.le (dlo d _).2)).1
  --> ⊢ … = Tlo (Ow 2 g e) (Os 2 g) (Bu k i + Dlo (Bz k j) (Bz k (j + 1)) (Oz 2 g e)) (Bu k (i + 1) + Dhi (Bz k j) (Bz k (j + 1)) (Oz 2 g e))
  unfold Tlo; /-> ⊢ Ow 2 g e * rexp (-Os 2 g * if 0 ≤ Ow 2 g e then Bu k (i + 1) else Bu k i) * … = Ow 2 g e * rexp (-Os 2 g * if 0 ≤ Ow 2 g e then Bu k (i + 1) + … else Bu k i + Dlo (Bz k j) (Bz k (j + 1)) (Oz 2 g e)) -/ split <;> simp only [mul_add,Real.exp_add,mul_assoc]
open Classical in
lemma box_pt (F : Facts) (x) : Del+Th1*Kap0-Kap ≤ ∑ k∈range Nbx, (if x∈bx (Bl k) (Bh k) then Th2*Bk k^2 else 0)+pot 2 x ∧ ∑ k∈range Nbx, (if x∈bx (Bl k) (Bh k) then 1 else 0:ℕ) ≤ 1 := by
  have m (d : Fin 3) : ∀ j ≤ Ned d, ∀ i ≤ j, Ed d i ≤ Ed d j := fun j a i b => by
    --> d : Fin 3;  j : ℕ;  a : j ≤ Ned ↑d;  i : ℕ;  b : i ≤ j  ⊢ Ed (↑d) i ≤ Ed (↑d) j
    induction j,b using Nat.le_induction with
    --> a : i ≤ Ned ↑d  ⊢ Ed (↑d) i ≤ Ed (↑d) i
    | base => rfl
    --> n : ℕ;  hmn✝ : i ≤ n;  h : n ≤ Ned ↑d → Ed (↑d) i ≤ Ed (↑d) n;  a : n + 1 ≤ Ned ↑d
    --> ⊢ Ed (↑d) i ≤ Ed (↑d) (n + 1)
    | succ n _ h => exact (h (by omega)).trans ((F_ed F d d.2).2.2 n a).le
  have B (k) (p : k∈range Nbx) (d : Fin 3) := (F_box F k (mem_range.1 p)).2.2 d d.2
  --> B : ∀ k ∈ range Nbx, ∀ (d : Fin 3), Blo k ↑d ≤ Ned ↑d ∧ Bhi k ↑d ≤ Ned ↑d ∧ Bl k ↑d < Bh k ↑d ∧ Bk k * (Bh k ↑d - Bl k ↑d) < π
  by_cases h : ∀ d : Fin 3, Ed d 0 ≤ x d ∧ x d<Ed d (Ned d)
  --> h : ∀ (d : Fin 3), Ed (↑d) 0 ≤ x.ofLp d ∧ x.ofLp d < Ed (↑d) (Ned ↑d)
  · choose i a b c using fun d : Fin 3 => cover (Ed d) (h d).1 (h d).2
    --> i : Fin 3 → ℕ;  a : ∀ (d : Fin 3), i d < Ned ↑d;  b : ∀ (d : Fin 3), Ed (↑d) (i d) ≤ x.ofLp d
    --> c : ∀ (d : Fin 3), x.ofLp d < Ed (↑d) (i d + 1)
    have e (d : Fin 3) (j) (q : j ≤ Ned d) : Ed d j ≤ x d ↔ j ≤ i d :=
      ⟨fun u => by by_contra! v; linarith [m d j q (i d+1) v,c d],fun u => (m d _ (a d).le _ u).trans (b d)⟩
    have o : ∑ k∈range Nbx, (if x∈bx (Bl k) (Bh k) then 1 else 0:ℕ)=1 := by
      refine Eq.trans (sum_congr rfl fun k p => if_congr ?_ rfl rfl) (F_cov F _ (a 0) _ (a 1) _ (a 2))
      --> k : ℕ;  p : k ∈ range Nbx
      --> ⊢ x ∈ bx (Bl k) (Bh k) ↔ (Blo k 0 ≤ i 0 ∧ i 0 < Bhi k 0) ∧ (Blo k 1 ≤ i 1 ∧ i 1 < Bhi k 1) ∧ Blo k 2 ≤ i 2 ∧ i 2 < Bhi k 2
      simp only [bx,Set.mem_setOf_eq,Bl,Bh,← not_le,fun d => e d _ (B k p d).1,fun d => e d _ (B k p d).2.1]; /-> ⊢ (∀ (d : Fin 3), Blo k ↑d ≤ i d ∧ ¬Bhi k ↑d ≤ i d) ↔ (Blo k 0 ≤ i 0 ∧ ¬Bhi k 0 ≤ i 0) ∧ (Blo k 1 ≤ i 1 ∧ ¬Bhi k 1 ≤ i 1) ∧ Blo k 2 ≤ i 2 ∧ ¬Bhi k 2 ≤ i 2 -/ simp [Fin.forall_fin_succ]
    obtain ⟨k,p,q⟩ := exists_ne_zero_of_sum_ne_zero (o.trans_ne one_ne_zero)
    --> k : ℕ;  p : k ∈ range Nbx;  q : (if x ∈ bx (Bl k) (Bh k) then 1 else 0) ≠ 0
    simp at q; have := (F_par F).2.2.1
    --> q : x ∈ bx (Bl k) (Bh k);  this : 0 < Th2
    exact ⟨(in_box F (mem_range.1 p) q).trans (add_le_add (le_trans (by rw [if_pos q]) (single_le_sum (fun _ _ => by positivity) p)) le_rfl),o.le⟩
  --> h : ¬∀ (d : Fin 3), Ed (↑d) 0 ≤ x.ofLp d ∧ x.ofLp d < Ed (↑d) (Ned ↑d)
  have n (k p) : x∉bx (Bl k) (Bh k) := fun q => h fun d => ⟨(m d _ (B k p d).1 0 (by omega)).trans (q d).1,(q d).2.trans_le (m d _ le_rfl _ (B k p d).2.1)⟩
  rw [sum_eq_zero fun k p => if_neg (n k p),sum_eq_zero fun k p => if_neg (n k p),zero_add]
  --> ⊢ Del + Th1 * Kap0 - Kap ≤ pot 2 x ∧ 0 ≤ 1
  obtain ⟨d,h⟩ := not_forall.1 h
  --> d : Fin 3;  h : ¬(Ed (↑d) 0 ≤ x.ofLp d ∧ x.ofLp d < Ed (↑d) (Ned ↑d))
  obtain ⟨u,v,-⟩ := F_ed F d d.2
  --> u : Ed (↑d) 0 ≤ -Rad;  v : Rad ≤ Ed (↑d) (Ned ↑d)
  have r : Rad ≤ ‖x‖ := le_trans (b:=|x d|) (by clear m B n; grind) (PiLp.norm_apply_le x d)
  refine ⟨(F_vout F).trans (sum_le_sum fun g _ => sum_le_sum fun c _ => (tail_le _ (Os_pos _ _) (pow_le_pow_left₀ (le_max_left _ _) (max_le (norm_nonneg _) ?_) 2)).1),by simp⟩
  --> g : ℕ;  x✝¹ : g ∈ range (Ng 2);  c : ℕ;  x✝ : c ∈ range 3  ⊢ Rad - |Oz 2 g c| ≤ ‖x - zc (Oz 2 g c)‖
  have e (z) : ‖zc z‖=|z| := by rw [← sq_eq_sq₀ (by simp) (by simp)]; /-> ⊢ ‖zc z‖ ^ 2 = |z| ^ 2 -/ simp [nsq,zc]
  linarith [norm_sub_norm_le x (zc (Oz 2 g c)),e (Oz 2 g c)]
lemma Op_R (k) (f : Sw) : IE (fun x => pot (k+2) x*‖f x‖^2) (R (O f) (Op (k+2) f)) := ⟨(pot_bd _).int (sw_ni f).sq,((pot_bd _).R_op (O f)).symm⟩
lemma Op_sym (k) (f g : Sw) : R (O f) (Op (k+2) g)=R (O g) (Op (k+2) f) := (pot_bd _).sym _ _
lemma sq_I (f : Sw) : IE (fun x => ‖f x‖^2) (R (O f) (O f)) := ⟨(sw_ni f).sq,(R_sq (O f)).symm⟩
lemma rough2 (F : Facts) (f : Sw) : (Del+Th1*Kap0-Kap)*R (O f) (O f) ≤ R (O f) (Op 2 f)+Th2*R (O f) (Lap f)+Th1*∑ k∈range Nbx, ‖inner ℂ (ch (Bl k) (Bh k)) (O f)‖^2/Bdg k := by
  classical
  obtain ⟨-,t1,t2,-⟩ := F_par F
  --> t1 : 0 < Th1;  t2 : 0 < Th2
  have K := IE.sum (s:=univ) fun d _ => sq_I (dd d f)
  --> K : IE (fun x => ∑ i, ‖((dd i) f) x‖ ^ 2) (∑ i, R (O ((dd i) f)) (O ((dd i) f)))
  have B (k) (p : k∈range Nbx) : IL ((bx (Bl k) (Bh k)).indicator fun x => Th2*Bk k^2*‖f x‖^2-Th2*∑ d, ‖dd d f x‖^2) (Th1*(‖inner ℂ (ch (Bl k) (Bh k)) (O f)‖^2/Bdg k)) := by
    obtain ⟨a,-,b⟩ := F_box F k (mem_range.1 p)
    --> a : 0 < Bk k
    --> b : ∀ d < 3, Blo k d ≤ Ned d ∧ Bhi k d ≤ Ned d ∧ Bl k d < Bh k d ∧ Bk k * (Bh k d - Bl k d) < π
    refine ⟨(((sq_I f).mul _).1.sub (K.mul _).1).indicator (bx_ms _ _),?_⟩
    --> ⊢ ∫ (x : Space), (bx (Bl k) (Bh k)).indicator (fun x => …) x ≤ Th1 * …
    rw [integral_indicator (bx_ms _ _),integral_sub ((sq_I f).mul _).1.restrict (K.mul _).1.restrict,integral_const_mul,integral_const_mul]
    --> ⊢ (Th2 * Bk k ^ 2 * ∫ (a : Space) in bx (Bl k) (Bh k), ‖f a‖ ^ 2) - Th2 * ∫ (a : Space) in bx (Bl k) (Bh k), ∑ i, ‖((dd i) f) a‖ ^ 2 ≤ …
    have := poin3 a (fun d q => (b d q).2.2) f
    --> this : (∫ (x : Space) in bx (Bl k) (Bh k), ‖f x‖ ^ 2) - ‖inner ℂ (ch (Bl k) (Bh k)) (O f)‖ ^ 2 / vol (Bl k) (Bh k) ≤ (∫ (x : Space) in bx (Bl k) (Bh k), ∑ d, ‖((dd d) f) x‖ ^ 2) / Bk k ^ 2
    have v := Vol_pos F k p
    --> v : 0 < Vol k
    rw [show vol (Bl k) (Bh k)=Vol k from rfl,le_div_iff₀ (by positivity)] at this
    --> this : (… - … / Vol k) * Bk k ^ 2 ≤ ∫ (x : Space) in bx (Bl k) (Bh k), ∑ d, ‖((dd d) f) x‖ ^ 2
    rw [show ∀ y, Th1*(y/Bdg k)=Th2*Bk k^2*y/Vol k from fun y => by unfold Bdg; /-> y : ℝ  ⊢ Th1 * (y / (Th1 * Vol k / (Th2 * Bk k ^ 2))) = Th2 * Bk k ^ 2 * y / Vol k -/ field_simp]
    --> ⊢ … ≤ Th2 * Bk k ^ 2 * … / Vol k
    linear_combination Th2*this
  have := ((((IL.sum B).add (IL.eq K Th2)).add (IL.eq (Op_R 0 f) 1)).add (IL.eq (sq_I f) (-(Del+Th1*Kap0-Kap)))).pos fun x => by
    --> x : Space
    --> ⊢ 0 ≤ ∑ i ∈ range Nbx, (bx (Bl i) (Bh i)).indicator (fun x => Th2 * Bk i ^ 2 * ‖f x‖ ^ 2 - Th2 * ∑ d, ‖((dd d) f) x‖ ^ 2) x + Th2 * ∑ i, ‖((dd i) f) x‖ ^ 2 + 1 * (pot (0 + 2) x * ‖f x‖ ^ 2) + -(Del + Th1 * Kap0 - Kap) * ‖f x‖ ^ 2
    obtain ⟨a,b⟩ := box_pt F x
    --> a : Del + Th1 * Kap0 - Kap ≤ (∑ k ∈ range Nbx, if x ∈ bx (Bl k) (Bh k) then Th2 * Bk k ^ 2 else 0) + pot 2 x
    --> b : (∑ k ∈ range Nbx, if x ∈ bx (Bl k) (Bh k) then 1 else 0) ≤ 1
    have b := (Nat.cast_le (α:=ℝ)).2 b; push_cast at b
    --> b : (∑ x_1 ∈ range Nbx, if x ∈ bx (Bl x_1) (Bh x_1) then 1 else 0) ≤ 1
    have e (P : Prop) [Decidable P] (a b c : ℝ) : (if P then a*b-c else 0)=(if P then a else 0)*b-(if P then 1 else 0)*c := by split <;> simp
    simp only [Set.indicator_apply,e,sum_sub_distrib,← sum_mul]
    --> ⊢ 0 ≤ (∑ i ∈ range Nbx, if x ∈ bx (Bl i) (Bh i) then Th2 * Bk i ^ 2 else 0) * ‖f x‖ ^ 2 - (∑ i ∈ range Nbx, if x ∈ bx (Bl i) (Bh i) then 1 else 0) * (Th2 * ∑ d, ‖((dd d) f) x‖ ^ 2) + Th2 * ∑ d, ‖((dd d) f) x‖ ^ 2 + 1 * (pot (0 + 2) x * ‖f x‖ ^ 2) + …
    linear_combination ‖f x‖^2*a+(Th2*∑ d, ‖dd d f x‖^2)*b
  --> this : 0 ≤ ∑ i ∈ range Nbx, Th1 * (‖inner ℂ (ch (Bl i) (Bh i)) (O f)‖ ^ 2 / Bdg i) + Th2 * ∑ i, R (O ((dd i) f)) (O ((dd i) f)) + 1 * R (O f) ((Op (0 + 2)) f) + -(Del + Th1 * Kap0 - Kap) * R (O f) (O f)
  rw [← mul_sum,← lap_R] at this; /-> this : 0 ≤ Th1 * ∑ i ∈ range Nbx, … / Bdg i + Th2 * R (O f) (Lap f) + 1 * R (O f) ((Op (0 + 2)) f) + … -/ linarith
lemma Zq_eq (c) : Zq c=nZ c := by simp [Zq,nZ]
lemma Zp_eq (c) : Zp c=nP c := rfl
lemma hi_le (F : Facts) (f : Sw) : 0 ≤ R (O f) (Op 3 f) ∧ 2*R (O f) (Op 3 f) ≤ (Ck-Th1-Th2)*R (O f) (Lap f) := by
  have := ((IL.sum (s:=range Nhi) fun g p => IL.sum (s:=range 3) fun c _ => IL.mul ⟨(ga_bd (Ks_pos 0 (Nlo+g)) (zc (nP c))).int (sw_ni f).sq,hardy_ga (F_hi F g (mem_range.1 p)).1 _ f⟩ (mul_nonneg (nZ_pos c) (F_hi F g (mem_range.1 p)).2)).add (IL.eq (Op_R 1 f) (-1))).pos
    fun x => by simp [pot,Ng,Ow,Os,Oz,Zq_eq,Zp_eq,sum_mul,mul_assoc]
  --> this : 0 ≤ ∑ i ∈ range Nhi, ∑ i_1 ∈ range 3, nZ i_1 * Kw 0 (Nlo + i) * (2 / Ks 0 (Nlo + i) * R (O f) (Lap f)) + -1 * R (O f) ((Op (1 + 2)) f)
  simp only [← sum_mul,nZ_sum,← mul_assoc] at this
  --> this : 0 ≤ (∑ i ∈ range Nhi, 11 * Kw 0 (Nlo + i) * (2 / Ks 0 (Nlo + i))) * R (O f) (Lap f) + -1 * R (O f) ((Op (1 + 2)) f)
  refine ⟨(Op_R 1 f).2 ▸ integral_nonneg fun x => mul_nonneg (sum_nonneg fun g p => sum_nonneg fun c _ => mul_nonneg ?_ (Real.exp_pos _).le) (by positivity),?_⟩
  --> x : Space;  g : ℕ;  p : g ∈ range (Ng (1 + 2));  c : ℕ;  x✝ : c ∈ range 3  ⊢ 0 ≤ Ow (1 + 2) g c
  · simpa [Ow,Zq_eq] using mul_nonneg (nZ_pos c) (F_hi F g (mem_range.1 p)).2
  --> ⊢ 2 * R (O f) ((Op 3) f) ≤ (Ck - Th1 - Th2) * R (O f) (Lap f)
  linarith [mul_le_mul_of_nonneg_right (F_th F) (lap_pos f)]
def vv (m : ℕ) (c : ℕ → ℕ → ℝ) : Ob := ∑ k∈range 3, ∑ a∈range (Nb (Am m)), (c k a:ℂ)•Op k (gb m a)
def vc (v m i : ℕ) := vv m (Vc v (Am m) i)
lemma vc_ip (u v) : BG (vc u) (vc v) (FF u v) := fun m n i j => by
  --> ⊢ inner ℂ (vc u m i) (vc v n j) = ↑(if m = n then FF u v (Am m) i j else 0)
  simp only [vc,vv,← sum_product']
  --> ⊢ inner ℂ (∑ x ∈ range 3 ×ˢ range (Nb (Am m)), ↑(Vc u (Am m) i x.1 x.2) • (Op x.1) (gb m x.2)) (∑ x ∈ range 3 ×ˢ range (Nb (Am n)), ↑(Vc v (Am n) j x.1 x.2) • (Op x.1) (gb n x.2)) = …
  refine (ip_l _ _ _ _ fun a _ => ip_r _ _ _ _ fun b _ => gb_ip _ _ m n _ _).trans ?_
  --> ⊢ ↑(∑ i_1 ∈ range 3 ×ˢ range (Nb (Am m)), Vc u (Am m) i i_1.1 i_1.2 * ∑ i ∈ range 3 ×ˢ range (Nb (Am n)), (if m = n then GG i_1.1 i.1 (Am m) i_1.2 i.2 else 0) * Vc v (Am n) j i.1 i.2) = …
  congr 1; /-> ⊢ ∑ i_1 ∈ range 3 ×ˢ range (Nb (Am m)), … = if m = n then FF u v (Am m) i j else 0 -/ by_cases e : m=n <;> simp [e,FF_e,FFF,Gc_e,GcF,Dgv_e,sum_product]
lemma vv_pad (F : Facts) {m} (p : m<15) (s i) (c : ℕ → ℝ) (q : s<6 := by omega) : vv m (fun k a => c k*Pad s (Am m) i a)=∑ k∈range 3, (c k:ℂ)•Op k (orb s m i) := by
  refine sum_congr rfl fun k _ => ?_
  --> k : ℕ;  x✝ : k ∈ range 3
  --> ⊢ ∑ a ∈ range (Nb (Am m)), ↑((fun k a => c k * Pad s (Am m) i a) k a) • (Op k) (gb m a) = ↑(c k) • (Op k) (orb s m i)
  simp only [Complex.ofReal_mul,mul_smul,← smul_sum,Pad_e,PadF,Complex.ofReal_sum,sum_smul,orb,map_sum,map_smul]; congr 1
  --> ⊢ ∑ x ∈ range (Nb (Am m)), ∑ i_1 ∈ range (Np s (Am m)), ↑(if Pix s (Am m) i_1 = x then Co s (Am m) i i_1 else 0) • (Op k) (gb m x) = ∑ x ∈ range (Np s (Am m)), ↑(Co s (Am m) i x) • (Op k) (gb m (Pix s (Am m) x))
  rw [sum_comm]; refine sum_congr rfl fun a r => ?_
  --> a : ℕ;  r : a ∈ range (Np s (Am m))
  --> ⊢ ∑ x ∈ range (Nb (Am m)), ↑(if Pix s (Am m) a = x then Co s (Am m) i a else 0) • (Op k) (gb m x) = ↑(Co s (Am m) i a) • (Op k) (gb m (Pix s (Am m) a))
  rw [sum_eq_single (Pix s (Am m) a)] <;> simp +contextual [F_pix F s q _ (Am_lt p) a (mem_range.1 r),eq_comm]
lemma vv_p0 (F : Facts) {m} (p : m<15) (s i) (q : s<6 := by omega) : vv m (fun k a => Dl k 0*Pad s (Am m) i a)=O (orb s m i) := by rw [vv_pad F p s]; /-> ⊢ ∑ k ∈ range 3, ↑↑(Dl k 0) • (Op k) (orb s m i) = O (orb s m i) -/ simp [sum_range_succ,Op0]
lemma vv_sub (m n) (c : ℕ → ℕ → ℝ) (b : ℕ → ℝ) (d : ℕ → ℕ → ℕ → ℝ) : vv m (fun k a => c k a-∑ l∈range n, b l*d l k a)=vv m c-∑ l∈range n, (b l:ℂ)•vv m (d l) := by
  simp only [vv,Complex.ofReal_sub,Complex.ofReal_sum,Complex.ofReal_mul,sub_smul,sum_smul,mul_smul,smul_sum,sum_sub_distrib]; /-> ⊢ ∑ x ∈ range 3, ∑ x_1 ∈ range (Nb (Am m)), ↑(c x x_1) • (Op x) (gb m x_1) - ∑ x ∈ range 3, ∑ x_1 ∈ range (Nb (Am m)), ∑ x_2 ∈ range n, ↑(b x_2) • ↑(d x_2 x x_1) • (Op x) (gb m x_1) = ∑ k ∈ range 3, ∑ a ∈ range (Nb (Am m)), ↑(c k a) • (Op k) (gb m a) - ∑ l ∈ range n, ∑ x ∈ range 3, ∑ x_1 ∈ range (Nb (Am m)), ↑(b l) • ↑(d l x x_1) • (Op x) (gb m x_1) -/ rw [sum_comm_cycle]
def tv (m i : ℕ) := vv m fun k a => Tc (Am m) i k a
def Hop : Sw →ₗ[ℂ] Ob := ∑ k∈range 3, (Hc k:ℂ)•Op k
lemma Hop_R (f g) : R (Hop g) (O f)=Kap*R (O f) (O g)+Ck*R (O f) (Lap g)+R (O f) (Op 2 g) := by
  rw [R_comm]; simp only [Hop,LinearMap.sum_apply,LinearMap.smul_apply,R_sumr,R_smulr]; /-> ⊢ ∑ x ∈ range 3, Hc x * R (O f) ((Op x) g) = Kap * R (O f) (O g) + Ck * R (O f) (Lap g) + R (O f) ((Op 2) g) -/ simp [sum_range_succ,Hc,Op0,Op1]
lemma one_body (F : Facts) (f : Sw) : QF Nt (fun m i => inner ℂ (tv m i) (O f)) Wt ≤ R (Hop f) (O f)-R (O f) (Op 3 f) := by
  obtain ⟨d0,t1,-⟩ := F_par F
  --> d0 : 0 < Del;  t1 : 0 < Th1
  generalize ha : (fun m i => inner ℂ (tv m i) (O f))=α
  --> α : ℕ → ℕ → ℂ;  ha : (fun m i => inner ℂ (tv m i) (O f)) = α
  --> ⊢ QF Nt α Wt ≤ R (Hop f) (O f) - R (O f) ((Op 3) f)
  obtain ⟨w,hw⟩ : ∃ w, w=LC Nt α (orb 4) := ⟨_,rfl⟩
  obtain ⟨η,rfl⟩ : ∃ η, f=η+w := ⟨f-w,by simp⟩
  --> ⊢ QF Nt α Wt ≤ R (Hop (η + w)) (O (η + w)) - R (O (η + w)) ((Op 3) (η + w))
  have V (v m i) : vc v m i=vv m fun k a => VcF v (Am m) i k a := by exact congrArg (vv m) (funext₂ fun k a => Vc_e v (Am m) i k a)
  have v2 (m i) : vc 2 m i=tv m i := by rw [V,tv]; unfold VcF; /-> ⊢ (vv m fun k a => if 2 = 0 then ↑(Dl k 0) * Pad 4 (Am m) i a else if 2 = 1 then Hc k * Pad 4 (Am m) i a else if 2 = 2 then Tc (Am m) i k a else Hc k * Pad 4 (Am m) i a - ∑ l ∈ range (Nt (Am m)), Bm (Am m) i l * Tc (Am m) l k a) = vv m fun k a => Tc (Am m) i k a -/ simp only [Nat.reduceEqDiff,if_true,if_false]
  have v0 : O w=LC Nt α (vc 0) := by rw [hw,LC_map]; unfold LC; congr! 3 with m p i; rw [V]; unfold VcF; simp only [if_true]; /-> m : ℕ;  p : m ∈ range 15;  i : ℕ;  a✝ : i ∈ range (Nt (Am m))  ⊢ O (orb 4 m i) = vv m fun k a => ↑(Dl k 0) * Pad 4 (Am m) i a -/ exact (vv_p0 F (mem_range.1 p) 4 i).symm
  have v1 : Hop w=LC Nt α (vc 1) := by
    rw [hw,LC_map]; unfold LC; congr! 3 with m p i; rw [V]; unfold VcF; simp only [Nat.reduceEqDiff,if_true,if_false,Hop,LinearMap.sum_apply,LinearMap.smul_apply]; /-> m : ℕ;  p : m ∈ range 15;  i : ℕ;  a✝ : i ∈ range (Nt (Am m))  ⊢ ∑ x ∈ range 3, ↑(Hc x) • (Op x) (orb 4 m i) = vv m fun k a => Hc k * Pad 4 (Am m) i a -/ exact (vv_pad F (mem_range.1 p) 4 i Hc).symm
  have v3 (m i) : vc 3 m i=vc 1 m i-∑ l∈range (Nt (Am m)), (Bm (Am m) i l:ℂ)•tv m l := by rw [V,V]; unfold VcF tv; simp only [Nat.reduceEqDiff,if_true,if_false]; /-> ⊢ (vv m fun k a => Hc k * Pad 4 (Am m) i a - ∑ l ∈ range (Nt (Am m)), Bm (Am m) i l * Tc (Am m) l k a) = (vv m fun k a => Hc k * Pad 4 (Am m) i a) - ∑ l ∈ range (Nt (Am m)), ↑(Bm (Am m) i l) • vv m fun k a => Tc (Am m) l k a -/ rw [vv_sub]
  have T (m) (p : m∈range 15) (l) (q : l∈range (Nt (Am m))) : inner ℂ (tv m l) (O η)=∑ j∈range (Nt (Am m)), Ty (Am m) l j*α m j := by
    simp only [Ty,Complex.ofReal_sub,sub_mul,sum_sub_distrib]; rw [← (vc_ip 2 0).ip Nt α l p,← v0,v2]
    --> ⊢ inner ℂ (tv m l) (O η) = ∑ x ∈ range (Nt (Am m)), ↑↑(Dl l x) * α m x - inner ℂ (tv m l) (O w)
    simp [apply_ite Complex.ofReal,mem_range.1 q,← ha,inner_add_right]
  have e1 : R (Hop w) (O η)=R (LC Nt α (vc 3)) (O η)+QF Nt α fun m i j => ∑ l∈range (Nt m), Bm m i l*Ty m l j := by
    simp only [v1,LC_R,QF,← sum_add_distrib]; congr! 2 with m p i
    --> m : ℕ;  p : m ∈ range 15;  i : ℕ;  a✝ : i ∈ range (Nt (Am m))
    --> ⊢ R (α m i) (inner ℂ (vc 1 m i) (O η)) = R (α m i) (inner ℂ (vc 3 m i) (O η)) + ∑ x ∈ range (Nt (Am m)), (∑ l ∈ range (Nt (Am m)), Bm (Am m) i l * Ty (Am m) l x) * R (α m i) (α m x)
    rw [v3,inner_sub_left,sum_inner,sum_congr rfl fun l q => by rw [inner_smul_left,T m p l q,Complex.conj_ofReal]]
    --> ⊢ … = R (α m i) (inner ℂ (vc 1 m i) (O η) - ∑ l ∈ range (Nt (Am m)), ↑(Bm (Am m) i l) * ∑ j ∈ range (Nt (Am m)), ↑(Ty (Am m) l j) * α m j) + …
    simp only [R_subr,R_sumr,R_mr,mul_sum,sum_mul,mul_assoc]; rw [sum_comm]; /-> ⊢ … = R (α m i) (inner ℂ (vc 1 m i) (O η)) - ∑ y ∈ range (Nt (Am m)), ∑ x ∈ range (Nt (Am m)), Bm (Am m) i x * (Ty (Am m) x y * R (α m i) (α m y)) + ∑ x ∈ range (Nt (Am m)), ∑ x_1 ∈ range (Nt (Am m)), Bm (Am m) i x_1 * (Ty (Am m) x_1 x * R (α m i) (α m x)) -/ ring
  have e2 : ∑ m∈range 15, ∑ i∈range (Nq 5 (Am m)), R (inner ℂ (tr5 m i) (O η)) (inner ℂ (tr5 m i) (O η))=QF Nt α fun m i j => ∑ l∈range (Nq 5 m), Ty m (Nr m+l) i*Ty m (Nr m+l) j := by
    refine sum_congr rfl fun m p => ?_
    --> m : ℕ;  p : m ∈ range 15
    --> ⊢ … = ∑ i ∈ range (Nt (Am m)), ∑ j ∈ range (Nt (Am m)), (fun m i j => …) (Am m) i j * R (α m i) (α m j)
    simp only [sum_mul]; rw [sum_comm_cycle]; refine sum_congr rfl fun l q => ?_
    --> l : ℕ;  q : l ∈ range (Nq 5 (Am m))
    --> ⊢ R (inner ℂ (tr5 m l) (O η)) (inner ℂ (tr5 m l) (O η)) = ∑ x ∈ range (Nt (Am m)), ∑ y ∈ range (Nt (Am m)), Ty (Am m) (Nr (Am m) + l) x * Ty (Am m) (Nr (Am m) + l) y * R (α m x) (α m y)
    have : tv m (Nr (Am m)+l)=tr5 m l := by
      simp only [tv,Tc_e,TcF,show ¬Nr (Am m)+l<Nr (Am m) by omega,if_false,Nat.add_sub_cancel_left]
      --> ⊢ (vv m fun k a => (↑(Dl k 1) + Kap0 * ↑(Dl k 0)) * Pad 5 (Am m) l a) = tr5 m l
      rw [vv_pad F (mem_range.1 p) 5]; /-> ⊢ ∑ k ∈ range 3, ↑(↑(Dl k 1) + Kap0 * ↑(Dl k 0)) • (Op k) (orb 5 m l) = tr5 m l -/ simp [sum_range_succ,Op0,Op1,tr5,add_comm]
    rw [← this,T m p _ (by simpa [Nt] using q),R_suml]; simp only [R_sumr,R_ml,R_mr]; congr! 2; /-> a✝¹ : x✝¹ ∈ range (Nt (Am m));  a✝ : x✝ ∈ range (Nt (Am m))  ⊢ Ty (Am m) (Nr (Am m) + l) x✝ * (Ty (Am m) (Nr (Am m) + l) x✝¹ * R (α m x✝¹) (α m x✝)) = Ty (Am m) (Nr (Am m) + l) x✝¹ * Ty (Am m) (Nr (Am m) + l) x✝ * R (α m x✝¹) (α m x✝) -/ ring
  have e3 := (vc_ip 1 0).R Nt α; rw [← v0,← v1] at e3
  --> e3 : R (Hop w) (O w) = QF Nt α (FF 1 0)
  have e4 : R (O w) (Op 3 w)=QF Nt α (OM 3 4 4) := by simp only [hw,LC_map]; /-> ⊢ R (LC Nt α fun m i => O (orb 4 m i)) (LC Nt α fun m i => (Op 3) (orb 4 m i)) = QF Nt α (OM 3 4 4) -/ exact BG.R (G:=OM 3 4 4) (orb_ip 3 4 4) _ _
  have e5 := R_young (-LC Nt α (vc 3)) (O η) d0
  --> e5 : 2 * R (-LC Nt α (vc 3)) (O η) ≤ R (-LC Nt α (vc 3)) (-LC Nt α (vc 3)) / Del + Del * R (O η) (O η)
  simp only [R_negl,R_negr,neg_neg,(vc_ip 3 3).R] at e5
  --> e5 : 2 * -R (LC Nt α (vc 3)) (O η) ≤ QF Nt α (FF 3 3) / Del + Del * R (O η) (O η)
  have P := QF_pos (α:=α) (F_one F)
  --> P : 0 ≤ QF Nt α fun m i j => Mx m i j - Wt m i j
  have r1 := mul_le_mul_of_nonneg_left (rough1 F η) t1.le
  --> r1 : Th1 * ∑ k ∈ range Nbx, ‖inner ℂ (ch (Bl k) (Bh k)) (O η)‖ ^ 2 / Bdg k ≤ Th1 * (R (O η) (Lap η) + Kap0 * R (O η) (O η) + 1000 * ∑ m ∈ range 15, ∑ i ∈ range (Nq 5 (Am m)), R (inner ℂ (tr5 m i) (O η)) (inner ℂ (tr5 m i) (O η)))
  have r2 := rough2 F η; have r3 := (hi_le F η).2; have r4 := (hi_le F (η-w)).1
  --> r2 : (Del + Th1 * Kap0 - Kap) * R (O η) (O η) ≤ R (O η) ((Op 2) η) + Th2 * R (O η) (Lap η) + Th1 * ∑ k ∈ range Nbx, ‖inner ℂ (ch (Bl k) (Bh k)) (O η)‖ ^ 2 / Bdg k
  --> r3 : 2 * R (O η) ((Op 3) η) ≤ (Ck - Th1 - Th2) * R (O η) (Lap η)
  --> r4 : 0 ≤ R (O (η - w)) ((Op 3) (η - w))
  simp only [map_sub,R_subl,R_subr] at r4
  --> r4 : 0 ≤ R (O η) ((Op 3) η) - R (O w) ((Op 3) η) - (R (O η) ((Op 3) w) - R (O w) ((Op 3) w))
  simp only [Hop_R] at e1 e3 ⊢
  --> e1 : Kap * R (O η) (O w) + Ck * R (O η) (Lap w) + R (O η) ((Op 2) w) = …
  --> e3 : Kap * R (O w) (O w) + Ck * R (O w) (Lap w) + R (O w) ((Op 2) w) = QF Nt α (FF 1 0)
  --> ⊢ QF Nt α Wt ≤ Kap * R (O (η + w)) (O (η + w)) + Ck * R (O (η + w)) (Lap (η + w)) + R (O (η + w)) ((Op 2) (η + w)) - R (O (η + w)) ((Op 3) (η + w))
  simp only [map_add,R_addl,R_addr,lap_sym w η,Op_sym 0 w η,R_comm (O w) (O η)]
  --> ⊢ QF Nt α Wt ≤ Kap * (R (O η) (O η) + R (O η) (O w) + (R (O η) (O w) + R (O w) (O w))) + Ck * (R (O η) (Lap η) + R (O η) (Lap w) + (R (O η) (Lap w) + R (O w) (Lap w))) + (R (O η) ((Op 2) η) + R (O η) ((Op (0 + 2)) w) + (R (O η) ((Op 2) w) + R (O w) ((Op 2) w))) - (R (O η) ((Op 3) η) + R (O w) ((Op 3) η) + (R (O η) ((Op 3) w) + R (O w) ((Op 3) w)))
  rw [e2] at r1
  --> r1 : … ≤ Th1 * (… + 1000 * QF Nt α fun m i j => ∑ l ∈ range (Nq 5 m), Ty m (Nr m + l) i * Ty m (Nr m + l) j)
  simp only [QF,Mx_e,MxF,sub_mul,add_mul,mul_assoc,div_mul_eq_mul_div,sum_sub_distrib,sum_add_distrib,← mul_sum,← sum_div] at P
  simp only [QF] at *
  --> e4 : R (O w) ((Op 3) w) = ∑ m ∈ range 15, ∑ i ∈ range (Nt (Am m)), ∑ j ∈ range (Nt (Am m)), OM 3 4 4 (Am m) i j * R (α m i) (α m j)
  --> e5 : 2 * -R (LC Nt α (vc 3)) (O η) ≤ (∑ m ∈ range 15, ∑ i ∈ range (Nt (Am m)), ∑ j ∈ range (Nt (Am m)), FF 3 3 (Am m) i j * R (α m i) (α m j)) / Del + Del * R (O η) (O η)
  --> e3 : … = ∑ m ∈ range 15, ∑ i ∈ range (Nt (Am m)), ∑ j ∈ range (Nt (Am m)), FF 1 0 (Am m) i j * R (α m i) (α m j)
  --> e2 : … = ∑ x ∈ range 15, ∑ x_1 ∈ range (Nt (Am x)), ∑ x_2 ∈ range (Nt (Am x)), (∑ l ∈ range (Nq 5 (Am x)), Ty (Am x) (Nr (Am x) + l) x_1 * Ty (Am x) (Nr (Am x) + l) x_2) * R (α x x_1) (α x x_2)
  --> r1 : … ≤ Th1 * (… + 1000 * ∑ x ∈ range 15, ∑ x_1 ∈ range (Nt (Am x)), ∑ x_2 ∈ range (Nt (Am x)), (∑ l ∈ range (Nq 5 (Am x)), Ty (Am x) (Nr (Am x) + l) x_1 * Ty (Am x) (Nr (Am x) + l) x_2) * R (α x x_1) (α x x_2))
  --> e1 : … = R (LC Nt α (vc 3)) (O η) + ∑ x ∈ range 15, ∑ x_1 ∈ range (Nt (Am x)), ∑ x_2 ∈ range (Nt (Am x)), (∑ l ∈ range (Nt (Am x)), Bm (Am x) x_1 l * Ty (Am x) l x_2) * R (α x x_1) (α x x_2)
  --> ⊢ ∑ m ∈ range 15, ∑ i ∈ range (Nt (Am m)), ∑ j ∈ range (Nt (Am m)), Wt (Am m) i j * R (α m i) (α m j) ≤ …
  linarith
def pv (c m k : ℕ) : Ob := ∑ p∈range (Nq 0 (Am m)), (Lam c (Am m) k p:ℂ)•O (orb 0 m p)
def ev (c m k : ℕ) : Ob := O (orb (c+2) m k)-pv c m k
lemma Wt_split (F : Facts) (B : Ob → Ob → ℝ) : ∑ m∈range 15, ∑ i∈range (Nt (Am m)), ∑ j∈range (Nt (Am m)), Wt (Am m) i j*B (tv m i) (tv m j)=
    ∑ p∈range (Mo 0), ∑ q∈range (Mo 0), (if Om 0 p=Om 0 q then Wone (Am (Om 0 p)) (Ok 0 p) (Ok 0 q) else 0)*B (O (fs 0 p)) (O (fs 0 q))+∑ c∈range 2, ∑ m∈range 15, Dm (Am m)*∑ k∈range (Nq (c+2) (Am m)), B (ev c m k) (ev c m k) := by
  have fl (g : ℕ → ℕ → ℝ) : ∑ p∈range (Mo 0), g (Om 0 p) (Ok 0 p)=∑ m∈range 15, ∑ k∈range (Nq 0 (Am m)), g m k := by
    have a := F_om F 0 two_pos; have b := F_fo F 0 two_pos
    --> a : ∀ p < Mo 0, Om 0 p < 15 ∧ Ok 0 p < Nq 0 (Am (Om 0 p)) ∧ Fo 0 (Om 0 p) + Ok 0 p = p
    --> b : ∀ m < 15, ∀ k < Nq 0 (Am m), Fo 0 m + k < Mo 0 ∧ Om 0 (Fo 0 m + k) = m ∧ Ok 0 (Fo 0 m + k) = k
    rw [sum_sigma']; /-> ⊢ ∑ p ∈ range (Mo 0), g (Om 0 p) (Ok 0 p) = ∑ x ∈ (range 15).sigma fun m => range (Nq 0 (Am m)), g x.fst x.snd -/ refine sum_nbij' (fun p => ⟨Om 0 p,Ok 0 p⟩) (fun x => Fo 0 x.1+x.2) ?_ ?_ ?_ ?_ ?_ <;> simp +contextual [a,b]
  unfold fs
  --> ⊢ … = ∑ p ∈ range (Mo 0), ∑ q ∈ range (Mo 0), … * B (O (orb 0 (Om 0 p) (Ok 0 p))) (O (orb 0 (Om 0 q) (Ok 0 q))) + …
  rw [fl fun m k => ∑ q∈range (Mo 0), (if m=Om 0 q then Wone (Am m) k (Ok 0 q) else 0)*B (O (orb 0 m k)) (O (orb 0 (Om 0 q) (Ok 0 q))),sum_comm (s:=range 2),← sum_add_distrib]
  --> ⊢ … = ∑ x ∈ range 15, (∑ k ∈ range (Nq 0 (Am x)), ∑ q ∈ range (Mo 0), (if x = Om 0 q then Wone (Am x) k (Ok 0 q) else 0) * B (O (orb 0 x k)) (O (orb 0 (Om 0 q) (Ok 0 q))) + ∑ x_1 ∈ range 2, Dm (Am x) * ∑ k ∈ range (Nq (x_1 + 2) (Am x)), B (ev x_1 x k) (ev x_1 x k))
  refine sum_congr rfl fun m p => ?_
  --> m : ℕ;  p : m ∈ range 15
  --> ⊢ … = ∑ k ∈ range (Nq 0 (Am m)), ∑ q ∈ range (Mo 0), (if m = Om 0 q then Wone (Am m) k (Ok 0 q) else 0) * B (O (orb 0 m k)) (O (orb 0 (Om 0 q) (Ok 0 q))) + ∑ x ∈ range 2, Dm (Am m) * ∑ k ∈ range (Nq (x + 2) (Am m)), B (ev x m k) (ev x m k)
  have p := mem_range.1 p
  --> p : m < 15
  have t0 (i) (q : i<Nq 0 (Am m)) : tv m i=O (orb 0 m i) := by
    simp only [tv,Tc_e,TcF,q,show i<Nr (Am m) by unfold Nr; omega,if_true]; /-> ⊢ (vv m fun k a => ↑(Dl k 0) * Pad 0 (Am m) i a) = O (orb 0 m i) -/ exact vv_p0 F p 0 i
  have t1 (c i) (q : c<2) : vv m (fun k a => Dl k 0*Pe c (Am m) i a)=ev c m i := by
    simp only [Pe,mul_sub,mul_sum,mul_left_comm _ (Lam _ _ _ _)]; rw [vv_sub,vv_p0 F p (c+2)]; simp only [fun i => vv_p0 F p 0 i]; /-> ⊢ O (orb (c + 2) m i) - ∑ x ∈ range (Nq 0 (Am m)), ↑(Lam c (Am m) i x) • O (orb 0 m x) = ev c m i -/ rfl
  have dg (i) (a : ¬i<Nq 0 (Am m)) (b : i<Nr (Am m)) : ∑ j∈range (Nt (Am m)), Wt (Am m) i j*B (tv m i) (tv m j)=Dm (Am m)*B (tv m i) (tv m i) := by
    simp [Wt,a,b,show i<Nt (Am m) by unfold Nt; /-> ⊢ i < Nr (Am m) + Nq 5 (Am m) -/ omega]
  nth_rw 1 [Nt]; rw [sum_range_add,sum_eq_zero (s:=range (Nq 5 _)) fun i _ => by simp [Wt,show ¬Nr (Am m)+i<Nq 0 (Am m) by unfold Nr; omega],add_zero,Nr,sum_range_add,sum_range_add,add_assoc]
  --> ⊢ ∑ x ∈ range (Nq 0 (Am m)), ∑ j ∈ range (Nt (Am m)), Wt (Am m) x j * B (tv m x) (tv m j) + (∑ x ∈ range (Nq 2 (Am m)), ∑ j ∈ range (Nt (Am m)), Wt (Am m) (Nq 0 (Am m) + x) j * B (tv m (Nq 0 (Am m) + x)) (tv m j) + ∑ x ∈ range (Nq 3 (Am m)), ∑ j ∈ range (Nt (Am m)), Wt (Am m) (Nq 0 (Am m) + Nq 2 (Am m) + x) j * B (tv m (Nq 0 (Am m) + Nq 2 (Am m) + x)) (tv m j)) = …
  rw [sum_range_succ _ 1,sum_range_one,mul_sum,mul_sum,Nat.zero_add 2,show 1+2=3 from rfl]
  --> ⊢ … = … + (∑ i ∈ range (Nq 2 (Am m)), Dm (Am m) * B (ev 0 m i) (ev 0 m i) + ∑ i ∈ range (Nq 3 (Am m)), Dm (Am m) * B (ev 1 m i) (ev 1 m i))
  refine congrArg₂ _ ?_ (congrArg₂ _ ?_ ?_) <;> refine sum_congr rfl fun i q => ?_ <;> have q := mem_range.1 q
  --> i : ℕ;  q✝ : i ∈ range (Nq 0 (Am m));  q : i < Nq 0 (Am m)
  --> ⊢ ∑ j ∈ range (Nt (Am m)), Wt (Am m) i j * B (tv m i) (tv m j) = ∑ q ∈ range (Mo 0), (if m = Om 0 q then Wone (Am m) i (Ok 0 q) else 0) * B (O (orb 0 m i)) (O (orb 0 (Om 0 q) (Ok 0 q)))
  · rw [fl fun n k => (if m=n then Wone (Am m) i k else 0)*B (O (orb 0 m i)) (O (orb 0 n k))]
    --> ⊢ … = ∑ m_1 ∈ range 15, ∑ k ∈ range (Nq 0 (Am m_1)), (if m = m_1 then Wone (Am m) i k else 0) * B (O (orb 0 m i)) (O (orb 0 m_1 k))
    simp [Wt,q,p,Nt,Nr,add_assoc,sum_range_add]
    --> ⊢ (∑ x ∈ range (Nq 0 (Am m)), if x < Nq 0 (Am m) then Wone (Am m) i x * B (tv m i) (tv m x) else 0) = ∑ x ∈ range (Nq 0 (Am m)), Wone (Am m) i x * B (O (orb 0 m i)) (O (orb 0 m x))
    exact sum_congr rfl fun j r => by simp [mem_range.1 r,t0 i q,t0 j (mem_range.1 r)]
  --> i : ℕ;  q✝ : i ∈ range (Nq 2 (Am m));  q : i < Nq 2 (Am m)
  --> ⊢ ∑ j ∈ range (Nt (Am m)), Wt (Am m) (Nq 0 (Am m) + i) j * B (tv m (Nq 0 (Am m) + i)) (tv m j) = Dm (Am m) * B (ev 0 m i) (ev 0 m i)
  all_goals rw [dg _ (by omega) (by unfold Nr; omega),← t1 _ _ (by omega)]; simp only [tv,Tc_e,TcF,Nr,add_assoc,Nat.add_lt_add_iff_left]; simp [q,Nat.lt_add_right,Nat.add_sub_add_left]
end HH
end
section
section II
open Numerics
def gam (Ψ : V 12) (f g : Ob) := 12*∑ σ, R (an f σ Ψ) (an g σ Ψ)
def Gam (Ψ : V 12) (f g h k : Ob) := 132*∑ σ, ∑ τ, R (an g τ (an f σ Ψ)) (an k τ (an h σ Ψ))
lemma gam_sym (Ψ f g) : gam Ψ f g=gam Ψ g f := by simp only [gam,R_comm (an f _ Ψ)]
lemma Gam_sym (Ψ f g h k) : Gam Ψ f g h k=Gam Ψ h k f g := by simp only [Gam,R_comm (an g _ (an f _ Ψ))]
lemma Gam_sw {Ψ} (a : Anti Ψ) (f g h k) : Gam Ψ f g h k=Gam Ψ g f k h := by simp only [Gam,a.sw f g,a.sw h k,R_negl,R_negr,neg_neg]; /-> ⊢ 132 * ∑ x, ∑ x_1, R ((an f x) ((an g x_1) Ψ)) ((an h x) ((an k x_1) Ψ)) = 132 * ∑ σ, ∑ τ, R ((an f τ) ((an g σ) Ψ)) ((an h τ) ((an k σ) Ψ)) -/ rw [sum_comm]
lemma adj' {n} {G : V (n+1)} (h : Anti G) (f σ) (F : V n) : R G (cr f σ F)=(n+1)*R F (an f σ G) := by rw [R_comm,adj h]
lemma car' {n} {F : V (n+1)} (h : Anti F) {f g : Ob} {d : ℝ} (e : inner ℂ f g=d) (σ τ) : an f σ (cr g τ F)=((if σ=τ then d else 0:ℝ):ℂ)•F-cr g τ (an f σ F) := by
  rw [car h,e]; /-> ⊢ (if σ = τ then ↑d else 0) • F - cr g τ ((an f σ) F) = ↑(if σ = τ then d else 0) • F - cr g τ ((an f σ) F) -/ split <;> rfl
lemma crcr {n} {F G : V (n+1)} (a : Anti F) (b : Anti G) {f g : Ob} {d : ℝ} (e : inner ℂ f g=d) (σ τ) :
    R (cr f σ F) (cr g τ G)=(n+2)*((if σ=τ then d else 0)*R F G-(n+1)*R (an g τ F) (an f σ G)) := by
  rw [adj (b.cr _ _),car' b e,R_subr,R_smulr,adj' a,R_comm (an f σ G)]; push_cast; /-> ⊢ (↑n + 1 + 1) * … = (↑n + 2) * ((if σ = τ then d else 0) * R F G - (↑n + 1) * R ((an g τ) F) ((an f σ) G)) -/ ring
lemma acac {Ψ : V 12} (a : Anti Ψ) {p q r s : Ob} {x y z : ℝ} (u : inner ℂ r q=x) (v : inner ℂ p s=y) (w : inner ℂ q s=z) :
    ∑ σ, ∑ τ, R (an r σ (cr q τ Ψ)) (an p σ (cr s τ Ψ))=2*x*y*R Ψ Ψ-x*gam Ψ p s-y*gam Ψ r q+2*z*gam Ψ r p-Gam Ψ r s p q := by
  simp only [car' a u,car' a v,R_subl,R_subr,R_smull,R_smulr,crcr (a.an _ _) (a.an _ _) w]; simp only [adj a,adj' a]; simp [gam,Gam]; ring
lemma ad_R {n} (f σ) (F : V n) (G) : R (ad f σ F) G=R F (an f σ G) := by rw [sl_R]; /-> ⊢ ∑ σ_1, R ((sl σ_1) (ad f σ F)) ((sl σ_1) G) = R F ((an f σ) G) -/ cases σ <;> simp [sl_ad,R_ct,an]
lemma an_ad {n} {f g : Ob} {d : ℝ} (e : inner ℂ f g=d) (σ τ) (F : V n) : an f σ (ad g τ F)=((if σ=τ then d else 0:ℝ):ℂ)•F := by
  by_cases h : σ=τ <;> simp [an,sl_ad,ct_tn,e,h]
abbrev ff (p : ℕ) : Ob := O (fs 0 p)
abbrev SP := range (Mo 0)
def rsd {n} (Φ : V (n+1)) := Φ-∑ p∈SP, ∑ σ, ad (ff p) σ (an (ff p) σ Φ)
lemma ff_ip (F : Facts) {p q} (a : p∈SP) (b : q∈SP) : inner ℂ (ff p) (ff q)=((Dl p q:ℝ):ℂ) := fs_ip F two_pos (mem_range.1 a) (mem_range.1 b)
lemma Dl_sym (p q) : Dl p q=Dl q p := by simp [Dl,eq_comm]
lemma rsd_R (F : Facts) {n} (A B : V (n+1)) : R (rsd A) (rsd B)=R A B-∑ p∈SP, ∑ σ, R (an (ff p) σ A) (an (ff p) σ B) := by
  have z (p) (h : p∈SP) (σ) : an (ff p) σ (rsd A)=0 := by
    simp only [rsd,map_sub,map_sum]; rw [sum_congr rfl fun q b => sum_congr rfl fun τ _ => an_ad (ff_ip F h b) σ τ _]
    --> ⊢ (an (ff p) σ) A - ∑ q ∈ SP, ∑ τ, ↑(if σ = τ then ↑(Dl p q) else 0) • (an (ff q) τ) A = 0
    simp only [Dl_R,apply_ite Complex.ofReal,ite_smul,Complex.ofReal_zero,zero_smul,sum_ite_eq,h,Finset.mem_univ,if_true]; /-> ⊢ (an (ff p) σ) A - ↑1 • (an (ff p) σ) A = 0 -/ simp
  rw [R_comm]; nth_rw 1 [rsd]; simp only [R_subl,R_suml,ad_R]
  --> ⊢ R B (rsd A) - ∑ x ∈ SP, ∑ x_1, R ((an (ff x) x_1) B) ((an (ff x) x_1) (rsd A)) = …
  rw [sum_eq_zero fun p h => by simp [z p h],sub_zero,R_comm]; /-> ⊢ R (rsd A) B = R A B - ∑ p ∈ SP, ∑ σ, R ((an (ff p) σ) A) ((an (ff p) σ) B) -/ simp only [rsd,R_subl,R_suml,ad_R]
def T2 (f : ℕ → ℕ → ℝ) := ∑ p∈SP, ∑ q∈SP, f p q
def T4 (f : ℕ → ℕ → ℕ → ℕ → ℝ) := ∑ p∈SP, ∑ q∈SP, ∑ r∈SP, ∑ s∈SP, f p q r s
lemma T4a (f) : T4 f=T4 fun p q r s => f q p r s := sum_comm
lemma T4b (f) : T4 f=T4 fun p q r s => f p r q s := sum_congr rfl fun _ _ => sum_comm
lemma T4c (f) : T4 f=T4 fun p q r s => f p q s r := sum_congr rfl fun _ _ => sum_congr rfl fun _ _ => sum_comm
lemma T4add (f g : ℕ → ℕ → ℕ → ℕ → ℝ) : T4 (fun p q r s => f p q r s+g p q r s)=T4 f+T4 g := by simp only [T4,sum_add_distrib]
lemma T4cg {f g : ℕ → ℕ → ℕ → ℕ → ℝ} (h : ∀ p∈SP, ∀ q∈SP, ∀ r∈SP, ∀ s∈SP, f p q r s=g p q r s) : T4 f=T4 g :=
  sum_congr rfl fun p a => sum_congr rfl fun q b => sum_congr rfl fun r c => sum_congr rfl (h p a q b r c)
lemma PS.sum {ι κ} {s : Finset ι} {Z : ι → ι → ℝ} (h : PS s Z) (t : Finset κ) {n} (v : κ → ι → V n) : 0 ≤ ∑ i∈s, ∑ j∈s, Z i j*∑ k∈t, _root_.R (v k i) (v k j) := by
  simp only [mul_sum]; rw [sum_comm_cycle]; /-> ⊢ 0 ≤ ∑ z ∈ t, ∑ x ∈ s, ∑ y ∈ s, Z x y * _root_.R (v z x) (v z y) -/ exact sum_nonneg fun k _ => h.R _
lemma Zk_pos (F : Facts) (x) (hx : x<4) {κ} [Fintype κ] {n} (v : κ → ℕ → ℕ → V n) (c : ℝ) (c0 : 0<c) {K : ℕ → ℕ → ℕ → ℕ → ℝ}
    (h : ∀ p∈SP, ∀ q∈SP, ∀ r∈SP, ∀ s∈SP, ∑ k, R (v k p q) (v k r s)=c*K p q r s) : 0 ≤ T4 fun p q r s => Zk x p q r s*K p q r s := by
  have := (PS_blk (B:=29) (n:=fun b => Zn x (Abk b)) (Z:=fun b => Zm x (Abk b)) (fun b p => by
    --> b : ℕ;  p : b < 29  ⊢ PS (range (Zn x (Abk b))) (Zm x (Abk b))
    have := F_zm F x hx (Abk b/5) (by unfold Abk; omega) (Abk b%5) (by omega); rw [Nat.div_add_mod] at this; /-> this : psd (Zn x (Abk b)) fun i j => Zm x (Abk b) i j -/ exact this)
    (SP×ˢSP) (fun i => Zbl x i.1 i.2) (fun i => Zi x i.1 i.2) (fun i => Zc x i.1 i.2) (fun i p => by
      --> i : ℕ × ℕ;  p : i ∈ SP ×ˢ SP  ⊢ Zbl x i.1 i.2 < 29 ∧ Zi x i.1 i.2 < Zn x (Abk (Zbl x i.1 i.2))
      simp only [mem_product,mem_range] at p
      --> p : i.1 < Mo 0 ∧ i.2 < Mo 0
      have := (F_om F 0 two_pos _ p.1).1; have := (F_om F 0 two_pos _ p.2).1
      --> this✝ : Om 0 i.1 < 15;  this : Om 0 i.2 < 15
      exact ⟨by unfold Zbl; split <;> omega,F_zi F x hx _ p.1 _ p.2⟩)).sum univ fun k i => v k i.1 i.2
  --> this : 0 ≤ ∑ i ∈ SP ×ˢ SP, ∑ j ∈ SP ×ˢ SP, (if Zbl x i.1 i.2 = Zbl x j.1 j.2 then Zc x i.1 i.2 * Zc x j.1 j.2 * Zm x (Abk (Zbl x i.1 i.2)) (Zi x i.1 i.2) (Zi x j.1 j.2) else 0) * ∑ k, R (v k i.1 i.2) (v k j.1 j.2)
  simp only [sum_product] at this
  --> this : 0 ≤ ∑ x_1 ∈ SP, ∑ x_2 ∈ SP, ∑ x_3 ∈ SP, ∑ x_4 ∈ SP, (if Zbl x x_1 x_2 = Zbl x x_3 x_4 then Zc x x_1 x_2 * Zc x x_3 x_4 * Zm x (Abk (Zbl x x_1 x_2)) (Zi x x_1 x_2) (Zi x x_3 x_4) else 0) * ∑ x, R (v x x_1 x_2) (v x x_3 x_4)
  refine nonneg_of_mul_nonneg_right (this.trans_eq ?_) c0
  --> ⊢ ∑ x_1 ∈ SP, ∑ x_2 ∈ SP, ∑ x_3 ∈ SP, ∑ x_4 ∈ SP, (if Zbl x x_1 x_2 = Zbl x x_3 x_4 then Zc x x_1 x_2 * Zc x x_3 x_4 * Zm x (Abk (Zbl x x_1 x_2)) (Zi x x_1 x_2) (Zi x x_3 x_4) else 0) * ∑ x, R (v x x_1 x_2) (v x x_3 x_4) = c * …
  simp only [T4,mul_sum _ _ c]; /-> ⊢ … = ∑ x_1 ∈ SP, ∑ x_2 ∈ SP, ∑ x_3 ∈ SP, ∑ i ∈ SP, c * (Zk x x_1 x_2 x_3 i * K x_1 x_2 x_3 i) -/ exact T4cg fun p a q b r d s e => by rw [h p a q b r d s e,Zk]; /-> p : ℕ;  a : p ∈ SP;  q : ℕ;  b : q ∈ SP;  r : ℕ;  d : r ∈ SP;  s : ℕ;  e : s ∈ SP  ⊢ (if Zbl x p q = Zbl x r s then Zc x p q * Zc x r s * Zm x (Abk (Zbl x p q)) (Zi x p q) (Zi x r s) else 0) * (c * K p q r s) = c * ((if Zbl x p q = Zbl x r s then Zc x p q * Zc x r s * Zm x (Abk (Zbl x p q)) (Zi x p q) (Zi x r s) else 0) * K p q r s) -/ ring
section
variable (F : Facts) {Ψ : V 12} (a : Anti Ψ)
include F a
lemma cert1 : 0 ≤ T4 (fun p q r s => Wa p q r s*Gam Ψ (ff p) (ff q) (ff r) (ff s))+T2 (fun p q => Wb p q*gam Ψ (ff p) (ff q))+Wz*R Ψ Ψ := by
  obtain ⟨γ,hg⟩ : ∃ γ : ℕ → ℕ → ℝ, ∀ p q, γ p q=gam Ψ (ff p) (ff q) := ⟨_,fun _ _ => rfl⟩
  obtain ⟨Γ,hG⟩ : ∃ Γ : ℕ → ℕ → ℕ → ℕ → ℝ, ∀ p q r s, Γ p q r s=Gam Ψ (ff p) (ff q) (ff r) (ff s) := ⟨_,fun _ _ _ _ => rfl⟩
  have g0 := Zk_pos F 0 (by omega) (fun (_ : Unit) p q => ∑ σ, cr (ff p) σ (an (ff q) σ Ψ)-(Gz p q:ℂ)•Ψ) 1 one_pos
    (K:=fun p q r s => Dl p r*γ q s+Γ q r p s-Gz p q*γ r s-Gz r s*γ p q+Gz p q*Gz r s*R Ψ Ψ) fun p u q _ r v s _ => by
      --> p : ℕ;  u : p ∈ SP;  q : ℕ;  x✝¹ : q ∈ SP;  r : ℕ;  v : r ∈ SP;  s : ℕ;  x✝ : s ∈ SP
      --> ⊢ ∑ k, R (∑ σ, cr (ff p) σ ((an (ff q) σ) Ψ) - ↑(Gz p q) • Ψ) (∑ σ, cr (ff r) σ ((an (ff s) σ) Ψ) - ↑(Gz r s) • Ψ) = 1 * (↑(Dl p r) * γ q s + Γ q r p s - Gz p q * γ r s - Gz r s * γ p q + Gz p q * Gz r s * R Ψ Ψ)
      simp only [R_subl,R_subr,R_suml,R_sumr,R_smull,R_smulr,crcr (a.an _ _) (a.an _ _) (ff_ip F u v)]; simp only [adj a,adj' a,a.sw (ff s) (ff p)]
      --> ⊢ ∑ x, (∑ x, (∑ x_1, (↑10 + 2) * ((if x_1 = x then ↑(Dl p r) else 0) * R ((an (ff q) x_1) Ψ) ((an (ff s) x) Ψ) - (↑10 + 1) * R ((an (ff r) x) ((an (ff q) x_1) Ψ)) (-(an (ff s) x) ((an (ff p) x_1) Ψ))) - Gz p q * ((↑11 + 1) * R ((an (ff s) x) Ψ) ((an (ff r) x) Ψ))) - Gz r s * (∑ x, (↑11 + 1) * R ((an (ff q) x) Ψ) ((an (ff p) x) Ψ) - Gz p q * R Ψ Ψ)) = …
      rw [hg r s,hg p q,gam_sym _ (ff r),gam_sym _ (ff p)]; simp [hg,hG,gam,Gam,-Dl_R]; ring
  --> g0 : 0 ≤ T4 fun p q r s => Zk 0 p q r s * (↑(Dl p r) * γ q s + Γ q r p s - Gz p q * γ r s - Gz r s * γ p q + Gz p q * Gz r s * R Ψ Ψ)
  have g1 := Zk_pos F 1 (by omega) (fun (k : Option (Bool×Bool)) p q => k.elim (cr (ff p) true (an (ff q) true Ψ)-cr (ff p) false (an (ff q) false Ψ)) fun k => cr (ff p) k.1 (an (ff q) (!k.1) Ψ)) 3 three_pos
    (K:=fun p q r s => Dl p r*γ q s-(Γ q r p s+2*Γ q r s p)/3) fun p u q _ r v s _ => by
      --> p : ℕ;  u : p ∈ SP;  q : ℕ;  x✝¹ : q ∈ SP;  r : ℕ;  v : r ∈ SP;  s : ℕ;  x✝ : s ∈ SP
      --> ⊢ ∑ k, R (k.elim (cr (ff p) true ((an (ff q) true) Ψ) - cr (ff p) false ((an (ff q) false) Ψ)) fun k => cr (ff p) k.1 ((an (ff q) !k.1) Ψ)) (k.elim (cr (ff r) true ((an (ff s) true) Ψ) - cr (ff r) false ((an (ff s) false) Ψ)) fun k => cr (ff r) k.1 ((an (ff s) !k.1) Ψ)) = 3 * (↑(Dl p r) * γ q s - (Γ q r p s + 2 * Γ q r s p) / 3)
      simp only [Fintype.sum_option,Fintype.sum_prod_type,Option.elim,R_subl,R_subr,crcr (a.an _ _) (a.an _ _) (ff_ip F u v)]
      simp [hg,hG,gam,Gam,-Dl_R,a.sw (ff s) (ff p)]; ring
  --> g1 : 0 ≤ T4 fun p q r s => Zk 1 p q r s * (↑(Dl p r) * γ q s - (Γ q r p s + 2 * Γ q r s p) / 3)
  have Q (x h) := Zk_pos F x h (fun (k : Bool×Bool) p q => cr (ff p) k.1 (cr (ff q) k.2 Ψ)) 182 (by norm_num)
    (K:=fun p q r s => Γ p q r s+(4*Dl p r*Dl q s-2*Dl p s*Dl q r)*R Ψ Ψ-2*Dl p r*γ q s-2*Dl q s*γ p r+Dl p s*γ q r+Dl q r*γ p s) fun p u q v r w s x => by
      --> x✝ : ℕ;  h : x✝ < 4;  p : ℕ;  u : p ∈ SP;  q : ℕ;  v : q ∈ SP;  r : ℕ;  w : r ∈ SP;  s : ℕ
      --> x : s ∈ SP
      --> ⊢ ∑ k, R (cr (ff p) k.1 (cr (ff q) k.2 Ψ)) (cr (ff r) k.1 (cr (ff s) k.2 Ψ)) = 182 * (Γ p q r s + (4 * ↑(Dl p r) * ↑(Dl q s) - 2 * ↑(Dl p s) * ↑(Dl q r)) * R Ψ Ψ - 2 * ↑(Dl p r) * γ q s - 2 * ↑(Dl q s) * γ p r + ↑(Dl p s) * γ q r + ↑(Dl q r) * γ p s)
      simp only [Fintype.sum_prod_type,crcr (a.cr _ _) (a.cr _ _) (ff_ip F u w),← mul_sum,sum_sub_distrib,acac a (ff_ip F w v) (ff_ip F u x) (ff_ip F v x),crcr a a (ff_ip F v x)]
      --> ⊢ (↑12 + 2) * ((if True then ↑(Dl p r) else 0) * ((↑11 + 2) * ((if True then ↑(Dl q s) else 0) * ∑ x, ∑ y, R Ψ Ψ - (↑11 + 1) * ∑ x, ∑ x, R ((an (ff s) x) Ψ) ((an (ff q) x) Ψ))) - (↑12 + 1) * (2 * ↑(Dl r q) * ↑(Dl p s) * R Ψ Ψ - ↑(Dl r q) * gam Ψ (ff p) (ff s) - ↑(Dl p s) * gam Ψ (ff r) (ff q) + 2 * ↑(Dl q s) * gam Ψ (ff r) (ff p) - Gam Ψ (ff r) (ff s) (ff p) (ff q))) = …
      simp only [hg,hG,gam_sym _ (ff r),gam_sym _ (ff q) (ff s),Gam_sym _ (ff r),Dl_sym r]; simp [gam,-Dl_R]; ring
  --> Q : ∀ x < 4, 0 ≤ T4 fun p q r s => Zk x p q r s * (Γ p q r s + (4 * ↑(Dl p r) * ↑(Dl q s) - 2 * ↑(Dl p s) * ↑(Dl q r)) * R Ψ Ψ - 2 * ↑(Dl p r) * γ q s - 2 * ↑(Dl q s) * γ p r + ↑(Dl p s) * γ q r + ↑(Dl q r) * γ p s)
  have P := add_nonneg (add_nonneg g0 g1) (add_nonneg (Q 2 (by omega)) (Q 3 (by omega)))
  simp only [← hg,← hG]; clear g0 g1 Q hg hG; generalize R Ψ Ψ=ν at *
  --> ν : ℝ  ⊢ 0 ≤ ((T4 fun p q r s => Wa p q r s * Γ p q r s) + T2 fun p q => Wb p q * γ p q) + Wz * ν
  have e1 (f) := (T4a f).trans (T4b _)
  --> e1 : ∀ (f : ℕ → ℕ → ℕ → ℕ → ℝ), T4 f = T4 fun p q r s => f r p q s
  have E1 := e1 fun p q r s => (Zk 0 p q r s-Zk 1 p q r s/3)*Γ q r p s
  --> E1 : (T4 fun p q r s => (Zk 0 p q r s - Zk 1 p q r s / 3) * Γ q r p s) = T4 fun p q r s => (Zk 0 r p q s - Zk 1 r p q s / 3) * Γ p q r s
  have E2 := (e1 fun p q r s => -2/3*Zk 1 p q r s*Γ q r s p).trans (T4c _)
  --> E2 : (T4 fun p q r s => -2 / 3 * Zk 1 p q r s * Γ q r s p) = T4 fun p q r s => -2 / 3 * Zk 1 s p q r * Γ p q r s
  have E3 := (e1 fun p q r s => Dl p r*((Zk 0 p q r s+Zk 1 p q r s-2*Zqq p q r s)*γ q s)).trans ((T4c _).trans (T4b _))
  --> E3 : (T4 fun p q r s => ↑(Dl p r) * ((Zk 0 p q r s + Zk 1 p q r s - 2 * Zqq p q r s) * γ q s)) = T4 fun p q r s => ↑(Dl s r) * ((Zk 0 s p r q + Zk 1 s p r q - 2 * Zqq s p r q) * γ p q)
  have E4 := T4b fun p q r s => Dl q s*(-2*Zqq p q r s*γ p r)
  --> E4 : (T4 fun p q r s => ↑(Dl q s) * (-2 * Zqq p q r s * γ p r)) = T4 fun p q r s => ↑(Dl r s) * (-2 * Zqq p r q s * γ p q)
  have E5 := e1 fun p q r s => Dl p s*(Zqq p q r s*γ q r)
  --> E5 : (T4 fun p q r s => ↑(Dl p s) * (Zqq p q r s * γ q r)) = T4 fun p q r s => ↑(Dl r s) * (Zqq r p q s * γ p q)
  have E6 := (T4c fun p q r s => Dl q r*(Zqq p q r s*γ p s)).trans (T4b _)
  --> E6 : (T4 fun p q r s => ↑(Dl q r) * (Zqq p q r s * γ p s)) = T4 fun p q r s => ↑(Dl r s) * (Zqq p r s q * γ p q)
  have e2 (f) : T4 f=T4 fun p q r s => f r s p q := sum4 ..
  have E7 := e2 fun p q r s => Zk 0 p q r s*Gz p q*(Gz r s*ν/2-γ r s)
  --> E7 : (T4 fun p q r s => Zk 0 p q r s * Gz p q * (Gz r s * ν / 2 - γ r s)) = T4 fun p q r s => Zk 0 r s p q * Gz r s * (Gz p q * ν / 2 - γ p q)
  have ok := congr($E1+$E2+$E3+$E4+$E5+$E6+$E7+T4 fun p q r s => Zqq p q r s*(Γ p q r s+(4*Dl p r*Dl q s-2*Dl p s*Dl q r)*ν)+Zk 0 p q r s*Gz r s*(Gz p q*ν/2-γ p q))
  simp only [← T4add] at ok P
  refine P.trans_eq (Eq.trans (T4cg (by intros; unfold Zqq; ring)) (ok.trans ?_))
  trans T4 fun p q r s => Wa p q r s*Γ p q r s+Dl r s*((Zk 0 r p r q+Zk 1 r p r q-2*Zqq r p r q-2*Zqq p r q r+Zqq r p q r+Zqq p r r q)*γ p q)+Gz r s*(Zk 0 r s p q+Zk 0 p q r s)*(Gz p q*ν/2-γ p q)+Dl q s*(Dl p r*(4*Zqq p q r s*ν))+Dl p s*(Dl q r*(-2*Zqq p q r s*ν))
  · refine T4cg fun p _ q _ r _ s _ => ?_
    --> p : ℕ;  x✝³ : p ∈ SP;  q : ℕ;  x✝² : q ∈ SP;  r : ℕ;  x✝¹ : r ∈ SP;  s : ℕ;  x✝ : s ∈ SP  ⊢ (long)
    rw [Dl_sym s r]; by_cases h : r=s <;> simp only [Dl_R r s,Wa,h,if_true,if_false,Dl_R s s] <;> ring
  --> ⊢ (T4 fun p q r s => Wa p q r s * Γ p q r s + ↑(Dl r s) * ((Zk 0 r p r q + Zk 1 r p r q - 2 * Zqq r p r q - 2 * Zqq p r q r + Zqq r p q r + Zqq p r r q) * γ p q) + Gz r s * (Zk 0 r s p q + Zk 0 p q r s) * (Gz p q * ν / 2 - γ p q) + ↑(Dl q s) * (↑(Dl p r) * (4 * Zqq p q r s * ν)) + ↑(Dl p s) * (↑(Dl q r) * (-2 * Zqq p q r s * ν))) = …
  rw [T4,T4,T2,Wz]; simp only [sum_mul _ _ ν,← sum_add_distrib]; refine sum_congr rfl fun p u => ?_
  --> p : ℕ;  u : p ∈ SP
  --> ⊢ ∑ q ∈ SP, ∑ r ∈ SP, ∑ s ∈ SP, (… + …) = ∑ x ∈ SP, (∑ r ∈ SP, ∑ s ∈ SP, Wa p x r s * Γ p x r s + Wb p x * γ p x + (Gz p x * Wg p x / 2 + 4 * Zqq p x p x - 2 * Zqq p x x p) * ν)
  refine sum_congr rfl fun q v => ?_
  --> q : ℕ;  v : q ∈ SP
  --> ⊢ … = ∑ r ∈ SP, ∑ s ∈ SP, Wa p q r s * Γ p q r s + Wb p q * γ p q + (Gz p q * Wg p q / 2 + 4 * Zqq p q p q - 2 * Zqq p q q p) * ν
  simp only [sum_add_distrib,Dl_R,ite_mul,one_mul,zero_mul,sum_ite_eq,u,v,if_true,sum_ite_mem,inter_self,← sum_mul,Wb,Wg]; ring
lemma cert2 : 0 ≤ T4 (fun p q r s => Wtwo p q r s*Gam Ψ (ff p) (ff q) (ff r) (ff s))+T2 (fun p q => Wc p q*gam Ψ (ff p) (ff q))+(Wz+24*Trz 1+2*Trz 2+132*Znn)*R Ψ Ψ := by
  have U (x) (hx : x<3) {n} (v : Bool → ℕ → V n) (c : ℝ) (c0 : 0 ≤ c) {K : ℕ → ℕ → ℝ} (h : ∀ p∈SP, ∀ q∈SP, K p q=c*∑ k, R (v k p) (v k q)) : 0 ≤ T2 fun p q => Zu x p q*K p q := by
    refine (mul_nonneg c0 (PS.sum (F_zu F x hx) univ v)).trans_eq ?_
    --> ⊢ c * ∑ i ∈ range (Mo 0), ∑ j ∈ range (Mo 0), Zu x i j * ∑ k, R (v k i) (v k j) = T2 fun p q => Zu x p q * K p q
    simp only [mul_sum SP]; /-> ⊢ ∑ x_1 ∈ SP, ∑ i ∈ SP, c * (Zu x x_1 i * ∑ k, R (v k x_1) (v k i)) = T2 fun p q => Zu x p q * K p q -/ exact sum_congr rfl fun p u => sum_congr rfl fun q w => by dsimp only; rw [h p u q w]; /-> p : ℕ;  u : p ∈ SP;  q : ℕ;  w : q ∈ SP  ⊢ c * (Zu x p q * ∑ k, R (v k p) (v k q)) = Zu x p q * (c * ∑ k, R (v k p) (v k q)) -/ ring
  obtain ⟨T,hT⟩ : ∃ T : ℕ → ℕ → ℝ, ∀ p q, ∑ r∈SP, Gam Ψ (ff p) (ff r) (ff q) (ff r)=T p q := ⟨_,fun _ _ => rfl⟩
  obtain ⟨t,ht⟩ : ∃ t, ∑ r∈SP, gam Ψ (ff r) (ff r)=t := ⟨_,rfl⟩
  have C (p q) : 11*gam Ψ (ff p) (ff q)-T p q=132*∑ σ, R (rsd (an (ff p) σ Ψ)) (rsd (an (ff q) σ Ψ)) := by
    simp only [rsd_R F,← hT,gam,Gam,← mul_sum,sum_sub_distrib]; rw [sum_comm]; /-> ⊢ 11 * (12 * ∑ σ, R ((an (ff p) σ) Ψ) ((an (ff q) σ) Ψ)) - 132 * ∑ y, ∑ x ∈ SP, ∑ τ, R ((an (ff x) τ) ((an (ff p) y) Ψ)) ((an (ff x) τ) ((an (ff q) y) Ψ)) = 132 * (∑ x, R ((an (ff p) x) Ψ) ((an (ff q) x) Ψ) - ∑ x, ∑ p_1 ∈ SP, ∑ σ, R ((an (ff p_1) σ) ((an (ff p) x) Ψ)) ((an (ff p_1) σ) ((an (ff q) x) Ψ))) -/ ring
  have c0 := U 0 (by omega) (fun σ p => rsd (an (ff p) σ Ψ)) 132 (by norm_num) fun p _ q _ => C p q
  --> c0 : 0 ≤ T2 fun p q => Zu 0 p q * (11 * gam Ψ (ff p) (ff q) - T p q)
  have Hh {p q} (u : p∈SP) (v : q∈SP) : ∑ σ, R (cr (ff p) σ Ψ) (cr (ff q) σ Ψ)=13*(2*Dl p q*R Ψ Ψ-gam Ψ (ff p) (ff q)) := by
    rw [gam_sym]; simp [crcr a a (ff_ip F u v),gam,-Dl_R]; /-> ⊢ (11 + 2) * (↑(Dl p q) * R Ψ Ψ - (11 + 1) * R ((an (ff q) true) Ψ) ((an (ff p) true) Ψ)) + (11 + 2) * (↑(Dl p q) * R Ψ Ψ - (11 + 1) * R ((an (ff q) false) Ψ) ((an (ff p) false) Ψ)) = 13 * (2 * ↑(Dl p q) * R Ψ Ψ - 12 * (R ((an (ff q) true) Ψ) ((an (ff p) true) Ψ) + R ((an (ff q) false) Ψ) ((an (ff p) false) Ψ))) -/ ring
  have c2 := U 2 (by omega) (fun σ p => cr (ff p) σ Ψ) (1/13) (by norm_num) (K:=fun p q => 2*Dl p q*R Ψ Ψ-gam Ψ (ff p) (ff q)) fun p u q v => by rw [Hh u v]; /-> p : ℕ;  u : p ∈ SP;  q : ℕ;  v : q ∈ SP  ⊢ 2 * ↑(Dl p q) * R Ψ Ψ - gam Ψ (ff p) (ff q) = 1 / 13 * (13 * (2 * ↑(Dl p q) * R Ψ Ψ - gam Ψ (ff p) (ff q))) -/ ring
  --> c2 : 0 ≤ T2 fun p q => Zu 2 p q * (2 * ↑(Dl p q) * R Ψ Ψ - gam Ψ (ff p) (ff q))
  have c1 := U 1 (by omega) (fun σ p => rsd (cr (ff p) σ Ψ)) 1 (by norm_num) (K:=fun p q => Dl p q*(24*R Ψ Ψ-2*t)-11*gam Ψ (ff p) (ff q)+T p q) fun p u q v => by
    --> p : ℕ;  u : p ∈ SP;  q : ℕ;  v : q ∈ SP
    --> ⊢ ↑(Dl p q) * (24 * R Ψ Ψ - 2 * t) - 11 * gam Ψ (ff p) (ff q) + T p q = 1 * ∑ k, R (rsd (cr (ff p) k Ψ)) (rsd (cr (ff q) k Ψ))
    simp only [rsd_R F,sum_sub_distrib,Hh u v]
    --> ⊢ … = 1 * (13 * (2 * ↑(Dl p q) * R Ψ Ψ - gam Ψ (ff p) (ff q)) - ∑ x, ∑ p_1 ∈ SP, ∑ σ, R ((an (ff p_1) σ) (cr (ff p) x Ψ)) ((an (ff p_1) σ) (cr (ff q) x Ψ)))
    rw [sum_comm,sum_congr rfl fun r w => sum_comm.trans (acac a (ff_ip F w u) (ff_ip F w v) (ff_ip F u v))]
    --> ⊢ … = 1 * (… - ∑ r ∈ SP, (2 * ↑(Dl r p) * ↑(Dl r q) * R Ψ Ψ - ↑(Dl r p) * gam Ψ (ff r) (ff q) - ↑(Dl r q) * gam Ψ (ff r) (ff p) + 2 * ↑(Dl p q) * gam Ψ (ff r) (ff r) - Gam Ψ (ff r) (ff q) (ff r) (ff p)))
    have e (r) : Gam Ψ r (ff q) r (ff p)=Gam Ψ (ff p) r (ff q) r := by rw [Gam_sw a,Gam_sym]
    simp only [sum_sub_distrib,sum_add_distrib,e,hT,← mul_sum,ht]
    --> ⊢ … = 1 * (… - (∑ x ∈ SP, 2 * ↑(Dl x p) * ↑(Dl x q) * R Ψ Ψ - ∑ x ∈ SP, ↑(Dl x p) * gam Ψ (ff x) (ff q) - ∑ x ∈ SP, ↑(Dl x q) * gam Ψ (ff x) (ff p) + 2 * ↑(Dl p q) * t - T p q))
    simp only [Dl_R,mul_ite,ite_mul,mul_zero,zero_mul,sum_ite_eq',u,v,if_true,gam_sym Ψ (ff q) (ff p),eq_comm (a:=q)]; /-> ⊢ (if p = q then 1 * (24 * R Ψ Ψ - 2 * t) else 0) - 11 * gam Ψ (ff p) (ff q) + T p q = 1 * (13 * ((if p = q then 2 * 1 * R Ψ Ψ else 0) - gam Ψ (ff p) (ff q)) - (((if p = q then 2 * 1 * 1 * R Ψ Ψ else 0) - 1 * gam Ψ (ff p) (ff q) - 1 * gam Ψ (ff p) (ff q) + if p = q then 2 * 1 * t else 0) - T p q)) -/ split <;> ring
  --> c1 : 0 ≤ T2 fun p q => Zu 1 p q * (↑(Dl p q) * (24 * R Ψ Ψ - 2 * t) - 11 * gam Ψ (ff p) (ff q) + T p q)
  have cn : 0 ≤ 132*R Ψ Ψ-22*t+∑ p∈SP, T p p := by
    have e (g τ) : an g τ (pm (Equiv.swap 0 1) (rsd Ψ))= -rsd (an g τ Ψ) := by
      have u : pm (Equiv.swap 0 1) Ψ= -Ψ := by ext; /-> x✝ : Cf 12  ⊢ ((pm (Equiv.swap 0 1)) Ψ) x✝ = (-Ψ) x✝ -/ simp [a _,sg_swap (show (0:Fin 12)≠1 by decide)]
      have v (f σ) (A : V 11) : an g τ (pm (Equiv.swap 0 1) (ad f σ A))=ad f σ (an g τ A) := by
        ext x; cases x using Fin.consCases with | _ z x
        --> z : Space × Bool;  x : Fin 10 → Space × Bool
        --> ⊢ ((an g τ) ((pm (Equiv.swap 0 1)) (ad f σ A))) (Fin.cons z x) = (ad f σ ((an g τ) A)) (Fin.cons z x)
        have e (y) : (Fin.cons y (Fin.cons z x) : Cf 12)∘Equiv.swap 0 1=Fin.cons z (Fin.cons y x) := Matrix.cons_cons_comp_swap_zero_one _ _ _
        simp only [an_ap,pm_ap,e,ad_ap,Fin.cons_zero,Fin.tail_cons,← integral_const_mul]; congr 1; ext; /-> x✝ : Space  ⊢ (starRingEnd ℂ) (g x✝) * ((f z.1 * if z.2 = σ then 1 else 0) * A (Fin.cons (x✝, τ) x)) = (f z.1 * if z.2 = σ then 1 else 0) * ((starRingEnd ℂ) (g x✝) * A (Fin.cons (x✝, τ) x)) -/ ring
      have w (f σ) (A : V 10) : ad f σ (-A)= -ad f σ A := by simp only [ad,map_neg]
      simp only [rsd,map_sub,map_sum,u,v,map_neg,a.sw _ g,w,sum_neg_distrib]; /-> ⊢ -(an g τ) Ψ - -∑ x ∈ SP, ∑ x_1, ad (ff x) x_1 ((an (ff x) x_1) ((an g τ) Ψ)) = -((an g τ) Ψ - ∑ p ∈ SP, ∑ σ, ad (ff p) σ ((an (ff p) σ) ((an g τ) Ψ))) -/ abel
    have i (p) (A : V 12) : R (pm p A) (pm p A)=R A A := by rw [R_sq,R_sq]; /-> ⊢ ∫ (x : Cf 12), ‖((pm p) A) x‖ ^ 2 = ∫ (x : Cf 12), ‖A x‖ ^ 2 -/ exact int_perm p fun x => ‖A x‖^2
    have := R_pos (rsd (pm (Equiv.swap 0 1) (rsd Ψ)))
    --> this : 0 ≤ R (rsd ((pm (Equiv.swap 0 1)) (rsd Ψ))) (rsd ((pm (Equiv.swap 0 1)) (rsd Ψ)))
    rw [rsd_R F,i,rsd_R F] at this; simp only [e,R_negl,R_negr,neg_neg] at this
    --> this : 0 ≤ R Ψ Ψ - ∑ p ∈ SP, ∑ σ, R ((an (ff p) σ) Ψ) ((an (ff p) σ) Ψ) - ∑ x ∈ SP, ∑ x_1, R (rsd ((an (ff x) x_1) Ψ)) (rsd ((an (ff x) x_1) Ψ))
    have c := sum_congr (s₁:=SP) rfl fun p _ => C p p
    --> c : ∑ p ∈ SP, (11 * gam Ψ (ff p) (ff p) - T p p) = ∑ p ∈ SP, 132 * ∑ σ, R (rsd ((an (ff p) σ) Ψ)) (rsd ((an (ff p) σ) Ψ))
    simp only [sum_sub_distrib,← mul_sum,ht] at c; simp only [gam,← mul_sum] at ht; /-> c : 11 * t - ∑ x ∈ SP, T x x = 132 * ∑ i ∈ SP, ∑ σ, R (rsd ((an (ff i) σ) Ψ)) (rsd ((an (ff i) σ) Ψ));  ht : 12 * ∑ i ∈ SP, ∑ σ, R ((an (ff i) σ) Ψ) ((an (ff i) σ) Ψ) = t -/ linarith
  have w2 : T4 (fun p q r s => Wtwo p q r s*Gam Ψ (ff p) (ff q) (ff r) (ff s))=T4 (fun p q r s => Wa p q r s*Gam Ψ (ff p) (ff q) (ff r) (ff s))+T2 fun p q => (Zu 1 p q-Zu 0 p q+Znn*Dl p q)*T p q := by
    simp only [Wtwo,add_mul (Wa _ _ _ _),T4add]; rw [add_right_inj,T4b]; /-> ⊢ (T4 fun p q r s => (if r = s then Zu 1 p q - Zu 0 p q + Znn * ↑(Dl p q) else 0) * Gam Ψ (ff p) (ff r) (ff q) (ff s)) = … -/ simp only [T4,T2,ite_mul,zero_mul,sum_ite_eq,sum_ite_mem,inter_self,← mul_sum,hT]
  have k := mul_nonneg (F_par F).2.2.2.2.2.1 cn
  --> k : 0 ≤ Znn * (132 * R Ψ Ψ - 22 * t + ∑ p ∈ SP, T p p)
  have b := cert1 F a
  --> b : 0 ≤ ((T4 fun p q r s => Wa p q r s * Gam Ψ (ff p) (ff q) (ff r) (ff s)) + T2 fun p q => Wb p q * gam Ψ (ff p) (ff q)) + Wz * R Ψ Ψ
  have : T2 (fun p q => (Zu 1 p q-Zu 0 p q+Znn*Dl p q)*T p q)+T2 (fun p q => Wc p q*gam Ψ (ff p) (ff q))=T2 (fun p q => Wb p q*gam Ψ (ff p) (ff q))
      +T2 (fun p q => Zu 0 p q*(11*gam Ψ (ff p) (ff q)-T p q))+T2 (fun p q => Zu 1 p q*(Dl p q*(24*R Ψ Ψ-2*t)-11*gam Ψ (ff p) (ff q)+T p q))+T2 (fun p q => Zu 2 p q*(2*Dl p q*R Ψ Ψ-gam Ψ (ff p) (ff q)))
      +T2 (fun p q => Dl p q*(Znn*T p q-(2*Trz 1+22*Znn)*gam Ψ (ff p) (ff q)-(24*R Ψ Ψ-2*t)*Zu 1 p q-2*R Ψ Ψ*Zu 2 p q)) := by
    simp only [T2,← sum_add_distrib]; exact sum_congr rfl fun p _ => sum_congr rfl fun q _ => by unfold Wc; /-> p : ℕ;  x✝¹ : p ∈ SP;  q : ℕ;  x✝ : q ∈ SP  ⊢ … + (Wb p q + (11 * (Zu 0 p q - Zu 1 p q) - Zu 2 p q - (2 * Trz 1 + 22 * Znn) * ↑(Dl p q))) * gam Ψ (ff p) (ff q) = Wb p q * gam Ψ (ff p) (ff q) + … + … + … + … -/ ring
  have d (K : ℕ → ℕ → ℝ) : T2 (fun p q => Dl p q*K p q)=∑ p∈SP, K p p := by simp only [T2,Dl_R,ite_mul,one_mul,zero_mul,sum_ite_eq,sum_ite_mem,inter_self]
  rw [d] at this; simp only [sum_sub_distrib,← mul_sum,ht,← Trz.eq_1] at this; /-> this : … = … + (Znn * ∑ i ∈ SP, T i i - (2 * Trz 1 + 22 * Znn) * t - (24 * R Ψ Ψ - 2 * t) * Trz 1 - 2 * R Ψ Ψ * Trz 2) -/ linarith
end
lemma one_many (F : Facts) (S : St) (h : ∀ σ x, ∃ f : Sw, O f=(sl σ S.P).at x) :
    ∑ m∈range 15, ∑ i∈range (Nt (Am m)), ∑ j∈range (Nt (Am m)), Wt (Am m) i j*gam S.P (tv m i) (tv m j) ≤
    12*(Ck*∑ k, R (S.D k) (S.D k)+∑ σ, R (sl σ S.P) (((pot_bd 2).add ((Bd.const (-1)).mul (pot_bd 3))).l (sl σ S.P)))+12*Kap*R S.P S.P := by
  have A (f g : Nc (Space×Cf 11)) : IE _ _ := ⟨R_ati f g,(R_at f g).symm⟩
  --> A : ∀ (f g : Nc (Space × Cf 11)), IE (fun y => R (f.at y) (g.at y)) (R f g)
  have B (f g : V 11) : IE _ _ := ⟨f.ri g,(R_int f g).symm⟩
  --> B : ∀ (f g : V 11), IE (fun x => R (f x) (g x)) (R f g)
  have K (σ) := (IL.eq ((((IE.sum (s:=univ) fun k _ => A (sl σ (S.D k)) (sl σ (S.D k))).mul Ck).add (A (sl σ S.P) (((pot_bd 2).add ((Bd.const (-1)).mul (pot_bd 3))).l (sl σ S.P)))).add ((A (sl σ S.P) (sl σ S.P)).mul Kap)) 1 |>.add
    (IL.eq (IE.sum (s:=range 15) fun m _ => IE.sum (s:=range (Nt (Am m))) fun i _ => IE.sum (s:=range (Nt (Am m))) fun j _ => (B (an (tv m i) σ S.P) (an (tv m j) σ S.P)).mul (Wt (Am m) i j)) (-1))).pos fun x => by
      --> σ : Bool;  x : Cf 11
      --> ⊢ 0 ≤ 1 * (Ck * ∑ i, R (((sl σ) (S.D i)).at x) (((sl σ) (S.D i)).at x) + R (((sl σ) S.P).at x) ((⋯.l ((sl σ) S.P)).at x) + Kap * R (((sl σ) S.P).at x) (((sl σ) S.P).at x)) + -1 * ∑ i ∈ range 15, ∑ i_1 ∈ range (Nt (Am i)), ∑ i_2 ∈ range (Nt (Am i)), Wt (Am i) i_1 i_2 * R (((an (tv i i_1) σ) S.P) x) (((an (tv i i_2) σ) S.P) x)
      obtain ⟨f,e⟩ := h σ x
      --> f : Sw;  e : O f = ((sl σ) S.P).at x
      have e' (y) : S.P (Fin.cons (y,σ) x)=f y := (DFunLike.congr_fun e y).symm
      have d (k) : (sl σ (S.D k)).at x=O (dd k f) := by
        ext y; have := S.hd k (Fin.cons (y,σ) x); simp only [mv_cons,e'] at this; /-> y : Space;  this : HasDerivAt (fun t => f (y + t • ee k)) ((S.D k) (Fin.cons (y, σ) x)) 0  ⊢ (((sl σ) (S.D k)).at x) y = (O ((dd k) f)) y -/ simpa using this.unique (dd_hd f k y 0)
      have v : (((pot_bd 2).add ((Bd.const (-1)).mul (pot_bd 3))).l (sl σ S.P)).at x=Op 2 f-Op 3 f := by ext y; simp [Bd.l,Op,e']; /-> y : Space  ⊢ (↑(pot 2 y) + -↑(pot 3 y)) * f y = ↑(pot 2 y) * f y - ↑(pot 3 y) * f y -/ ring
      have := one_body F f
      --> this : QF Nt (fun m i => inner ℂ (tv m i) (O f)) Wt ≤ R (Hop f) (O f) - R (O f) ((Op 3) f)
      simp only [Hop_R,lap_R,QF] at this
      --> this : ∑ x ∈ range 15, ∑ x_1 ∈ range (Nt (Am x)), ∑ x_2 ∈ range (Nt (Am x)), Wt (Am x) x_1 x_2 * R (inner ℂ (tv x x_1) (O f)) (inner ℂ (tv x x_2) (O f)) ≤ Kap * R (O f) (O f) + Ck * ∑ k, R (O ((dd k) f)) (O ((dd k) f)) + R (O f) ((Op 2) f) - R (O f) ((Op 3) f)
      simp only [d,v,an,LinearMap.comp_apply,ct_ap,← e,R_subr]; /-> ⊢ 0 ≤ 1 * (Ck * ∑ x, R (O ((dd x) f)) (O ((dd x) f)) + (R (O f) ((Op 2) f) - R (O f) ((Op 3) f)) + Kap * R (O f) (O f)) + -1 * ∑ x ∈ range 15, ∑ x_1 ∈ range (Nt (Am x)), ∑ x_2 ∈ range (Nt (Am x)), Wt (Am x) x_1 x_2 * R (inner ℂ (tv x x_1) (O f)) (inner ℂ (tv x x_2) (O f)) -/ linarith
  --> K : ∀ (σ : Bool), 0 ≤ 1 * (Ck * ∑ i, R ((sl σ) (S.D i)) ((sl σ) (S.D i)) + R ((sl σ) S.P) (⋯.l ((sl σ) S.P)) + Kap * R ((sl σ) S.P) ((sl σ) S.P)) + -1 * ∑ i ∈ range 15, ∑ i_1 ∈ range (Nt (Am i)), ∑ i_2 ∈ range (Nt (Am i)), Wt (Am i) i_1 i_2 * R ((an (tv i i_1) σ) S.P) ((an (tv i i_2) σ) S.P)
  rw [sl_R S.P]; simp only [sl_R (S.D _),gam,mul_left_comm _ (12:ℝ),← mul_sum]; simp only [Fintype.sum_bool,mul_add,sum_add_distrib]; linarith [K true,K false]
lemma mean_field (F : Facts) {j} (h : j<Kn 4) (x : XX) : ∑ i, ∑ c∈range 3, Mw j c*ga (Ms j) (zc (Cz j c)) (x i)-(Mj j/2+6*Kw 4 j) ≤ ∑ i, ∑ k∈Iio i, Kw 4 j*ga (Ks 4 j) (x k) (x i) := by
  obtain ⟨s0,w0⟩ := F_kk F j h; have b0 := Cb_pos j
  --> s0 : 0 < Ks 4 j;  w0 : 0 ≤ Kw 4 j;  b0 : 0 < Cb j
  rw [half_sum _ fun a b => by simp only [ga,norm_sub_rev (x a)]]
  --> ⊢ … ≤ (∑ i, ∑ j_1, Kw 4 j * ga (Ks 4 j) (x j_1) (x i) - ∑ i, Kw 4 j * ga (Ks 4 j) (x i) (x i)) / 2
  unfold Mw Ms Mj; generalize Ks 4 j=s,Kw 4 j=w,Cb j=b at *
  --> s w b : ℝ;  s0 : 0 < s;  w0 : 0 ≤ w;  b0 : 0 < b
  --> ⊢ ∑ i, ∑ c ∈ range 3, w * Cq j c * Ov (2 * s) b / Ov (2 * s) (2 * s) * ga (2 * s * b / (2 * s + b)) (zc (Cz j c)) (x i) - ((w * ∑ c ∈ range 3, ∑ d ∈ range 3, Cq j c * (Ov b b * Real.exp (-(b * b / (b + b)) * (Cz j c - Cz j d) ^ 2)) * Cq j d) / Ov (2 * s) (2 * s) / 2 + 6 * w) ≤ (∑ i, ∑ j, w * ga s (x j) (x i) - ∑ i, w * ga s (x i) (x i)) / 2
  have := (((IL.eq (IE.sum (s:=univ) fun i _ => IE.sum (s:=univ) fun k _ => ga_ov (a:=2*s) (b:=2*s) (by positivity) (x i) (x k)) 1).add
    (IL.eq (IE.sum (s:=univ) fun i _ => IE.sum (s:=range 3) fun c _ => (ga_ov (a:=2*s) (b:=b) (by positivity) (x i) (zc (Cz j c))).mul (Cq j c)) (-2))).add
    (IL.eq (IE.sum (s:=range 3) fun c _ => IE.sum (s:=range 3) fun d _ => (ga_ov (a:=b) (b:=b) (by positivity) (zc (Cz j c)) (zc (Cz j d))).mul (Cq j c*Cq j d)) 1)).pos fun z => by
      --> z : Space
      --> ⊢ 0 ≤ 1 * ∑ i, ∑ i_1, ga (2 * s) (x i) z * ga (2 * s) (x i_1) z + -2 * ∑ i, ∑ i_1 ∈ range 3, Cq j i_1 * (ga (2 * s) (x i) z * ga b (zc (Cz j i_1)) z) + 1 * ∑ i ∈ range 3, ∑ i_1 ∈ range 3, Cq j i * Cq j i_1 * (ga b (zc (Cz j i)) z * ga b (zc (Cz j i_1)) z)
      refine (sq_nonneg (∑ i, ga (2*s) (x i) z-∑ c∈range 3, Cq j c*ga b (zc (Cz j c)) z)).trans_eq ?_
      --> ⊢ (∑ i, ga (2 * s) (x i) z - ∑ c ∈ range 3, Cq j c * ga b (zc (Cz j c)) z) ^ 2 = …
      simp only [sum_range_succ,sum_range_zero,zero_add,sum_add_distrib,← mul_sum,← sum_mul]; ring
  --> this : 0 ≤ 1 * ∑ i, ∑ i_1, Ov (2 * s) (2 * s) * ga (2 * s * (2 * s) / (2 * s + 2 * s)) (x i_1) (x i) + -2 * ∑ i, ∑ i_1 ∈ range 3, Cq j i_1 * (Ov (2 * s) b * ga (2 * s * b / (2 * s + b)) (zc (Cz j i_1)) (x i)) + 1 * ∑ i ∈ range 3, ∑ i_1 ∈ range 3, Cq j i * Cq j i_1 * (Ov b b * ga (b * b / (b + b)) (zc (Cz j i_1)) (zc (Cz j i)))
  have o : 0<Ov (2*s) (2*s) := by unfold Ov; /-> ⊢ 0 < √(Real.pi / (2 * s + 2 * s)) ^ 3 -/ positivity
  have e (a y z) : ga a (zc y) (zc z)=Real.exp (-a*(z-y)^2) := by rw [ga,zc_sq]
  have e1 (y) : ga s y y=1 := by simp [ga]
  rw [show 2*s*(2*s)/(2*s+2*s)=s by field_simp; ring] at this
  --> this : 0 ≤ 1 * ∑ i, ∑ i_1, Ov (2 * s) (2 * s) * ga s (x i_1) (x i) + … + …
  simp only [e,e1,sum_range_succ,sum_range_zero,zero_add,sum_add_distrib,← mul_sum,sum_const,card_univ,Fintype.card_fin,nsmul_eq_mul,Nat.cast_ofNat] at this ⊢
  generalize Ov (2*s) (2*s)=u at *
  --> u : ℝ;  o : 0 < u  ⊢ (long)
  linear_combination w/2/u*this+w/2*(∑ i, ∑ k, ga s (x k) (x i))*mul_inv_cancel₀ o.ne'
end II
end
section
section JJ
open Numerics
abbrev O2 := Nc (Space×Space)
def cj (f : Ob) : Ob := f.ni.cj.mk
lemma cj_gb {m} (h : m<15) (a) : cj (O (gb m a))=O (gb (14-m) a) := by
  ext x; simp only [cj,Ni.mk_ap,O_ap,gb,Am_c h,gp_ap,map_mul,mo_cj,Complex.conj_ofReal]; /-> x : Space  ⊢ mo (7 - m) (m - 7) (Ea (Ia (Am m) a)) (wc x) * ↑(zg (Eb (Iz (Am m) a)) (Ez (Iz (Am m) a)) (x.ofLp 2)) = mo (14 - m - 7) (7 - (14 - m)) (Ea (Ia (Am m) a)) (wc x) * ↑(zg (Eb (Iz (Am m) a)) (Ez (Iz (Am m) a)) (x.ofLp 2)) -/ congr 2 <;> omega
def ob (s m i : ℕ) : Ob := O (orb s m i)
lemma ob_e (s m i) : ob s m i=∑ a∈range (Np s (Am m)), (Co s (Am m) i a:ℂ)•O (gb m (Pix s (Am m) a)) := by simp only [ob,orb,map_sum,map_smul]
lemma cj_ob {m} (h : m<15) (s i) : cj (ob s m i)=ob s (14-m) i := by
  simp only [ob_e,Am_c h,← cj_gb h]; ext x; /-> x : Space  ⊢ (cj (∑ a ∈ range (Np s (Am m)), ↑(Co s (Am m) i a) • O (gb m (Pix s (Am m) a)))) x = (∑ x ∈ range (Np s (Am m)), ↑(Co s (Am m) i x) • cj (O (gb m (Pix s (Am m) x)))) x -/ simp only [cj,Ni.mk_ap,Nc.sum,Nc.smul,map_sum,map_mul,Complex.conj_ofReal]
lemma E4_cj (s f g h k) : E4 s (cj f) (cj g) (cj h) (cj k)=conj (E4 s f g h k) := by simp [E4,← integral_conj,cj]
lemma E4_ob (s m n o p a b c d u v w x) : E4 s (ob u m a) (ob v n b) (ob w o c) (ob x p d)=∑ i∈range (Np u (Am m)), Co u (Am m) a i*∑ j∈range (Np v (Am n)), Co v (Am n) b j*∑ k∈range (Np w (Am o)), Co w (Am o) c k*∑ l∈range (Np x (Am p)), Co x (Am p) d l*
    E4 s (O (gb m (Pix u (Am m) i))) (O (gb n (Pix v (Am n) j))) (O (gb o (Pix w (Am o) k))) (O (gb p (Pix x (Am p) l))) := by
  rw [ob_e,E4_1]; refine sum_congr rfl fun i _ => congrArg _ ?_
  --> i : ℕ;  x✝ : i ∈ range (Np u (Am m))
  --> ⊢ E4 s (O (gb m (Pix u (Am m) i))) (ob v n b) (ob w o c) (ob x p d) = …
  rw [E4_a,ob_e,E4_1]; refine sum_congr rfl fun i _ => congrArg _ ?_
  --> x✝¹ : i✝ ∈ range (Np u (Am m));  x✝ : i ∈ range (Np v (Am n))
  --> ⊢ E4 s (O (gb n (Pix v (Am n) i))) (O (gb m (Pix u (Am m) i✝))) (ob w o c) (ob x p d) = ∑ k ∈ range (Np w (Am o)), ↑(Co w (Am o) c k) * ∑ l ∈ range (Np x (Am p)), ↑(Co x (Am p) d l) * E4 s (O (gb m (Pix u (Am m) i✝))) (O (gb n (Pix v (Am n) i))) (O (gb o (Pix w (Am o) k))) (O (gb p (Pix x (Am p) l)))
  rw [E4_a,E4_b,ob_e,E4_1]; refine sum_congr rfl fun i _ => congrArg _ ?_
  --> x✝² : i✝¹ ∈ range (Np u (Am m));  x✝¹ : i✝ ∈ range (Np v (Am n));  x✝ : i ∈ range (Np w (Am o))
  --> ⊢ E4 s (O (gb o (Pix w (Am o) i))) (ob x p d) (O (gb m (Pix u (Am m) i✝¹))) (O (gb n (Pix v (Am n) i✝))) = ∑ l ∈ range (Np x (Am p)), ↑(Co x (Am p) d l) * E4 s (O (gb m (Pix u (Am m) i✝¹))) (O (gb n (Pix v (Am n) i✝))) (O (gb o (Pix w (Am o) i))) (O (gb p (Pix x (Am p) l)))
  rw [E4_a,ob_e,E4_1]; refine sum_congr rfl fun i _ => congrArg _ ?_
  --> x✝³ : i✝² ∈ range (Np u (Am m));  x✝² : i✝¹ ∈ range (Np v (Am n));  x✝¹ : i✝ ∈ range (Np w (Am o))
  --> x✝ : i ∈ range (Np x (Am p))
  --> ⊢ E4 s (O (gb p (Pix x (Am p) i))) (O (gb o (Pix w (Am o) i✝))) (O (gb m (Pix u (Am m) i✝²))) (O (gb n (Pix v (Am n) i✝¹))) = E4 s (O (gb m (Pix u (Am m) i✝²))) (O (gb n (Pix v (Am n) i✝¹))) (O (gb o (Pix w (Am o) i✝))) (O (gb p (Pix x (Am p) i)))
  rw [E4_a,E4_b]
def Yb (s : ℕ) (f g : O2) : ℂ := inner ℂ f ((kr_bd (s+1)).op g)
lemma Yb_tn (s f g h k) : Yb s (tn f g) (tn h k)=E4 s (cj f) h (cj g) k := by rw [Yb,ip,E4]; congr 1; ext; simp [cj]; /-> x✝ : Space × Space  ⊢ (starRingEnd ℂ) (f x✝.1) * (starRingEnd ℂ) (g x✝.2) * (↑(kr (s + 1) ‖x✝.1 - x✝.2‖) * (h x✝.1 * k x✝.2)) = ↑(kr (s + 1) ‖x✝.1 - x✝.2‖) * ((starRingEnd ℂ) (f x✝.1) * h x✝.1 * ((starRingEnd ℂ) (g x✝.2) * k x✝.2)) -/ ring
lemma Yb_cj (s f g) : Yb s f g=conj (Yb s g f) := by simp only [Yb,ip,← integral_conj]; congr 1; ext; simp; /-> x✝ : Space × Space  ⊢ (starRingEnd ℂ) (f x✝) * (↑(kr (s + 1) ‖x✝.1 - x✝.2‖) * g x✝) = g x✝ * (↑(kr (s + 1) ‖x✝.1 - x✝.2‖) * (starRingEnd ℂ) (f x✝)) -/ ring
lemma Yb_z (s) {m n o p} (a b c d u v w x) (h : m<15) (k : n<15) (e : m+n≠o+p) : Yb s (tn (ob u m a) (ob v n b)) (tn (ob w o c) (ob x p d))=0 := by
  rw [Yb_tn,cj_ob h,cj_ob k,E4_ob]; /-> ⊢ ∑ i ∈ range (Np u (Am (14 - m))), ↑(Co u (Am (14 - m)) a i) * ∑ j ∈ range (Np w (Am o)), ↑(Co w (Am o) c j) * ∑ k ∈ range (Np v (Am (14 - n))), ↑(Co v (Am (14 - n)) b k) * ∑ l ∈ range (Np x (Am p)), ↑(Co x (Am p) d l) * E4 s (O (gb (14 - m) (Pix u (Am (14 - m)) i))) (O (gb o (Pix w (Am o) j))) (O (gb (14 - n) (Pix v (Am (14 - n)) k))) (O (gb p (Pix x (Am p) l))) = 0 -/ simp [Ep_eq 0,show 14-m+o+(14-n)+p≠28 by omega]
lemma Yp_eq (s) {m n o p} (a b c d) (h : m<15 ∧ n<15 ∧ o<15 ∧ p<15) : Yb s (tn (ob s m a) (ob s n b)) (tn (ob s o c) (ob s p d))=Yp s m n o p a b c d := by
  have e0 (m n o p a b c d) (h : m+n+o+p=28) : E4 s (ob s m a) (ob s n b) (ob s o c) (ob s p d)=Sa4 s m n o p a b c d := by
    rw [E4_ob]; /-> ⊢ ∑ i ∈ range (Np s (Am m)), ↑(Co s (Am m) a i) * ∑ j ∈ range (Np s (Am n)), ↑(Co s (Am n) b j) * ∑ k ∈ range (Np s (Am o)), ↑(Co s (Am o) c k) * ∑ l ∈ range (Np s (Am p)), ↑(Co s (Am p) d l) * E4 s (O (gb m (Pix s (Am m) i))) (O (gb n (Pix s (Am n) j))) (O (gb o (Pix s (Am o) k))) (O (gb p (Pix s (Am p) l))) = ↑(Sa4 s m n o p a b c d) -/ simp only [Ep_eq s,h,if_true,Sa4_e,Sa4F,Sa3_e,Sa3F,Sa2_e,Sa2F,Sa1_e,Sa1F,Sa0_e,Sa0F,Complex.ofReal_sum,Complex.ofReal_mul]
  have e1 (m n o p a b c d) (h : m<15 ∧ n<15 ∧ o<15 ∧ p<15 ∧ m+n+o+p=28) : Sb1 s m n o p a b c d=E4 s (ob s m a) (ob s n b) (ob s o c) (ob s p d) := by
    rw [Sb1]; split; /-> h✝ : 14 ≤ m + p  ⊢ ↑(Sa4 s m n o p a b c d) = E4 s (ob s m a) (ob s n b) (ob s o c) (ob s p d) -/ rw [e0 (h:=by omega)]
    --> h✝ : ¬14 ≤ m + p
    --> ⊢ ↑(Sa4 s (14 - p) (14 - o) (14 - n) (14 - m) d c b a) = E4 s (ob s m a) (ob s n b) (ob s o c) (ob s p d)
    rw [← e0 (h:=by omega),← cj_ob h.1,← cj_ob h.2.1,← cj_ob h.2.2.1,← cj_ob h.2.2.2.1,E4_cj,E4_a,E4_b,E4_a,e0 (h:=by omega),Complex.conj_ofReal]
  have e2 (m n o p a b c d) (h : m<15 ∧ n<15 ∧ o<15 ∧ p<15 ∧ m+n+o+p=28) : Sb2 s m n o p a b c d=E4 s (ob s m a) (ob s n b) (ob s o c) (ob s p d) := by
    rw [Sb2]; split <;> rw [e1 (h:=by omega)]; /-> h✝ : ¬n ≤ m  ⊢ E4 s (ob s n b) (ob s m a) (ob s o c) (ob s p d) = E4 s (ob s m a) (ob s n b) (ob s o c) (ob s p d) -/ rw [E4_a]
  have e3 (m n o p a b c d) (h : m<15 ∧ n<15 ∧ o<15 ∧ p<15 ∧ m+n+o+p=28) : Sb3 s m n o p a b c d=E4 s (ob s m a) (ob s n b) (ob s o c) (ob s p d) := by
    rw [Sb3]; split <;> rw [e2 (h:=by omega)]; /-> h✝ : ¬p ≤ o  ⊢ E4 s (ob s m a) (ob s n b) (ob s p d) (ob s o c) = E4 s (ob s m a) (ob s n b) (ob s o c) (ob s p d) -/ rw [E4_c]
  rw [Yp]; split
  --> h✝ : m + n = o + p
  --> ⊢ Yb s ((tn (ob s m a)) (ob s n b)) ((tn (ob s o c)) (ob s p d)) = ↑(Sb4 s (14 - m) o (14 - n) p a c b d)
  · rw [Yb_tn,cj_ob h.1,cj_ob h.2.1,Sb4]; split <;> rw [e3 (h:=by omega)]; /-> h✝ : ¬14 ≤ 14 - m + o  ⊢ E4 s (ob s (14 - m) a) (ob s o c) (ob s (14 - n) b) (ob s p d) = E4 s (ob s (14 - n) b) (ob s p d) (ob s (14 - m) a) (ob s o c) -/ rw [E4_b]
  --> h✝ : ¬m + n = o + p  ⊢ Yb s ((tn (ob s m a)) (ob s n b)) ((tn (ob s o c)) (ob s p d)) = ↑0
  exact Yb_z _ _ _ _ _ _ _ _ _ h.1 h.2.1 ‹_›
lemma Sn_e (t) : Sn t=(-1)^t := by simp [Sn,neg_one_pow_eq_ite,Nat.even_iff]
def TP (t : ℕ) : Ob →ₗ[ℂ] Ob →ₗ[ℂ] O2 := tn+(Sn t:ℂ)•tn.flip
lemma TP_e (t f g) : TP t f g=tn f g+(Sn t:ℂ)•tn g f := rfl
lemma Yb_TP (t u f g h k) : Yb 0 (TP t f g) (TP u h k)=(1+Sn t*Sn u)*Yb 0 (tn f g) (tn h k)+(Sn t+Sn u)*Yb 0 (tn f g) (tn k h) := by
  rw [Yb]; simp only [TP_e,map_add,map_smul,inner_add_left,inner_add_right,inner_smul_left,inner_smul_right,Complex.conj_ofReal]; simp only [← Yb.eq_1 0,Yb_tn,E4_b 0 (cj g) _ (cj f)]; /-> ⊢ E4 0 (cj f) h (cj g) k + ↑(Sn t) * E4 0 (cj f) k (cj g) h + ↑(Sn u) * (E4 0 (cj f) k (cj g) h + ↑(Sn t) * E4 0 (cj f) h (cj g) k) = (1 + ↑(Sn t) * ↑(Sn u)) * E4 0 (cj f) h (cj g) k + (↑(Sn t) + ↑(Sn u)) * E4 0 (cj f) k (cj g) h -/ ring
lemma Ys_eq (t) {m n o p} (a b c d) (h : m<15 ∧ n<15 ∧ o<15 ∧ p<15) : Yb 0 (TP t (ob 0 m a) (ob 0 n b)) (TP t (ob 0 o c) (ob 0 p d))=Ys t m n o p a b c d := by
  rw [Yb_TP,Yp_eq (h:=h),Yp_eq (h:=by omega),Ys]; unfold Sn; /-> ⊢ (1 + ↑(if t % 2 = 0 then 1 else -1) * ↑(if t % 2 = 0 then 1 else -1)) * ↑(Yp 0 m n o p a b c d) + (↑(if t % 2 = 0 then 1 else -1) + ↑(if t % 2 = 0 then 1 else -1)) * ↑(Yp 0 m n p o a b d c) = ↑(2 * (Yp 0 m n o p a b c d + (if t % 2 = 0 then 1 else -1) * Yp 0 m n p o a b d c)) -/ split <;> push_cast <;> ring
def S3 {E} [AddCommMonoid E] (n : ℕ → ℕ) (f : ℕ → ℕ → ℕ → E) := ∑ m∈range 8, ∑ a∈range (n m), ∑ b∈range (n m), f m a b
def gg (c : ℕ) : O2 := ∑ m∈range 8, ∑ k∈range (Nq (c+2) m), (Gl c m k:ℂ)•TP 0 (ob (c+2) (7+m) k) (ob (c+2) (7-m) k)
def gq (c : ℕ) : O2 := S3 (Nq 0) fun m a b => (Gpi c m a b:ℂ)•TP 0 (ob 0 (7+m) a) (ob 0 (7-m) b)
lemma TP_lin (S : Finset ℕ) (x y : ℕ → ℝ) (f g : ℕ → Ob) : TP 0 (∑ a∈S, (x a:ℂ)•f a) (∑ a∈S, (y a:ℂ)•g a)=∑ a∈S, ∑ b∈S, ((x a*y b:ℝ):ℂ)•TP 0 (f a) (g b) := by
  rw [map_sum (TP 0),LinearMap.sum_apply]; /-> ⊢ ∑ d ∈ S, ((TP 0) (↑(x d) • f d)) (∑ a ∈ S, ↑(y a) • g a) = … -/ simp only [map_sum,map_smul,LinearMap.smul_apply,smul_smul,smul_sum,Complex.ofReal_mul,mul_comm]
lemma TP_lin2 (S K : Finset ℕ) (l : ℕ → ℝ) (x : ℕ → ℕ → ℝ) (f g : ℕ → Ob) : ∑ k∈K, (l k:ℂ)•TP 0 (∑ a∈S, (x k a:ℂ)•f a) (∑ a∈S, (x k a:ℂ)•g a)=∑ a∈S, ∑ b∈S, ((∑ k∈K, l k*x k a*x k b:ℝ):ℂ)•TP 0 (f a) (g b) := by
  simp only [TP_lin,smul_sum,Complex.ofReal_sum,sum_smul,Complex.ofReal_mul,mul_smul]; /-> ⊢ ∑ x_1 ∈ K, ∑ x_2 ∈ S, ∑ x_3 ∈ S, ↑(l x_1) • ↑(x x_1 x_2) • ↑(x x_1 x_3) • ((TP 0) (f x_2)) (g x_3) = ∑ x_1 ∈ S, ∑ x_2 ∈ S, ∑ x_3 ∈ K, ↑(l x_3) • ↑(x x_3 x_1) • ↑(x x_3 x_2) • ((TP 0) (f x_1)) (g x_2) -/ exact sum_comm_cycle.symm
lemma gg_e (c) : gg c=S3 (Np (c+2)) fun m a b => (Gp c m a b:ℂ)•TP 0 (O (gb (7+m) (Pix (c+2) m a))) (O (gb (7-m) (Pix (c+2) m b))) :=
  sum_congr rfl fun m p => by simp only [ob_e,Am_a,Am_b (mem_range.1 p),TP_lin2,Gp_e,GpF]
lemma gq_e (c) : gq c=∑ m∈range 8, ∑ k∈range (Nq (c+2) m), (Gl c m k:ℂ)•TP 0 (pv c (7+m) k) (pv c (7-m) k) := by
  unfold gq S3; /-> ⊢ ∑ m ∈ range 8, ∑ a ∈ range (Nq 0 m), ∑ b ∈ range (Nq 0 m), (fun m a b => ↑(Gpi c m a b) • ((TP 0) (ob 0 (7 + m) a)) (ob 0 (7 - m) b)) m a b = … -/ exact sum_congr rfl fun m p => by simp only [pv,Am_a,Am_b (mem_range.1 p),TP_lin2,Gpi_e,GpiF,ob]
lemma Yb_S3 (n) (x : ℕ → ℕ → ℕ → ℝ) (f : ℕ → ℕ → ℕ → O2) (g) {G : ℕ → ℕ → ℕ → ℝ} (h : ∀ m<8, ∀ a b, Yb 0 (f m a b) g=G m a b) :
    Yb 0 (S3 n fun m a b => (x m a b:ℂ)•f m a b) g=(S3 n fun m a b => x m a b*G m a b:ℝ) := by
  simp only [S3,Yb,sum_inner,inner_smul_left,Complex.conj_ofReal,Complex.ofReal_sum,Complex.ofReal_mul] at h ⊢
  --> h : ∀ m < 8, ∀ (a b : ℕ), inner ℂ (f m a b) (⋯.op g) = ↑(G m a b)
  --> ⊢ ∑ x_1 ∈ range 8, ∑ x_2 ∈ range (n x_1), ∑ x_3 ∈ range (n x_1), ↑(x x_1 x_2 x_3) * inner ℂ (f x_1 x_2 x_3) (⋯.op g) = ∑ x_1 ∈ range 8, ∑ x_2 ∈ range (n x_1), ∑ x_3 ∈ range (n x_1), ↑(x x_1 x_2 x_3) * ↑(G x_1 x_2 x_3)
  exact sum_congr rfl fun m p => by simp only [h m (mem_range.1 p)]
lemma Yb_fl {f g} {c : ℝ} (h : Yb 0 f g=c) : Yb 0 g f=c := by rw [Yb_cj,h,Complex.conj_ofReal]
lemma Yb_sub (f g h) : Yb 0 (f-g) h=Yb 0 f h-Yb 0 g h := inner_sub_left _ _ _
lemma Gy_eq (c s u v) {n o} (h : n+o=14) : Yb 0 (gg c) (TP 0 (O (gb n (Pix s (Am n) u))) (O (gb o (Pix s (Am n) v))))=Gy c s n u v := by
  obtain rfl : o=14-n := by omega
  --> ⊢ Yb 0 (gg c) (((TP 0) (O (gb n (Pix s (Am n) u)))) (O (gb (14 - n) (Pix s (Am n) v)))) = ↑(Gy c s n u v)
  rw [gg_e,Gy_e,GyF]; generalize (if s=0 then 2+c else 2+c+s)=f
  --> f : ℕ
  --> ⊢ Yb 0 (S3 (Np (c + 2)) fun m a b => ↑(Gp c m a b) • ((TP 0) (O (gb (7 + m) (Pix (c + 2) m a)))) (O (gb (7 - m) (Pix (c + 2) m b)))) … = ↑(∑ m ∈ range 8, ∑ a ∈ range (Np (c + 2) m), ∑ b ∈ range (Np (c + 2) m), Gp c m a b * Yq f (7 + m) (7 - m) n (14 - n) (Pix (c + 2) m a) (Pix (c + 2) m b) (Pix s (Am n) u) (Pix s (Am n) v))
  refine Yb_S3 _ _ _ _ fun m p a b => ?_
  --> m : ℕ;  p : m < 8;  a b : ℕ
  --> ⊢ Yb 0 (… (O (gb (7 - m) (Pix (c + 2) m b)))) … = ↑(Yq f (7 + m) (7 - m) n (14 - n) (Pix (c + 2) m a) (Pix (c + 2) m b) (Pix s (Am n) u) (Pix s (Am n) v))
  rw [Yb_TP,Yb_tn,Yb_tn,cj_gb (by omega),cj_gb (by omega),Ep_eq f,Ep_eq f,if_pos (by omega),if_pos (by omega),Yq,Sn_e]; push_cast; ring
lemma Go_eq (c i j) {n o} (h : n+o=14) : Yb 0 (gg c) (TP 0 (ob 0 n i) (ob 0 o j))=Go c n i j := by
  simp only [ob_e,show Am o=Am n by unfold Am; omega,TP_lin,Go_e,GoF,Yb]
  --> ⊢ inner ℂ (gg c) (⋯.op (∑ a ∈ range (Np 0 (Am n)), ∑ b ∈ range (Np 0 (Am n)), ↑(Co 0 (Am n) i a * Co 0 (Am n) j b) • ((TP 0) (O (gb n (Pix 0 (Am n) a)))) (O (gb o (Pix 0 (Am n) b))))) = ↑(∑ u ∈ range (Np 0 (Am n)), ∑ v ∈ range (Np 0 (Am n)), Co 0 (Am n) i u * Co 0 (Am n) j v * Gy c 0 n u v)
  simp only [map_sum,map_smul,inner_sum,inner_smul_right,← Yb.eq_1 0,Gy_eq _ _ _ _ h,Complex.ofReal_sum,Complex.ofReal_mul]
lemma Gx_eq (c i j) {n o} (h : n+o=14) : Yb 0 (gg c-gq c) (TP 0 (ob 0 n i) (ob 0 o j))=Gx c n i j := by
  rw [Yb_sub,Go_eq _ _ _ h,gq,Yb_S3 _ _ _ _ fun m p a b => Ys_eq 0 a b i j (by omega),Gx_e,GxF,show o=14-n by omega,Complex.ofReal_sub,S3]
lemma Gxx_eq (c d) : Yb 0 (gg c-gq c) (gg d-gq d)=Gxx c d := by
  apply Yb_fl
  --> ⊢ Yb 0 (gg d - gq d) (gg c - gq c) = ↑(Gxx c d)
  have a : Yb 0 (gq d) (gg c-gq c)=_ := Yb_S3 _ _ _ _ fun m p a b => Yb_fl (Gx_eq c a b (by omega))
  --> a : Yb 0 (gq d) (gg c - gq c) = ↑(S3 (Nq 0) fun m a b => Gpi d m a b * Gx c (7 + m) a b)
  have b : Yb 0 (gq c) (gg d)=_ := Yb_S3 _ _ _ _ fun m p a b => Yb_fl (Go_eq d a b (by omega))
  --> b : Yb 0 (gq c) (gg d) = ↑(S3 (Nq 0) fun m a b => Gpi c m a b * Go d (7 + m) a b)
  have e := Yb_S3 (Np (d+2)) (Gp d) _ _ fun m p a b => Yb_fl (Gy_eq c (d+2) a b (n:=7+m) (o:=7-m) (by omega))
  --> e : Yb 0 (S3 (Np (d + 2)) fun m a b => ↑(Gp d m a b) • ((TP 0) (O (gb (7 + m) (Pix (d + 2) (Am (7 + m)) a)))) (O (gb (7 - m) (Pix (d + 2) (Am (7 + m)) b)))) (gg c) = ↑(S3 (Np (d + 2)) fun m a b => Gp d m a b * Gy c (d + 2) (7 + m) a b)
  simp only [Am_a,← gg_e] at e
  --> e : Yb 0 (gg d) (gg c) = ↑(S3 (Np (d + 2)) fun m a b => Gp d m a b * Gy c (d + 2) (7 + m) a b)
  rw [Yb_sub,a,Yb_cj,Yb_sub,b,Yb_fl e]; /-> ⊢ (starRingEnd ℂ) (↑(S3 (Np (d + 2)) fun m a b => Gp d m a b * Gy c (d + 2) (7 + m) a b) - ↑(S3 (Nq 0) fun m a b => Gpi c m a b * Go d (7 + m) a b)) - ↑(S3 (Nq 0) fun m a b => Gpi d m a b * Gx c (7 + m) a b) = ↑(Gxx c d) -/ simp only [Gxx,S3,map_sub,Complex.conj_ofReal,Complex.ofReal_sub]
def tst (t b i : ℕ) : O2 := if i<Pn b then TP t (ff (Pp b i)) (ff (Pq b i)) else if t=0 ∧ b=14 then gg (i-Pn b)-gq (i-Pn b) else 0
lemma Pp_ok (F : Facts) {b i} (h : b<29) (p : i<Pn b) : Om 0 (Pp b i)<15 ∧ Om 0 (Pq b i)<15 ∧ Om 0 (Pp b i)+Om 0 (Pq b i)=b :=
  have a := F_pp F b h i p; ⟨(F_om F 0 two_pos _ a.1).1,(F_om F 0 two_pos _ a.2.1).1,a.2.2⟩
lemma Ym_eq (F : Facts) (t i j) {b} (h : b<29) : Yb 0 (tst t b i) (tst t b j)=Ym t b i j := by
  have u := Pp_ok F (i:=i) h; have v := Pp_ok F (i:=j) h
  --> u : i < Pn b → Om 0 (Pp b i) < 15 ∧ Om 0 (Pq b i) < 15 ∧ Om 0 (Pp b i) + Om 0 (Pq b i) = b
  --> v : j < Pn b → Om 0 (Pp b j) < 15 ∧ Om 0 (Pq b j) < 15 ∧ Om 0 (Pp b j) + Om 0 (Pq b j) = b
  rw [Ym_e,YmF]; unfold tst Yg
  by_cases p : i<Pn b <;> by_cases q : j<Pn b <;> simp only [p,q,if_true,if_false,and_true,and_false]
  --> p : i < Pn b;  q : j < Pn b
  --> ⊢ Yb 0 (((TP t) (ff (Pp b i))) (ff (Pq b i))) (((TP t) (ff (Pp b j))) (ff (Pq b j))) = ↑(Ys t (Om 0 (Pp b i)) (Om 0 (Pq b i)) (Om 0 (Pp b j)) (Om 0 (Pq b j)) (Ok 0 (Pp b i)) (Ok 0 (Pq b i)) (Ok 0 (Pp b j)) (Ok 0 (Pq b j)))
  · exact Ys_eq _ _ _ _ _ (by omega)
  --> p : i < Pn b;  q : ¬j < Pn b
  --> ⊢ Yb 0 (((TP t) (ff (Pp b i))) (ff (Pq b i))) (if t = 0 ∧ b = 14 then gg (j - Pn b) - gq (j - Pn b) else 0) = ↑(if t = 0 ∧ b = 14 then Gx (j - Pn b) (Om 0 (Pp b i)) (Ok 0 (Pp b i)) (Ok 0 (Pq b i)) else 0)
  all_goals split; swap; simp [Yb]
  --> h✝ : t = 0 ∧ b = 14
  --> ⊢ Yb 0 … (gg (j - Pn b) - gq (j - Pn b)) = ↑(Gx (j - Pn b) (Om 0 (Pp b i)) (Ok 0 (Pp b i)) (Ok 0 (Pq b i)))
  all_goals obtain ⟨rfl,e⟩ := ‹t=0 ∧ b=14›
  --> e : b = 14;  h✝ : 0 = 0 ∧ b = 14
  --> ⊢ Yb 0 (((TP 0) (ff (Pp b i))) (ff (Pq b i))) (gg (j - Pn b) - gq (j - Pn b)) = …
  · exact Yb_fl (Gx_eq _ _ _ (by omega))
  --> p : ¬i < Pn b;  q : j < Pn b;  e : b = 14;  h✝ : 0 = 0 ∧ b = 14
  --> ⊢ Yb 0 (gg (i - Pn b) - gq (i - Pn b)) (((TP 0) (ff (Pp b j))) (ff (Pq b j))) = ↑(Gx (i - Pn b) (Om 0 (Pp b j)) (Ok 0 (Pp b j)) (Ok 0 (Pq b j)))
  · exact Gx_eq _ _ _ (by omega)
  --> p : ¬i < Pn b;  e : b = 14;  h✝ : 0 = 0 ∧ b = 14
  --> ⊢ Yb 0 (gg (i - Pn b) - gq (i - Pn b)) (gg (j - Pn b) - gq (j - Pn b)) = ↑(Gxx (i - Pn b) (j - Pn b))
  exact Gxx_eq _ _
def Sp (t b : ℕ) : Submodule ℂ O2 := .span ℂ {f | ∃ s m n i j, (m<15 ∧ n<15 ∧ m+n=b) ∧ f=TP t (ob s m i) (ob s n j)}
lemma tst_mem (F : Facts) (t i) {b} (h : b<29) : tst t b i∈Sp t b := by
  unfold tst; split_ifs with p q
  --> p : i < Pn b  ⊢ ((TP t) (ff (Pp b i))) (ff (Pq b i)) ∈ Sp t b
  · exact Submodule.subset_span ⟨_,_,_,_,_,Pp_ok F h p,rfl⟩
  --> p : ¬i < Pn b;  q : t = 0 ∧ b = 14  ⊢ gg (i - Pn b) - gq (i - Pn b) ∈ Sp t b
  · obtain ⟨rfl,rfl⟩ := q
    --> h : 14 < 29;  p : ¬i < Pn 14  ⊢ gg (i - Pn 14) - gq (i - Pn 14) ∈ Sp 0 14
    have e (c : ℂ) (s m i j) (p : m∈range 8) : c•TP 0 (ob s (7+m) i) (ob s (7-m) j)∈Sp 0 14 := Submodule.smul_mem _ _ (Submodule.subset_span ⟨_,_,_,_,_,by simp at p; omega,rfl⟩)
    unfold gg gq S3; /-> ⊢ ∑ m ∈ range 8, ∑ k ∈ range (Nq (i - Pn 14 + 2) m), ↑(Gl (i - Pn 14) m k) • ((TP 0) (ob (i - Pn 14 + 2) (7 + m) k)) (ob (i - Pn 14 + 2) (7 - m) k) - ∑ m ∈ range 8, ∑ a ∈ range (Nq 0 m), ∑ b ∈ range (Nq 0 m), (fun m a b => ↑(Gpi (i - Pn 14) m a b) • ((TP 0) (ob 0 (7 + m) a)) (ob 0 (7 - m) b)) m a b ∈ Sp 0 14 -/ exact Submodule.sub_mem _ (Submodule.sum_mem _ fun m p => Submodule.sum_mem _ fun _ _ => e _ _ _ _ _ p) (Submodule.sum_mem _ fun m p => Submodule.sum_mem _ fun _ _ => Submodule.sum_mem _ fun _ _ => e _ _ _ _ _ p)
  --> p : ¬i < Pn b;  q : ¬(t = 0 ∧ b = 14)  ⊢ 0 ∈ Sp t b
  exact zero_mem _
lemma Sp_orth {t u b c f g} (p : t<2) (q : u<2) (n : ¬(t=u ∧ b=c)) (hf : f∈Sp t b) (hg : g∈Sp u c) : Yb 0 f g=0 := by
  induction hf,hg using Submodule.span_induction₂ with
  | mem_mem f g hf hg =>
    --> hf : f ∈ {f | ∃ s m n i j, (m < 15 ∧ n < 15 ∧ m + n = b) ∧ f = ((TP t) (ob s m i)) (ob s n j)}
    --> hg : g ∈ {f | ∃ s m n i j, (m < 15 ∧ n < 15 ∧ m + n = c) ∧ f = ((TP u) (ob s m i)) (ob s n j)}
    obtain ⟨s,m,n,i,j,h,rfl⟩ := hf; obtain ⟨s',m',n',i',j',h',rfl⟩ := hg
    --> s m n i j : ℕ;  h : m < 15 ∧ n < 15 ∧ m + n = b;  s' m' n' i' j' : ℕ
    --> h' : m' < 15 ∧ n' < 15 ∧ m' + n' = c
    --> ⊢ Yb 0 (((TP t) (ob s m i)) (ob s n j)) (((TP u) (ob s' m' i')) (ob s' n' j')) = 0
    rw [Yb_TP]; by_cases e : b=c
    --> e : b = c
    --> ⊢ (1 + ↑(Sn t) * ↑(Sn u)) * Yb 0 ((tn (ob s m i)) (ob s n j)) ((tn (ob s' m' i')) (ob s' n' j')) + (↑(Sn t) + ↑(Sn u)) * Yb 0 ((tn (ob s m i)) (ob s n j)) ((tn (ob s' n' j')) (ob s' m' i')) = 0
    · interval_cases t <;> interval_cases u <;> simp_all [Sn]
    --> e : ¬b = c
    --> ⊢ (1 + ↑(Sn t) * ↑(Sn u)) * Yb 0 ((tn (ob s m i)) (ob s n j)) ((tn (ob s' m' i')) (ob s' n' j')) + (↑(Sn t) + ↑(Sn u)) * Yb 0 ((tn (ob s m i)) (ob s n j)) ((tn (ob s' n' j')) (ob s' m' i')) = 0
    rw [Yb_z (h:=h.1) (k:=h.2.1) (e:=by omega),Yb_z (h:=h.1) (k:=h.2.1) (e:=by omega)]; /-> ⊢ (1 + ↑(Sn t) * ↑(Sn u)) * 0 + (↑(Sn t) + ↑(Sn u)) * 0 = 0 -/ simp
  | _ => simp_all [Yb,inner_add_left,inner_add_right,inner_smul_left,inner_smul_right]
def yv (Ψ : V 12) : O2 →ₗ⋆[ℂ] Nc (Bool×Bool×Cf 10) := ct.flip (s2 Ψ)
lemma yv_G (Ψ f g h k) : R (yv Ψ (tn f g)) (yv Ψ (tn h k))=Gam Ψ f g h k/132 := by rw [cp_R]; simp only [yv,LinearMap.flip_apply,cp_ct,Gam]; /-> ⊢ ∑ x, ∑ x_1, R ((an g x_1) ((an f x) Ψ)) ((an k x_1) ((an h x) Ψ)) = (132 * ∑ x, ∑ x_1, R ((an g x_1) ((an f x) Ψ)) ((an k x_1) ((an h x) Ψ))) / 132 -/ ring
lemma yv_sm (Ψ) (c : ℝ) (f) : yv Ψ ((c:ℂ)•f)=(c:ℂ)•yv Ψ f := by rw [map_smulₛₗ,Complex.conj_ofReal]
lemma yv_TP {Ψ} (a : Anti Ψ) (t f g h k) : R (yv Ψ (TP t f g)) (yv Ψ (TP t h k))=(Gam Ψ f g h k+Sn t*Gam Ψ f g k h)/66 := by
  simp only [TP_e,map_add,yv_sm,R_addl,R_addr,R_smull,R_smulr,yv_G,Gam_sw a g f]; unfold Sn; /-> ⊢ Gam Ψ f g h k / 132 + (if t % 2 = 0 then 1 else -1) * (Gam Ψ f g k h / 132) + (if t % 2 = 0 then 1 else -1) * (Gam Ψ f g k h / 132 + (if t % 2 = 0 then 1 else -1) * (Gam Ψ f g h k / 132)) = (Gam Ψ f g h k + (if t % 2 = 0 then 1 else -1) * Gam Ψ f g k h) / 66 -/ split <;> ring
lemma pauli_le {Ψ : V 12} (a : Anti Ψ) (e f) : 33*‖yv Ψ (TP 0 e f)‖^2 ≤ R f f*gam Ψ e e := by
  have i : inner ℂ f f=(R f f:ℝ) := (inner_self_ofReal_re f).symm
  have P (σ τ) := R_pos (cr f τ (an e σ Ψ))
  --> P : ∀ (σ τ : Bool), 0 ≤ R (cr f τ ((an e σ) Ψ)) (cr f τ ((an e σ) Ψ))
  simp only [crcr (a.an _ _) (a.an _ _) i] at P
  --> P : ∀ (σ τ : Bool), 0 ≤ (↑10 + 2) * ((if True then R f f else 0) * R ((an e σ) Ψ) ((an e σ) Ψ) - (↑10 + 1) * R ((an f τ) ((an e σ) Ψ)) ((an f τ) ((an e σ) Ψ)))
  have Q := R_pos (an f true (an e false Ψ)+an f false (an e true Ψ))
  --> Q : 0 ≤ R ((an f true) ((an e false) Ψ) + (an f false) ((an e true) Ψ)) ((an f true) ((an e false) Ψ) + (an f false) ((an e true) Ψ))
  rw [← R_self,yv_TP a]; simp only [Gam,gam,a.sw f e,Fintype.sum_bool,R_negr,Sn_e]
  have u := P true false; have v := P false true
  --> u : 0 ≤ (↑10 + 2) * ((if True then R f f else 0) * R ((an e true) Ψ) ((an e true) Ψ) - (↑10 + 1) * R ((an f false) ((an e true) Ψ)) ((an f false) ((an e true) Ψ)))
  --> v : 0 ≤ (↑10 + 2) * ((if True then R f f else 0) * R ((an e false) Ψ) ((an e false) Ψ) - (↑10 + 1) * R ((an f true) ((an e false) Ψ)) ((an f true) ((an e false) Ψ)))
  --> ⊢ (long)
  simp only [R_addl,R_addr] at Q; norm_num at u v; /-> Q : 0 ≤ R ((an f true) ((an e false) Ψ)) ((an f true) ((an e false) Ψ)) + R ((an f false) ((an e true) Ψ)) ((an f true) ((an e false) Ψ)) + (R ((an f true) ((an e false) Ψ)) ((an f false) ((an e true) Ψ)) + R ((an f false) ((an e true) Ψ)) ((an f false) ((an e true) Ψ)));  u : 11 * … ≤ R f f * R ((an e true) Ψ) ((an e true) Ψ);  v : 11 * … ≤ R f f * R ((an e false) Ψ) ((an e false) Ψ)  ⊢ (long) -/ linarith
lemma gem_le (F : Facts) {Ψ : V 12} (a : Anti Ψ) (c) : 132*‖yv Ψ (gg c-gq c)‖^2 ≤ Fg c*∑ m∈range 15, Dm (Am m)*∑ k∈range (Nq (c+2) (Am m)), gam Ψ (ev c m k) (ev c m k) := by
  let f (m k) := ob (c+2) m k+pv c m k
  have n (m k) : R (f m k) (f m k)=Fn c (Am m) k := by
    simp only [f,R_addl,R_addr,R_comm (pv c m k) (ob _ _ _)]; simp only [pv,R_lin]; simp only [R_sumr,R_smulr,ob,ip_R (orb_ip0 _ _ _ _ _ _),if_true,Fn]; ring
  have g0 (e) : 0 ≤ gam Ψ e e := by simp only [gam,R_self]; /-> ⊢ 0 ≤ 12 * ∑ x, ‖(an e x) Ψ‖ ^ 2 -/ positivity
  let v (m k) := (((Gl c m k/2:ℝ):ℂ))•(yv Ψ (TP 0 (ev c (7+m) k) (f (7-m) k))+yv Ψ (TP 0 (ev c (7-m) k) (f (7+m) k)))
  have e : yv Ψ (gg c-gq c)=∑ m∈range 8, ∑ k∈range (Nq (c+2) m), v m k := by
    simp only [v,← map_add,← yv_sm,← map_sum]; refine congrArg _ ?_
    --> ⊢ gg c - gq c = ∑ x ∈ range 8, ∑ x_1 ∈ range (Nq (c + 2) x), ↑(Gl c x x_1 / 2) • (((TP 0) (ev c (7 + x) x_1)) (f (7 - x) x_1) + ((TP 0) (ev c (7 - x) x_1)) (f (7 + x) x_1))
    simp only [gg,gq_e,← sum_sub_distrib]; refine sum_congr rfl fun m _ => sum_congr rfl fun k _ => ?_
    --> m : ℕ;  x✝¹ : m ∈ range 8;  k : ℕ;  x✝ : k ∈ range (Nq (c + 2) m)
    --> ⊢ ↑(Gl c m k) • ((TP 0) (ob (c + 2) (7 + m) k)) (ob (c + 2) (7 - m) k) - ↑(Gl c m k) • ((TP 0) (pv c (7 + m) k)) (pv c (7 - m) k) = ↑(Gl c m k / 2) • (((TP 0) (ev c (7 + m) k)) (f (7 - m) k) + ((TP 0) (ev c (7 - m) k)) (f (7 + m) k))
    ext x; simp only [TP_e,f,ev,ob,Sn_e,Nc.sub,Nc.add,Nc.smul,tn_ap]; push_cast; /-> x : Space × Space  ⊢ (long) -/ ring
  have s : ∑ m∈range 15, Dm (Am m)*∑ k∈range (Nq (c+2) (Am m)), gam Ψ (ev c m k) (ev c m k)=∑ m∈range 8, ∑ k∈range (Nq (c+2) m), (gam Ψ (ev c (7+m) k) (ev c (7+m) k)+gam Ψ (ev c (7-m) k) (ev c (7-m) k)) := by
    rw [sum15]; /-> ⊢ ∑ m ∈ range 8, (∑ k ∈ range (Nq (c + 2) (Am (7 + m))), … + ∑ k ∈ range (Nq (c + 2) (Am (7 - m))), …) = ∑ m ∈ range 8, ∑ k ∈ range (Nq (c + 2) m), (gam Ψ (ev c (7 + m) k) (ev c (7 + m) k) + gam Ψ (ev c (7 - m) k) (ev c (7 - m) k)) -/ exact sum_congr rfl fun m p => by rw [Am_a,Am_b (mem_range.1 p),sum_add_distrib]
  rw [e,s,Fg]; simp only [sum_sigma']; grw [norm_sum_le]
  --> ⊢ 132 * (∑ i ∈ (range 8).sigma fun a => range (Nq (c + 2) a), ‖v i.fst i.snd‖) ^ 2 ≤ (∑ x ∈ (range 8).sigma fun a => range (Nq (c + 2) a), 2 * Gl c x.fst x.snd ^ 2 * Fn c x.fst x.snd) * ∑ x ∈ (range 8).sigma fun a => range (Nq (c + 2) a), (gam Ψ (ev c (7 + x.fst) x.snd) (ev c (7 + x.fst) x.snd) + gam Ψ (ev c (7 - x.fst) x.snd) (ev c (7 - x.fst) x.snd))
  rw [← le_div_iff₀' (by norm_num),mul_div_assoc,sum_div]
  --> ⊢ … ≤ … * ∑ i ∈ …, (gam Ψ (ev c (7 + i.fst) i.snd) (ev c (7 + i.fst) i.snd) + gam Ψ (ev c (7 - i.fst) i.snd) (ev c (7 - i.fst) i.snd)) / 132
  refine sum_sq_le_sum_mul_sum_of_sq_le_mul _ (fun x _ => mul_nonneg (by positivity) (by simpa only [n,Am_a] using R_pos (f (7+x.1) x.2))) (fun _ _ => div_nonneg (add_nonneg (g0 _) (g0 _)) (by norm_num)) fun ⟨m,k⟩ p => ?_
  --> x✝ : (_ : ℕ) × ℕ;  m k : ℕ;  p : ⟨m, k⟩ ∈ (range 8).sigma fun a => range (Nq (c + 2) a)
  --> ⊢ ‖v ⟨m, k⟩.fst ⟨m, k⟩.snd‖ ^ 2 ≤ 2 * Gl c ⟨m, k⟩.fst ⟨m, k⟩.snd ^ 2 * Fn c ⟨m, k⟩.fst ⟨m, k⟩.snd * ((gam Ψ (ev c (7 + ⟨m, k⟩.fst) ⟨m, k⟩.snd) (ev c (7 + ⟨m, k⟩.fst) ⟨m, k⟩.snd) + gam Ψ (ev c (7 - ⟨m, k⟩.fst) ⟨m, k⟩.snd) (ev c (7 - ⟨m, k⟩.fst) ⟨m, k⟩.snd)) / 132)
  have x := pauli_le a (ev c (7+m) k) (f (7-m) k); have y := pauli_le a (ev c (7-m) k) (f (7+m) k)
  --> x : 33 * ‖(yv Ψ) (((TP 0) (ev c (7 + m) k)) (f (7 - m) k))‖ ^ 2 ≤ R (f (7 - m) k) (f (7 - m) k) * gam Ψ (ev c (7 + m) k) (ev c (7 + m) k)
  --> y : 33 * ‖(yv Ψ) (((TP 0) (ev c (7 - m) k)) (f (7 + m) k))‖ ^ 2 ≤ R (f (7 + m) k) (f (7 + m) k) * gam Ψ (ev c (7 - m) k) (ev c (7 - m) k)
  rw [n,Am_b (mem_range.1 (mem_sigma.1 p).1)] at x; rw [n,Am_a] at y
  --> x : … ≤ Fn c ⟨m, k⟩.fst k * …;  y : … ≤ Fn c m k * …
  simp only [v,← R_self] at x y ⊢
  --> x : 33 * R ((yv Ψ) …) ((yv Ψ) (((TP 0) (ev c (7 + m) k)) (f (7 - m) k))) ≤ Fn c m k * …
  --> y : 33 * R ((yv Ψ) …) ((yv Ψ) (((TP 0) (ev c (7 - m) k)) (f (7 + m) k))) ≤ …
  --> ⊢ R (↑(Gl c m k / 2) • ((yv Ψ) (((TP 0) (ev c (7 + m) k)) (f (7 - m) k)) + (yv Ψ) (((TP 0) (ev c (7 - m) k)) (f (7 + m) k)))) (↑(Gl c m k / 2) • ((yv Ψ) (((TP 0) (ev c (7 + m) k)) (f (7 - m) k)) + (yv Ψ) (((TP 0) (ev c (7 - m) k)) (f (7 + m) k)))) ≤ 2 * Gl c m k ^ 2 * Fn c m k * ((gam Ψ (ev c (7 + m) k) (ev c (7 + m) k) + gam Ψ (ev c (7 - m) k) (ev c (7 - m) k)) / 132)
  generalize yv Ψ (TP 0 (ev c (7+m) k) _)=A at *; generalize yv Ψ (TP 0 (ev c (7-m) k) _)=B at *
  --> A : Nc (Bool × Bool × Cf 10);  x : 33 * R A A ≤ Fn c m k * gam Ψ (ev c (7 + m) k) (ev c (7 + m) k)
  --> B : Nc (Bool × Bool × Cf 10);  y : 33 * R B B ≤ Fn c m k * gam Ψ (ev c (7 - m) k) (ev c (7 - m) k)
  --> ⊢ R (↑(Gl c m k / 2) • (A + B)) (↑(Gl c m k / 2) • (A + B)) ≤ …
  simp only [R_smull,R_smulr,R_addl,R_addr,R_comm B A]
  --> ⊢ Gl c m k / 2 * (Gl c m k / 2 * (R A A + R A B) + Gl c m k / 2 * (R A B + R B B)) ≤ …
  linear_combination Gl c m k^2*((x+y)/66+R_young A B one_pos/4)
lemma pair_cov (F : Facts) (f : ℕ → ℕ → ℝ) : ∑ p∈SP, ∑ q∈SP, f p q=∑ b∈range 29, ∑ i∈range (Pn b), Pw b i/2*(f (Pp b i) (Pq b i)+f (Pq b i) (Pp b i)) := by
  have e (p) (u : p∈SP) (q) (v : q∈SP) := congrArg (fun n : ℕ => (n:ℝ)*(f p q/2)) (F_pc F p (mem_range.1 u) q (mem_range.1 v))
  --> e : ∀ p ∈ SP, ∀ q ∈ SP, ↑(∑ b ∈ range 29, ∑ i ∈ range (Pn b), Pw b i * (Dl (Pp b i) p * Dl (Pq b i) q + Dl (Pq b i) p * Dl (Pp b i) q)) * (f p q / 2) = ↑2 * (f p q / 2)
  simp only [Nat.cast_ofNat,mul_div_cancel₀ _ (two_ne_zero' ℝ),Nat.cast_sum,sum_mul] at e
  --> e : ∀ p ∈ SP, ∀ q ∈ SP, ∑ x ∈ range 29, ∑ i ∈ range (Pn x), ↑(Pw x i * (Dl (Pp x i) p * Dl (Pq x i) q + Dl (Pq x i) p * Dl (Pp x i) q)) * (f p q / 2) = f p q
  rw [← sum_congr rfl fun p u => sum_congr rfl (e p u),sum_comm_cycle]; refine sum_congr rfl fun b u => ?_
  --> b : ℕ;  u : b ∈ range 29
  --> ⊢ ∑ x ∈ SP, ∑ y ∈ SP, ∑ i ∈ range (Pn b), ↑(Pw b i * (Dl (Pp b i) x * Dl (Pq b i) y + Dl (Pq b i) x * Dl (Pp b i) y)) * (f x y / 2) = …
  rw [sum_comm_cycle]; refine sum_congr rfl fun i v => ?_
  --> i : ℕ;  v : i ∈ range (Pn b)  ⊢ ∑ x ∈ SP, ∑ y ∈ SP, … = …
  have := F_pp F b (mem_range.1 u) i (mem_range.1 v)
  --> this : Pp b i < Mo 0 ∧ Pq b i < Mo 0 ∧ Om 0 (Pp b i) + Om 0 (Pq b i) = b
  simp [mul_add,add_mul,sum_add_distrib,this.1,this.2.1]; /-> ⊢ ↑(Pw b i) * (f (Pp b i) (Pq b i) / 2) + ↑(Pw b i) * (f (Pq b i) (Pp b i) / 2) = ↑(Pw b i) / 2 * f (Pp b i) (Pq b i) + ↑(Pw b i) / 2 * f (Pq b i) (Pp b i) -/ ring
lemma W_blk (F : Facts) {Ψ : V 12} (a : Anti Ψ) : T4 (fun p q r s => Wtwo p q r s*Gam Ψ (ff p) (ff q) (ff r) (ff s))=
    132*∑ t∈range 2, ∑ b∈range 29, ∑ i∈range (Pn b), ∑ j∈range (Pn b), Wp t b i j*R (yv Ψ (tst t b i)) (yv Ψ (tst t b j)) := by
  have z (p q r s) (h : Om 0 p<15 ∧ Om 0 q<15 ∧ Om 0 r<15 ∧ Om 0 s<15 ∧ Om 0 p+Om 0 q≠Om 0 r+Om 0 s) : Wtwo p q r s=0 := by
    have k (x p q r s) (h : Zbl x p q≠Zbl x r s) : Zk x p q r s=0 := by rw [Zk,if_neg h]
    rw [Wtwo,Wa,Zqq,k,k,k,k,k]
    --> ⊢ (0 - (0 + 2 * 0) / 3 + (0 + 0) + if q = s then Zu 1 p r - Zu 0 p r + Znn * ↑(Dl p r) else 0) = 0
    · split; subst s; simp [Zu,show Om 0 p≠Om 0 r by omega,show p≠r by grind]; /-> h✝ : ¬q = s  ⊢ 0 - (0 + 2 * 0) / 3 + (0 + 0) + 0 = 0 -/ simp
    --> ⊢ Zbl 3 p q ≠ Zbl 3 r s
    all_goals unfold Zbl; split <;> omega
  rw [T4,pair_cov F,sum_comm (s:=range 2),mul_sum]; refine sum_congr rfl fun b p => ?_
  --> b : ℕ;  p : b ∈ range 29
  --> ⊢ ∑ i ∈ range (Pn b), ↑(Pw b i) / 2 * (∑ r ∈ SP, ∑ s ∈ SP, Wtwo (Pp b i) (Pq b i) r s * Gam Ψ (ff (Pp b i)) (ff (Pq b i)) (ff r) (ff s) + ∑ r ∈ SP, ∑ s ∈ SP, Wtwo (Pq b i) (Pp b i) r s * Gam Ψ (ff (Pq b i)) (ff (Pp b i)) (ff r) (ff s)) = 132 * ∑ x ∈ range 2, ∑ i ∈ range (Pn b), ∑ j ∈ range (Pn b), Wp x b i j * R ((yv Ψ) (tst x b i)) ((yv Ψ) (tst x b j))
  rw [sum_comm (s:=range 2),mul_sum]; refine sum_congr rfl fun i q => ?_
  --> i : ℕ;  q : i ∈ range (Pn b)  ⊢ … = 132 * ∑ x ∈ range 2, …
  simp only [← sum_add_distrib]
  --> ⊢ ↑(Pw b i) / 2 * ∑ x ∈ SP, ∑ x_1 ∈ SP, (Wtwo (Pp b i) (Pq b i) x x_1 * Gam Ψ (ff (Pp b i)) (ff (Pq b i)) (ff x) (ff x_1) + Wtwo (Pq b i) (Pp b i) x x_1 * Gam Ψ (ff (Pq b i)) (ff (Pp b i)) (ff x) (ff x_1)) = …
  rw [pair_cov F,sum_eq_single_of_mem b p fun c r n => sum_eq_zero fun j s => by
    --> c : ℕ;  r : c ∈ range 29;  n : c ≠ b;  j : ℕ;  s : j ∈ range (Pn c)  ⊢ (long)
    have := Pp_ok F (mem_range.1 p) (mem_range.1 q); have := Pp_ok F (mem_range.1 r) (mem_range.1 s)
    --> this✝ : Om 0 (Pp b i) < 15 ∧ Om 0 (Pq b i) < 15 ∧ Om 0 (Pp b i) + Om 0 (Pq b i) = b
    --> this : Om 0 (Pp c j) < 15 ∧ Om 0 (Pq c j) < 15 ∧ Om 0 (Pp c j) + Om 0 (Pq c j) = c  ⊢ (long)
    rw [z,z,z,z]; simp; /-> ⊢ Om 0 (Pq b i) < 15 ∧ Om 0 (Pp b i) < 15 ∧ Om 0 (Pq c j) < 15 ∧ Om 0 (Pp c j) < 15 ∧ Om 0 (Pq b i) + Om 0 (Pp b i) ≠ Om 0 (Pq c j) + Om 0 (Pp c j) -/ all_goals omega]
  rw [sum_comm (s:=range 2),mul_sum,mul_sum]; refine sum_congr rfl fun j r => ?_
  --> j : ℕ;  r : j ∈ range (Pn b)  ⊢ (long)
  simp only [tst,mem_range.1 q,mem_range.1 r,if_true,yv_TP a,Wp,sum_range_succ,sum_range_zero,Sn_e,Gam_sw a (ff (Pq b i)) (ff (Pp b i))]; ring
lemma kr_bd1 (k) (c : Space) : Bd fun x : Space => kr k ‖x-c‖ := (kr_bd k).comp (g:=fun x => (x,c)) (by fun_prop)
lemma inv_bd (F : Facts) : Bd fun p : Space×Space => 1/kr 1 ‖p.1-p.2‖ := by
  have h := F_min4 F
  --> h : (∀ i < Gn 4, 0 < Mino 4 1 Cc (Gd 4 i) (Gd 4 (i + 1))) ∧ 0 < Linf 1 (Gd 4 (Gn 4) ^ 2) ∧ Uinf 4 (Gd 4 (Gn 4) ^ 2) - Cc + 1 / Linf 1 (Gd 4 (Gn 4) ^ 2) ≤ 0
  have c : Continuous (kr 1) := by unfold kr; /-> ⊢ Continuous fun r => ∑ j ∈ range (Kn 1), Kw 1 j * Real.exp (-Ks 1 j * r ^ 2) -/ fun_prop
  obtain ⟨C,b⟩ := (isCompact_Icc (a:=0) (b:=Gd 4 (Gn 4))).exists_bound_of_continuousOn (continuousOn_const (c:=(1:ℝ)).div c.continuousOn fun r p => (mino h p.1).1.ne')
  --> C : ℝ;  b : ∀ x ∈ Set.Icc 0 (Gd 4 (Gn 4)), ‖((fun x => 1) / kr 1) x‖ ≤ C
  refine ⟨by fun_prop,max C (1/Linf 1 (Gd 4 (Gn 4)^2)),fun p => ?_⟩
  --> p : Space × Space  ⊢ |(fun p => 1 / kr 1 ‖p.1 - p.2‖) p| ≤ max C (1 / Linf 1 (Gd 4 (Gn 4) ^ 2))
  rcases le_total ‖p.1-p.2‖ (Gd 4 (Gn 4)) with q|q
  --> q : ‖p.1 - p.2‖ ≤ Gd 4 (Gn 4)
  · exact le_max_of_le_left (b _ ⟨norm_nonneg _,q⟩)
  --> q : Gd 4 (Gn 4) ≤ ‖p.1 - p.2‖
  rw [abs_of_pos (one_div_pos.2 (mino h (norm_nonneg _)).1)]
  --> ⊢ 1 / kr 1 ‖p.1 - p.2‖ ≤ max C (1 / Linf 1 (Gd 4 (Gn 4) ^ 2))
  exact le_max_of_le_right (one_div_le_one_div_of_le h.2.1 (sum_le_sum fun j _ => by split; simp [‹Ks 1 j=0›]; /-> j : ℕ;  x✝ : j ∈ range (Kn 1);  h✝ : ¬Ks 1 j = 0  ⊢ min 0 (Kw 1 j * Real.exp (-Ks 1 j * Gd 4 (Gn 4) ^ 2)) ≤ Kw 1 j * Real.exp (-Ks 1 j * ‖p.1 - p.2‖ ^ 2) -/ exact (tail_le _ (Ks_pos _ _) (pow_le_pow_left₀ (Gd_pos _ _) q 2)).1))
lemma eN_eq : Enuc=eN := by norm_num [Enuc,eN]
end JJ
end
section
section J2
open Numerics
lemma baz1 {α β : Type} [MeasureSpace α] [MeasureSpace β] [WS α] [WS β] {Y U : α → ℝ} (y : Bd Y) (u : Bd U) (h : ∀ x, 0<Y x ∧ 1/Y x ≤ U x) (P : Nc (α×β))
    (S : Finset (ℕ×ℕ)) (n : ℕ×ℕ → ℕ) (g : ℕ×ℕ → ℕ → Nc α) (v : ℕ×ℕ → ℕ → Nc β) (A : ℕ×ℕ → ℕ → ℕ → ℝ)
    (e : ∀ x∈S, ∀ i j, inner ℂ (g x i) (y.op (g x j))=A x i j) (z : ∀ x∈S, ∀ w∈S, w≠x → ∀ i j, inner ℂ (g x i) (y.op (g w j))=(0:ℝ)) :
    ∑ x∈S, (2*∑ i∈range (n x), R (v x i) (ct.flip P (g x i))-∑ i∈range (n x), ∑ j∈range (n x), A x i j*R (v x i) (v x j)) ≤ R P (u.l P) := by
  have B (Z) : 2*R Z P-R Z (y.l Z) ≤ R P (u.l P) := bazley (y.comp measurable_fst) (u.comp measurable_fst) (fun x => h x.1) P Z
  refine le_trans ?_ (B (∑ x∈S, ∑ i∈range (n x), tn (g x i) (v x i)))
  --> ⊢ … ≤ 2 * R (∑ x ∈ S, ∑ i ∈ range (n x), (tn (g x i)) (v x i)) P - R (∑ x ∈ S, ∑ i ∈ range (n x), (tn (g x i)) (v x i)) (y.l (∑ x ∈ S, ∑ i ∈ range (n x), (tn (g x i)) (v x i)))
  rw [R_suml,R_suml,mul_sum,← sum_sub_distrib]; refine sum_le_sum fun x p => ?_
  --> x : ℕ × ℕ;  p : x ∈ S
  --> ⊢ … - … ≤ 2 * R (∑ i ∈ range (n x), (tn (g x i)) (v x i)) P - R (∑ i ∈ range (n x), (tn (g x i)) (v x i)) …
  rw [map_sum,R_sumr,sum_eq_single_of_mem _ p fun w r q => by simp [R_suml,R_sumr,Bd.l_tn,R_tn (z x p w r q _ _)]]
  --> ⊢ … ≤ … - R … (y.l (∑ i ∈ range (n x), (tn (g x i)) (v x i)))
  simp only [R_suml,R_ct _ _ P]; simp only [map_sum,R_sumr,Bd.l_tn,R_tn (e x p _ _)]; /-> ⊢ … ≤ 2 * ∑ x_1 ∈ range (n x), R (v x x_1) ((ct (g x x_1)) P) - ∑ i ∈ range (n x), ∑ j ∈ range (n x), A x i j * R (v x i) (v x j) -/ rfl
lemma Yp_mir {m n o p} (a b c d) (h : m<15 ∧ n<15 ∧ o<15 ∧ p<15) : Yp 0 (14-m) (14-n) (14-o) (14-p) a b c d=Yp 0 m n o p a b c d := by
  apply Complex.ofReal_injective
  --> ⊢ ↑(Yp 0 (14 - m) (14 - n) (14 - o) (14 - p) a b c d) = ↑(Yp 0 m n o p a b c d)
  rw [← Yp_eq (h:=by omega),← cj_ob h.1,← cj_ob h.2.1,← cj_ob h.2.2.1,← cj_ob h.2.2.2,Yb_tn,E4_cj,← Yb_tn,Yp_eq (h:=h),Complex.conj_ofReal]
lemma Pn_mir (F : Facts) (b) : Pn (Mb b)=Pn b := by unfold Mb; split; exact (F_mir F b ‹_›).1; /-> h✝ : ¬b < 14  ⊢ Pn b = Pn b -/ rfl
lemma Ym_mir (F : Facts) (t b i j) : Ym t (Mb b) i j=Ym t b i j := by
  unfold Mb; split; swap; /-> h✝ : ¬b < 14  ⊢ Ym t b i j = Ym t b i j -/ rfl
  --> h✝ : b < 14  ⊢ Ym t (28 - b) i j = Ym t b i j
  obtain ⟨e,m⟩ := F_mir F b ‹_›
  --> e : Pn (28 - b) = Pn b
  --> m : ∀ i < Pn b, Om 0 (Pp (28 - b) i) = 14 - Om 0 (Pp b i) ∧ Om 0 (Pq (28 - b) i) = 14 - Om 0 (Pq b i) ∧ Ok 0 (Pp (28 - b) i) = Ok 0 (Pp b i) ∧ Ok 0 (Pq (28 - b) i) = Ok 0 (Pq b i)
  simp only [Ym_e,YmF,e,show 28-b≠14 by omega,show b≠14 by omega,and_false,if_false]
  --> ⊢ (if i < Pn b ∧ j < Pn b then Ys t (Om 0 (Pp (28 - b) i)) (Om 0 (Pq (28 - b) i)) (Om 0 (Pp (28 - b) j)) (Om 0 (Pq (28 - b) j)) (Ok 0 (Pp (28 - b) i)) (Ok 0 (Pq (28 - b) i)) (Ok 0 (Pp (28 - b) j)) (Ok 0 (Pq (28 - b) j)) else 0) = if i < Pn b ∧ j < Pn b then Ys t (Om 0 (Pp b i)) (Om 0 (Pq b i)) (Om 0 (Pp b j)) (Om 0 (Pq b j)) (Ok 0 (Pp b i)) (Ok 0 (Pq b i)) (Ok 0 (Pp b j)) (Ok 0 (Pq b j)) else 0
  refine ite_congr rfl (fun ⟨p,q⟩ => ?_) fun _ => rfl
  --> x✝ : i < Pn b ∧ j < Pn b;  p : i < Pn b;  q : j < Pn b
  --> ⊢ Ys t (Om 0 (Pp (28 - b) i)) (Om 0 (Pq (28 - b) i)) (Om 0 (Pp (28 - b) j)) (Om 0 (Pq (28 - b) j)) (Ok 0 (Pp (28 - b) i)) (Ok 0 (Pq (28 - b) i)) (Ok 0 (Pp (28 - b) j)) (Ok 0 (Pq (28 - b) j)) = Ys t (Om 0 (Pp b i)) (Om 0 (Pq b i)) (Om 0 (Pp b j)) (Om 0 (Pq b j)) (Ok 0 (Pp b i)) (Ok 0 (Pq b i)) (Ok 0 (Pp b j)) (Ok 0 (Pq b j))
  have u := Pp_ok F (by omega) p; have v := Pp_ok F (by omega) q
  --> u : Om 0 (Pp b i) < 15 ∧ Om 0 (Pq b i) < 15 ∧ Om 0 (Pp b i) + Om 0 (Pq b i) = b
  --> v : Om 0 (Pp b j) < 15 ∧ Om 0 (Pq b j) < 15 ∧ Om 0 (Pp b j) + Om 0 (Pq b j) = b
  simp only [m i p,m j q,Ys]; rw [Yp_mir (h:=by omega),Yp_mir (h:=by omega)]
lemma baz2 (F : Facts) (Ψ : V 12) {U : Space×Space → ℝ} (u : Bd U) (h : ∀ x, 0<kr 1 ‖x.1-x.2‖ ∧ 1/kr 1 ‖x.1-x.2‖ ≤ U x) :
    2*∑ t∈range 2, ∑ b∈range 29, ∑ i∈range (Pn b+2), ∑ j∈range (Pn b+2), Wd t b i j*R (yv Ψ (tst t b i)) (yv Ψ (tst t b j)) ≤ R (s2 Ψ) (u.l (s2 Ψ)) := by
  obtain ⟨g,hg⟩ : ∃ g : ℕ → ℕ → ℕ → O2, ∀ t b i, g t b i=∑ l∈range (Pn b+2), (Xm t (Mb b) i l:ℂ)•tst t b l := ⟨_,fun _ _ _ => rfl⟩
  have m (t i) {b} (p : b<29) : g t b i∈Sp t b := by rw [hg]; /-> ⊢ ∑ l ∈ range (Pn b + 2), ↑(Xm t (Mb b) i l) • tst t b l ∈ Sp t b -/ exact Submodule.sum_mem _ fun _ _ => Submodule.smul_mem _ _ (tst_mem F _ _ p)
  have e (t i j) {b} (p : b<29) : Yb 0 (g t b i) (g t b j)=(2*Xyx t (Mb b) i j:ℝ) := by
    simp only [Yb,hg,map_sum,map_smul]
    --> ⊢ inner ℂ (∑ l ∈ range (Pn b + 2), ↑(Xm t (Mb b) i l) • tst t b l) (∑ x ∈ range (Pn b + 2), ↑(Xm t (Mb b) j x) • ⋯.op (tst t b x)) = ↑(2 * Xyx t (Mb b) i j)
    refine (ip_l _ _ _ _ fun k _ => ip_r _ _ _ _ fun l _ => Ym_eq F t k l p).trans (congrArg _ ?_)
    --> ⊢ ∑ i_1 ∈ range (Pn b + 2), Xm t (Mb b) i i_1 * ∑ i ∈ range (Pn b + 2), Ym t b i_1 i * Xm t (Mb b) j i = 2 * Xyx t (Mb b) i j
    simp only [Xyx,Dxx_e,Yx_e,YxF,Dyx_e,Pn_mir F,Ym_mir F]; /-> ⊢ … = 2 * ((∑ i_1 ∈ range (Pn b + 2), Xm t (Mb b) i i_1 * ∑ i ∈ range (Pn b + 2), Ym t b i_1 i * Xm t (Mb b) j i) / 2) -/ ring
  refine le_trans ?_ (baz1 (kr_bd (0+1)) u h (s2 Ψ) (range 2×ˢrange 29) (fun x => Pn x.2+2) (fun x => g x.1 x.2) (fun x i => yv Ψ (tst x.1 x.2 i)) (fun x i j => 2*Xyx x.1 (Mb x.2) i j) (fun x p i j => ?_) fun x q w r n i j => ?_)
  rotate_left
  --> x : ℕ × ℕ;  p : x ∈ range 2 ×ˢ range 29;  i j : ℕ
  --> ⊢ inner ℂ (g x.1 x.2 i) (⋯.op (g x.1 x.2 j)) = ↑(2 * Xyx x.1 (Mb x.2) i j)
  · rw [← Yb]; /-> ⊢ Yb 0 (g x.1 x.2 i) (g x.1 x.2 j) = ↑(2 * Xyx x.1 (Mb x.2) i j) -/ exact e _ _ _ (mem_range.1 (mem_product.1 p).2)
  --> x : ℕ × ℕ;  q : x ∈ range 2 ×ˢ range 29;  w : ℕ × ℕ;  r : w ∈ range 2 ×ˢ range 29;  n : w ≠ x
  --> i j : ℕ  ⊢ inner ℂ (g x.1 x.2 i) (⋯.op (g w.1 w.2 j)) = ↑0
  · simp only [mem_product,mem_range] at q r
    --> q : x.1 < 2 ∧ x.2 < 29;  r : w.1 < 2 ∧ w.2 < 29
    rw [← Yb,Complex.ofReal_zero]; /-> ⊢ Yb 0 (g x.1 x.2 i) (g w.1 w.2 j) = 0 -/ exact Sp_orth q.1 r.1 (fun h => n (Prod.ext h.1 h.2).symm) (m _ _ q.2) (m _ _ r.2)
  --> ⊢ … ≤ ∑ x ∈ range 2 ×ˢ range 29, (2 * ∑ i ∈ range (Pn x.2 + 2), R ((yv Ψ) (tst x.1 x.2 i)) ((ct.flip (s2 Ψ)) (g x.1 x.2 i)) - ∑ i ∈ range (Pn x.2 + 2), ∑ j ∈ range (Pn x.2 + 2), 2 * Xyx x.1 (Mb x.2) i j * R ((yv Ψ) (tst x.1 x.2 i)) ((yv Ψ) (tst x.1 x.2 j)))
  rw [sum_product,mul_sum]; refine sum_le_sum fun t q1 => ?_
  --> t : ℕ;  q1 : t ∈ range 2
  --> ⊢ 2 * … ≤ ∑ y ∈ range 29, (2 * ∑ i ∈ range (Pn (t, y).2 + 2), R ((yv Ψ) (tst (t, y).1 (t, y).2 i)) ((ct.flip (s2 Ψ)) (g (t, y).1 (t, y).2 i)) - ∑ i ∈ range (Pn (t, y).2 + 2), ∑ j ∈ range (Pn (t, y).2 + 2), 2 * Xyx (t, y).1 (Mb (t, y).2) i j * R ((yv Ψ) (tst (t, y).1 (t, y).2 i)) ((yv Ψ) (tst (t, y).1 (t, y).2 j)))
  rw [mul_sum]; refine sum_le_sum fun b q2 => ?_
  --> b : ℕ;  q2 : b ∈ range 29
  --> ⊢ 2 * … ≤ 2 * ∑ i ∈ range (Pn (t, b).2 + 2), R ((yv Ψ) (tst (t, b).1 (t, b).2 i)) ((ct.flip (s2 Ψ)) (g (t, b).1 (t, b).2 i)) - ∑ i ∈ range (Pn (t, b).2 + 2), ∑ j ∈ range (Pn (t, b).2 + 2), 2 * Xyx (t, b).1 (Mb (t, b).2) i j * R ((yv Ψ) (tst (t, b).1 (t, b).2 i)) ((yv Ψ) (tst (t, b).1 (t, b).2 j))
  have q := And.intro (mem_range.1 q1) (mem_range.1 q2)
  --> q : t < 2 ∧ b < 29
  have P := F_two F t q.1 (b/6) (by omega) (b%6) (by omega); rw [Nat.div_add_mod] at P; simp only [Xb_e,XbF] at P
  --> P : 29 ≤ b ∨ psd (Pn b + 2) fun i j => Xm t (Mb b) i j - Wd t b i j - if j < i then 2 * Xyx t (Mb b) i j else if i = j then Xyx t (Mb b) i j else 0
  have P := (PS_tri (B:=Xyx t (Mb b)) (fun i j => by linarith only [Complex.ofReal_injective ((e t i j q.2).symm.trans (Yb_fl (e t j i q.2)))]) (P.resolve_left (by omega))).R fun i => yv Ψ (tst t b i)
  --> P : 0 ≤ ∑ i ∈ range (Pn b + 2), ∑ j ∈ range (Pn b + 2), (Xm t (Mb b) i j - Wd t b i j - Xyx t (Mb b) i j) * R ((yv Ψ) (tst t b i)) ((yv Ψ) (tst t b j))
  rw [← yv]; dsimp only; simp only [hg,map_sum,yv_sm,R_sumr,R_smulr,mul_assoc,← mul_sum]
  --> ⊢ … ≤ 2 * ∑ x ∈ range (Pn b + 2), ∑ x_1 ∈ range (Pn b + 2), Xm t (Mb b) x x_1 * R ((yv Ψ) (tst t b x)) ((yv Ψ) (tst t b x_1)) - 2 * ∑ i ∈ range (Pn b + 2), ∑ i_1 ∈ range (Pn b + 2), Xyx t (Mb b) i i_1 * R ((yv Ψ) (tst t b i)) ((yv Ψ) (tst t b i_1))
  simp only [sub_mul,sum_sub_distrib] at P; /-> P : 0 ≤ ∑ x ∈ range (Pn b + 2), ∑ x_1 ∈ range (Pn b + 2), Xm t (Mb b) x x_1 * R ((yv Ψ) (tst t b x)) ((yv Ψ) (tst t b x_1)) - ∑ x ∈ range (Pn b + 2), ∑ x_1 ∈ range (Pn b + 2), Wd t b x x_1 * R ((yv Ψ) (tst t b x)) ((yv Ψ) (tst t b x_1)) - ∑ x ∈ range (Pn b + 2), ∑ x_1 ∈ range (Pn b + 2), Xyx t (Mb b) x x_1 * R ((yv Ψ) (tst t b x)) ((yv Ψ) (tst t b x_1)) -/ linarith only [P]
lemma lower (F : Facts) {ψ} (s : Mol.IsState ψ) : Numerics.Lower ≤ Mol.energy ψ := by
  obtain ⟨-,-,-,-,-,-,e0,-,ck,-,nl⟩ := F_par F
  --> e0 : 0 ≤ Eps 0;  ck : Ck + 88 * Eps 0 ≤ 1 / 2;  nl : Nlo ≤ Kn 0
  refine lower_red (f:=kr 0) (g:=fun r => kr 4 r+-Cc+1/kr 1 r) (c:=12*Kap+(Wz+24*Trz 1+2*Trz 2+132*Znn)) e0 ck (maj e0 (F_maj0 F)) (fun r p => (mino (F_min4 F) p.le).2 p)
    (WW_bd (.sum fun c => (Bd.const _).mul (kr_bd1 _ _)) (((kr_bd 4).add (.const _)).add (inv_bd F)) _) ((pot_bd 2).add ((Bd.const (-1)).mul (pot_bd 3))) (inv_bd F) (fun x y => by simp [norm_sub_rev]) (fun x => ?_) (fun S h => ?_) s
  --> x : XX
  --> ⊢ WW (fun x => pot 2 x + -1 * pot 3 x) (fun p => 1 / kr 1 ‖p.1 - p.2‖) (12 * Kap + (Wz + 24 * Trz 1 + 2 * Trz 2 + 132 * Znn)) x ≤ WR (kr 0) (fun r => kr 4 r + -Cc + 1 / kr 1 r) (eN - Lower) x
  · have e (y) : pot 2 y+-1*pot 3 y=vN (kr 0) y+∑ j∈range (Kn 4), ∑ c∈range 3, Mw j c*ga (Ms j) (zc (Cz j c)) y := by
      simp only [vN,kr,mul_sum _ _ (-nZ _)]; rw [sum_comm,show Kn 0=Nlo+Nhi by unfold Nhi; /-> ⊢ Kn 0 = Nlo + (Kn 0 - Nlo) -/ omega]
      --> ⊢ pot 2 y + -1 * pot 3 y = ∑ y_1 ∈ range (Nlo + Nhi), ∑ x ∈ range 3, -nZ x * (Kw 0 y_1 * Real.exp (-Ks 0 y_1 * ‖y - zc (nP x)‖ ^ 2)) + …
      simp only [pot,show Ng 2=Nlo+Kn 4 by simp [Ng],show Ng 3=Nhi by simp [Ng],sum_range_add]
      --> ⊢ ∑ x ∈ range Nlo, ∑ c ∈ range 3, Ow 2 x c * ga (Os 2 x) (zc (Oz 2 x c)) y + ∑ x ∈ range (Kn 4), ∑ c ∈ range 3, Ow 2 (Nlo + x) c * ga (Os 2 (Nlo + x)) (zc (Oz 2 (Nlo + x) c)) y + -1 * ∑ x ∈ range Nhi, ∑ c ∈ range 3, Ow 3 x c * ga (Os 3 x) (zc (Oz 3 x c)) y = ∑ y_1 ∈ range Nlo, … + ∑ x ∈ range Nhi, ∑ x_1 ∈ range 3, -nZ x_1 * (Kw 0 (Nlo + x) * Real.exp (-Ks 0 (Nlo + x) * ‖y - zc (nP x_1)‖ ^ 2)) + …
      rw [add_right_comm]; refine congrArg₂ _ (congrArg₂ _ (sum_congr rfl fun g p => ?_) ?_) ?_
      --> g : ℕ;  p : g ∈ range Nlo
      --> ⊢ ∑ c ∈ range 3, Ow 2 g c * ga (Os 2 g) (zc (Oz 2 g c)) y = ∑ x ∈ range 3, -nZ x * (Kw 0 g * Real.exp (-Ks 0 g * ‖y - zc (nP x)‖ ^ 2))
      · simp [Ow,Os,Oz,mem_range.1 p,(mem_range.1 p).not_ge,ga,Zq_eq,Zp_eq,mul_assoc]
      --> ⊢ -1 * ∑ x ∈ range Nhi, ∑ c ∈ range 3, Ow 3 x c * ga (Os 3 x) (zc (Oz 3 x c)) y = ∑ x ∈ range Nhi, ∑ x_1 ∈ range 3, -nZ x_1 * (Kw 0 (Nlo + x) * Real.exp (-Ks 0 (Nlo + x) * ‖y - zc (nP x_1)‖ ^ 2))
      all_goals simp [Ow,Os,Oz,ga,Zq_eq,Zp_eq,mul_assoc]
    have m := sum_le_sum fun j p => mean_field F (mem_range.1 p) x
    --> m : ∑ i ∈ range (Kn 4), (∑ i_1, ∑ c ∈ range 3, Mw i c * ga (Ms i) (zc (Cz i c)) (x i_1) - (Mj i / 2 + 6 * Kw 4 i)) ≤ ∑ i ∈ range (Kn 4), ∑ i_1, ∑ k < i_1, Kw 4 i * ga (Ks 4 i) (x k) (x i_1)
    rw [sum_sub_distrib,sum_comm,sum_comm (t:=univ)] at m
    --> m : ∑ y, ∑ x_1 ∈ range (Kn 4), ∑ c ∈ range 3, Mw x_1 c * ga (Ms x_1) (zc (Cz x_1 c)) (x y) - ∑ x ∈ range (Kn 4), (Mj x / 2 + 6 * Kw 4 x) ≤ ∑ y, ∑ x_1 ∈ range (Kn 4), ∑ k < y, Kw 4 x_1 * ga (Ks 4 x_1) (x k) (x y)
    simp only [sum_comm (t:=Iio _)] at m
    --> m : … ≤ ∑ x_1, ∑ y < x_1, ∑ x_2 ∈ range (Kn 4), Kw 4 x_2 * ga (Ks 4 x_2) (x y) (x x_1)
    have k (i j) : kr 4 ‖x i-x j‖=∑ l∈range (Kn 4), Kw 4 l*ga (Ks 4 l) (x j) (x i) := rfl
    simp only [WR,WW,e,k]; simp only [sum_add_distrib,sum_const,Fin.card_Iio,← sum_smul,show ∑ i : Fin 12, i.val=66 by decide]
    --> ⊢ ∑ x_1, vN (kr 0) (x x_1) + ∑ x_1, ∑ j ∈ range (Kn 4), ∑ c ∈ range 3, Mw j c * ga (Ms j) (zc (Cz j c)) (x x_1) + ∑ x_1, ∑ x_2 < x_1, 1 / kr 1 ‖x x_1 - x x_2‖ + … ≤ ∑ x_1, vN (kr 0) (x x_1) + (∑ x_1, ∑ x_2 < x_1, ∑ l ∈ range (Kn 4), Kw 4 l * ga (Ks 4 l) (x x_2) (x x_1) + 66 • -Cc + ∑ x_1, ∑ x_2 < x_1, 1 / kr 1 ‖x x_1 - x x_2‖) + (eN - Lower)
    rw [Numerics.Lower,eN_eq,nsmul_eq_mul]; push_cast; /-> ⊢ … ≤ ∑ x_1, vN (kr 0) (x x_1) + (… + 66 * -Cc + …) + (eN - (eN - ∑ j ∈ range (Kn 4), (Mj j / 2 + 6 * Kw 4 j) - 66 * Cc - 12 * Kap - (Wz + 24 * Trz 1 + 2 * Trz 2 + 132 * Znn))) -/ linarith
  --> S : St;  h : ∀ (σ : Bool) (x : Cf 11), ∃ f, O f = ((sl σ) S.P).at x
  --> ⊢ 0 ≤ S.En Ck ⋯ ⋯ (12 * Kap + (Wz + 24 * Trz 1 + 2 * Trz 2 + 132 * Znn))
  have a := one_many F S h; rw [Wt_split F,sum_range_succ _ 1,sum_range_one] at a
  have b := cert2 F S.anti; rw [W_blk F S.anti] at b
  --> b : 0 ≤ (132 * ∑ t ∈ range 2, ∑ b ∈ range 29, ∑ i ∈ range (Pn b), ∑ j ∈ range (Pn b), Wp t b i j * R ((yv S.P) (tst t b i)) ((yv S.P) (tst t b j)) + T2 fun p q => Wc p q * gam S.P (ff p) (ff q)) + (Wz + 24 * Trz 1 + 2 * Trz 2 + 132 * Znn) * R S.P S.P
  have c := baz2 F S.P (inv_bd F) fun x => ⟨(mino (F_min4 F) (norm_nonneg _)).1,le_rfl⟩
  --> c : 2 * ∑ t ∈ range 2, ∑ b ∈ range 29, ∑ i ∈ range (Pn b + 2), ∑ j ∈ range (Pn b + 2), Wd t b i j * R ((yv S.P) (tst t b i)) ((yv S.P) (tst t b j)) ≤ R (s2 S.P) (⋯.l (s2 S.P))
  have d := PS.sum (F_w1 F) univ fun σ p => an (ff p) σ S.P
  --> d : 0 ≤ ∑ i ∈ range (Mo 0), ∑ j ∈ range (Mo 0), ((if Om 0 i = Om 0 j then Wone (Am (Om 0 i)) (Ok 0 i) (Ok 0 j) else 0) - Wc i j) * ∑ k, R ((an (ff i) k) S.P) ((an (ff j) k) S.P)
  have g (p q) : ∑ σ, R (an p σ S.P) (an q σ S.P)=gam S.P p q/12 := by rw [gam]; /-> ⊢ ∑ σ, R ((an p σ) S.P) ((an q σ) S.P) = (12 * ∑ σ, R ((an p σ) S.P) ((an q σ) S.P)) / 12 -/ ring
  simp only [g,← mul_div_assoc,← sum_div,sub_mul,sum_sub_distrib] at d
  --> d : 0 ≤ (∑ x ∈ range (Mo 0), ∑ x_1 ∈ range (Mo 0), (if Om 0 x = Om 0 x_1 then Wone (Am (Om 0 x)) (Ok 0 x) (Ok 0 x_1) else 0) * gam S.P (ff x) (ff x_1) - ∑ x ∈ range (Mo 0), ∑ x_1 ∈ range (Mo 0), Wc x x_1 * gam S.P (ff x) (ff x_1)) / 12
  have e (c) (p : c<2) := (div_le_iff₀' (F_fg F c p)).2 (gem_le F S.anti c)
  --> e : ∀ c < 2, 132 * ‖(yv S.P) (gg c - gq c)‖ ^ 2 / Fg c ≤ ∑ m ∈ range 15, Dm (Am m) * ∑ k ∈ range (Nq (c + 2) (Am m)), gam S.P (ev c m k) (ev c m k)
  have w (t b) : ∑ i∈range (Pn b+2), ∑ j∈range (Pn b+2), Wd t b i j*R (yv S.P (tst t b i)) (yv S.P (tst t b j))=∑ i∈range (Pn b), ∑ j∈range (Pn b), Wp t b i j*R (yv S.P (tst t b i)) (yv S.P (tst t b j))
      +if b=14 then if t=0 then ∑ c∈range 2, -1/Fg c*‖yv S.P (gg c-gq c)‖^2 else 0 else 0 := by
    rw [sum_range_add]; refine congrArg₂ _ (sum_congr rfl fun i p => ?_) ?_
    --> i : ℕ;  p : i ∈ range (Pn b)
    --> ⊢ ∑ j ∈ range (Pn b + 2), Wd t b i j * R ((yv S.P) (tst t b i)) ((yv S.P) (tst t b j)) = ∑ j ∈ range (Pn b), Wp t b i j * R ((yv S.P) (tst t b i)) ((yv S.P) (tst t b j))
    · simp [sum_range_add,Wd,mem_range.1 p]; /-> ⊢ (∑ x ∈ range (Pn b), if x < Pn b then Wp t b i x * R ((yv S.P) (tst t b i)) ((yv S.P) (tst t b x)) else 0) = … -/ exact sum_congr rfl fun j q => if_pos (mem_range.1 q)
    --> ⊢ ∑ x ∈ range 2, ∑ j ∈ range (Pn b + 2), Wd t b (Pn b + x) j * R ((yv S.P) (tst t b (Pn b + x))) ((yv S.P) (tst t b j)) = …
    by_cases u : b=14; swap; /-> u : ¬b = 14 -/ simp [Wd,u]
    --> u : b = 14
    by_cases v : t=0; swap; /-> v : ¬t = 0 -/ simp [Wd,v]
    --> v : t = 0
    simp only [u,v,if_true]; refine sum_congr rfl fun i p => ?_
    --> i : ℕ;  p : i ∈ range 2
    --> ⊢ ∑ x ∈ range (Pn 14 + 2), Wd 0 14 (Pn 14 + i) x * R ((yv S.P) (tst 0 14 (Pn 14 + i))) ((yv S.P) (tst 0 14 x)) = -1 / Fg i * ‖(yv S.P) (gg i - gq i)‖ ^ 2
    rw [sum_eq_single (Pn 14+i)]; simp only [R_self]; /-> ⊢ Wd 0 14 (Pn 14 + i) (Pn 14 + i) * ‖(yv S.P) (tst 0 14 (Pn 14 + i))‖ ^ 2 = … -/ simp [Wd,tst]
    --> ⊢ ∀ b ∈ range (Pn 14 + 2), b ≠ Pn 14 + i → Wd 0 14 (Pn 14 + i) b * R ((yv S.P) (tst 0 14 (Pn 14 + i))) ((yv S.P) (tst 0 14 b)) = 0
    · intro j _ n; /-> j : ℕ;  a✝ : j ∈ range (Pn 14 + 2);  n : j ≠ Pn 14 + i  ⊢ Wd 0 14 (Pn 14 + i) j * R ((yv S.P) (tst 0 14 (Pn 14 + i))) ((yv S.P) (tst 0 14 j)) = 0 -/ simp [Wd,n.symm]
    --> ⊢ Pn 14 + i ∉ range (Pn 14 + 2) → Wd 0 14 (Pn 14 + i) (Pn 14 + i) * R ((yv S.P) (tst 0 14 (Pn 14 + i))) ((yv S.P) (tst 0 14 (Pn 14 + i))) = 0
    simp at p ⊢; /-> p : i ≤ 1  ⊢ 1 < i → Wd 0 14 (Pn 14 + i) (Pn 14 + i) = 0 ∨ … = 0 -/ omega
  simp only [w,sum_add_distrib,sum_ite_eq',mem_range,Nat.reduceLT,if_true] at c
  --> c : 2 * (∑ x ∈ range 2, ∑ x_1 ∈ range 29, ∑ i ∈ range (Pn x_1), ∑ j ∈ range (Pn x_1), Wp x x_1 i j * R ((yv S.P) (tst x x_1 i)) ((yv S.P) (tst x x_1 j)) + ∑ c ∈ range 2, -1 / Fg c * ‖(yv S.P) (gg c - gq c)‖ ^ 2) ≤ R (s2 S.P) (⋯.l (s2 S.P))
  rw [sum_range_succ (fun c => -1/Fg c*_),sum_range_one] at c
  --> c : 2 * (… + (-1 / Fg 0 * ‖(yv S.P) (gg 0 - gq 0)‖ ^ 2 + -1 / Fg 1 * ‖(yv S.P) (gg 1 - gq 1)‖ ^ 2)) ≤ R (s2 S.P) (⋯.l (s2 S.P))
  unfold St.En; unfold T2 at b
  --> b : 0 ≤ … + ∑ p ∈ SP, ∑ q ∈ SP, (fun p q => Wc p q * gam S.P (ff p) (ff q)) p q + …
  --> ⊢ 0 ≤ 12 * (Ck * ∑ k, R (S.D k) (S.D k) + ∑ σ, R ((sl σ) S.P) (⋯.l ((sl σ) S.P))) + 66 * R (s2 S.P) (⋯.l (s2 S.P)) + … * R S.P S.P
  linear_combination a+b+66*c+12*d+e 0 (by omega)+e 1 (by omega)
end J2
end
section
section KK
open Numerics
def uo (x : ℕ) : Sw := fs 1 (x%256)
def us (x : ℕ) : Bool := x/256=0
def Dt0 : (n : ℕ) → (ℕ → ℕ) → V n
  | 0,_ => Ni.mk (f:=fun _ => 1) ⟨measurable_const,1,by simp [w_pi]⟩
  | n+1,o => ∑ i∈range (n+1), (Sn i:ℂ)•ad (O (uo (o i))) (us (o i)) (Dt0 n fun k => o (Sk i k))
def Dt : (n : ℕ) → (ℕ → ℕ) → V n := Classical.choose (exists_eq (a':=Dt0))
lemma Dt_0 : Dt=Dt0 := Classical.choose_spec (exists_eq (a':=Dt0))
lemma Dt_s (n o) : Dt (n+1) o=∑ i∈range (n+1), (Sn i:ℂ)•ad (O (uo (o i))) (us (o i)) (Dt n fun k => o (Sk i k)) := by rw [Dt_0,Dt0]
lemma Dt_det (n o x) : Dt n o x=(Matrix.of fun i j : Fin n => uo (o j) (x i).1*if (x i).2=us (o j) then 1 else 0).det := by
  induction n generalizing o with
  --> x : Cf 0
  --> ⊢ (Dt 0 o) x = (Matrix.of fun i j => (uo (o ↑j)) (x i).1 * if (x i).2 = us (o ↑j) then 1 else 0).det
  | zero => rw [Matrix.det_fin_zero,Dt_0]; /-> ⊢ (Dt0 0 o) x = 1 -/ rfl
  | succ n h =>
    --> h : ∀ (o : ℕ → ℕ) (x : Cf n), (Dt n o) x = (Matrix.of fun i j => (uo (o ↑j)) (x i).1 * if (x i).2 = us (o ↑j) then 1 else 0).det
    --> x : Cf (n + 1)
    --> ⊢ (Dt (n + 1) o) x = (Matrix.of fun i j => (uo (o ↑j)) (x i).1 * if (x i).2 = us (o ↑j) then 1 else 0).det
    rw [Dt_s,Matrix.det_succ_row_zero,Nc.sum,sum_range]; refine sum_congr rfl fun i _ => ?_
    --> i : Fin (n + 1);  x✝ : i ∈ univ
    --> ⊢ (↑(Sn ↑i) • ad (O (uo (o ↑i))) (us (o ↑i)) (Dt n fun k => o (Sk (↑i) k))) x = (-1) ^ ↑i * Matrix.of (fun i j => …) 0 i * ((Matrix.of fun i j => (uo (o ↑j)) (x i).1 * if (x i).2 = us (o ↑j) then 1 else 0).submatrix Fin.succ i.succAbove).det
    have e (k : Fin n) : Sk i k=(i.succAbove k).val := by simp only [Sk,Fin.succAbove,Fin.lt_def,Fin.val_castSucc]; /-> ⊢ (if ↑k < ↑i then ↑k else ↑k + 1) = ↑(if ↑k < ↑i then k.castSucc else k.succ) -/ split <;> rfl
    simp only [Nc.smul,ad_ap,h,e,Sn_e]; push_cast; rw [← mul_assoc]; /-> ⊢ (-1) ^ ↑i * ((O (uo (o ↑i))) (x 0).1 * if (x 0).2 = us (o ↑i) then 1 else 0) * (Matrix.of fun i_1 j => (uo (o ↑(i.succAbove j))) (Fin.tail x i_1).1 * if (Fin.tail x i_1).2 = us (o ↑(i.succAbove j)) then 1 else 0).det = … -/ rfl
lemma Dt_anti (n o) : Anti (Dt n o) := fun p x => by rw [Dt_det,Dt_det,sg,← Matrix.det_permute]; /-> ⊢ (Matrix.of fun i j => (uo (o ↑j)) ((x ∘ ⇑p) i).1 * if ((x ∘ ⇑p) i).2 = us (o ↑j) then 1 else 0).det = ((Matrix.of fun i j => (uo (o ↑j)) (x i).1 * if (x i).2 = us (o ↑j) then 1 else 0).submatrix (⇑p) id).det -/ rfl
lemma Dt_sm (n o) (σ : Fin n → Bool) : ContDiff ℝ ∞ fun x : Fin n → Space => Dt n o fun i => (x i,σ i) := by
  simp only [Dt_det,Matrix.det_apply',Matrix.of_apply]
  --> ⊢ ContDiff ℝ ∞ fun x => ∑ σ_1, ↑↑(Equiv.Perm.sign σ_1) * ∏ i, (uo (o ↑i)) (x (σ_1 i)) * if σ (σ_1 i) = us (o ↑i) then 1 else 0
  exact .sum fun p _ => contDiff_const.mul (contDiff_prod fun i _ => (((uo _).smooth ⊤).comp (contDiff_apply _ _ _)).mul (contDiff_const (c:=if σ (p i)=us (o i) then (1:ℂ) else 0)))
lemma Dt_bal {n o x} (h : Dt n o x≠0) : ∃ p : Equiv.Perm (Fin n), ∀ i, (x (p i)).2=us (o i) := by
  rw [Dt_det,Matrix.det_apply'] at h; obtain ⟨p,-,h⟩ := exists_ne_zero_of_sum_ne_zero h
  --> h✝ : ∑ σ, ↑↑(Equiv.Perm.sign σ) * ∏ i, Matrix.of (fun i j => (uo (o ↑j)) (x i).1 * if (x i).2 = us (o ↑j) then 1 else 0) (σ i) i ≠ 0
  --> p : Equiv.Perm (Fin n)
  --> h : ↑↑(Equiv.Perm.sign p) * ∏ i, Matrix.of (fun i j => (uo (o ↑j)) (x i).1 * if (x i).2 = us (o ↑j) then 1 else 0) (p i) i ≠ 0
  exact ⟨p,fun i => by have := prod_ne_zero_iff.1 (right_ne_zero_of_mul h) i (by simp); simp at this; /-> i : Fin n;  this : (x (p i)).2 = us (o ↑i) ∧ ¬(uo (o ↑i)) (x (p i)).1 = 0 -/ exact this.1⟩
def Gd1 (x : ℕ) := x%256<Mo 1 ∧ x<512
def GdL (n : ℕ) (o : ℕ → ℕ) := (∀ i<n, Gd1 (o i)) ∧ ∀ j<n, ∀ i<j, o i<o j
lemma GdL.sk {n o} (h : GdL (n+1) o) (i) : GdL n fun k => o (Sk i k) := ⟨fun k p => h.1 _ (by grind [Sk]),fun j p k q => h.2 _ (by grind [Sk]) _ (by grind [Sk])⟩
lemma adad {n} {f g : Ob} {d : ℝ} (e : inner ℂ f g=d) (σ τ) (A B : V n) : R (ad f σ A) (ad g τ B)=(if σ=τ then d else 0)*R A B := by rw [ad_R,an_ad e,R_smulr]
lemma us_eq {x y} (a : Gd1 x) (b : Gd1 y) : us x=us y ↔ x/256=y/256 := by have := a.2; have := b.2; simp only [us,decide_eq_decide]; /-> this✝ : x < 512;  this : y < 512  ⊢ (x / 256 = 0 ↔ y / 256 = 0) ↔ x / 256 = y / 256 -/ omega
lemma uo_ip (F : Facts) {x y} (a : Gd1 x) (b : Gd1 y) : inner ℂ (O (uo x)) (O (uo y))=((Dl (x%256) (y%256):ℝ):ℂ) := fs_ip F one_lt_two a.1 b.1
lemma Dt_R (F : Facts) {n o u} (a : GdL n o) (b : GdL n u) : R (Dt n o) (Dt n u)=if ∀ k<n, o k=u k then (n.factorial:ℝ) else 0 := by
  induction n generalizing o u with
  --> a : GdL 0 o;  b : GdL 0 u
  --> ⊢ R (Dt 0 o) (Dt 0 u) = if ∀ k < 0, o k = u k then ↑(Nat.factorial 0) else 0
  | zero => rw [R_int]; /-> ⊢ ∫ (x : Cf 0), R ((Dt 0 o) x) ((Dt 0 u) x) = if ∀ k < 0, o k = u k then ↑(Nat.factorial 0) else 0 -/ simp [Dt_det,R_re,Measure.real,volume_pi]
  | succ n h =>
    --> h : ∀ {o u : ℕ → ℕ}, GdL n o → GdL n u → R (Dt n o) (Dt n u) = if ∀ k < n, o k = u k then ↑n.factorial else 0
    --> a : GdL (n + 1) o;  b : GdL (n + 1) u
    --> ⊢ R (Dt (n + 1) o) (Dt (n + 1) u) = if ∀ k < n + 1, o k = u k then ↑(n + 1).factorial else 0
    rw [Dt_s,Dt_s,R_lin,sum_congr (g:=fun _ => if ∀ k<n+1, o k=u k then (n.factorial:ℝ) else 0) rfl]; /-> ⊢ (∑ x ∈ range (n + 1), if ∀ k < n + 1, o k = u k then ↑n.factorial else 0) = … -/ simp [Nat.factorial_succ]
    --> ⊢ ∀ x ∈ range (n + 1), ∑ j ∈ range (n + 1), Sn x * R (ad (O (uo (o x))) (us (o x)) (Dt n fun k => o (Sk x k))) (ad (O (uo (u j))) (us (u j)) (Dt n fun k => u (Sk j k))) * Sn j = if ∀ k < n + 1, o k = u k then ↑n.factorial else 0
    intro i p; rw [sum_congr (g:=fun j => if i=j then if ∀ k<n+1, o k=u k then (n.factorial:ℝ) else 0 else 0) rfl,sum_ite_eq,if_pos p]
    --> i : ℕ;  p : i ∈ range (n + 1)
    --> ⊢ ∀ x ∈ range (n + 1), Sn i * R (ad (O (uo (o i))) (us (o i)) (Dt n fun k => o (Sk i k))) (ad (O (uo (u x))) (us (u x)) (Dt n fun k => u (Sk x k))) * Sn x = if i = x then … else 0
    intro j q; rw [mem_range] at p q
    --> p : i < n + 1;  j : ℕ;  q : j < n + 1
    --> ⊢ Sn i * R … (ad (O (uo (u j))) (us (u j)) (Dt n fun k => u (Sk j k))) * Sn j = if i = j then … else 0
    rw [adad (uo_ip F (a.1 i p) (b.1 j q)),h (a.sk i) (b.sk j),Dl_R]; simp only [us_eq (a.1 i p) (b.1 j q)]
    --> ⊢ Sn i * ((if o i / 256 = u j / 256 then if o i % 256 = u j % 256 then 1 else 0 else 0) * if ∀ k < n, o (Sk i k) = u (Sk j k) then ↑n.factorial else 0) * Sn j = …
    have k : (o i=u j ∧ ∀ k<n, o (Sk i k)=u (Sk j k)) ↔ i=j ∧ ∀ k<n+1, o k=u k := by
      clear h; refine ⟨fun ⟨e,r⟩ => ?_,fun ⟨e,r⟩ => e ▸ ⟨r i p,fun k _ => r _ (by grind [Sk])⟩⟩
      --> x✝ : o i = u j ∧ ∀ k < n, o (Sk i k) = u (Sk j k);  e : o i = u j
      --> r : ∀ k < n, o (Sk i k) = u (Sk j k)  ⊢ i = j ∧ ∀ k < n + 1, o k = u k
      obtain l|rfl|l := lt_trichotomy i j
      --> l : i < j
      · have x := r i (by omega); have := a.2 (i+1) (by omega) i (by omega); have := b.2 j q i l; simp [Sk,l] at x; /-> this✝ : o i < o (i + 1);  this : u i < u j;  x : o (i + 1) = u i -/ omega
      --> q : i < n + 1;  x✝ : o i = u i ∧ ∀ k < n, o (Sk i k) = u (Sk i k);  e : o i = u i
      --> r : ∀ k < n, o (Sk i k) = u (Sk i k)  ⊢ i = i ∧ ∀ k < n + 1, o k = u k
      · refine ⟨rfl,fun k z => ?_⟩
        --> k : ℕ;  z : k < n + 1
        obtain l|rfl|l := lt_trichotomy k i
        --> l : k < i
        · simpa [Sk,l] using r k (by omega)
        --> p q : k < n + 1;  x✝ : o k = u k ∧ ∀ k_1 < n, o (Sk k k_1) = u (Sk k k_1);  e : o k = u k
        --> r : ∀ k_1 < n, o (Sk k k_1) = u (Sk k k_1)
        · exact e
        --> l : i < k
        simpa only [show Sk i (k-1)=k by grind [Sk]] using r (k-1) (by omega)
      --> l : j < i
      have x := r j (by omega); have := b.2 (j+1) (by omega) j (by omega); have := a.2 i p j l; simp [Sk,l] at x; /-> this✝ : u j < u (j + 1);  this : o j < o i;  x : o j = u (j + 1) -/ omega
    rw [← ite_and (i=j)]; by_cases c : i=j ∧ ∀ k<n+1, o k=u k
    --> c : i = j ∧ ∀ k < n + 1, o k = u k  ⊢ … = if i = j ∧ ∀ k < n + 1, o k = u k then ↑n.factorial else 0
    · rw [if_pos c,if_pos (k.2 c).2,(k.2 c).1,c.1]; unfold Sn; /-> ⊢ ((if j % 2 = 0 then 1 else -1) * ((if u j / 256 = u j / 256 then if u j % 256 = u j % 256 then 1 else 0 else 0) * ↑n.factorial) * if j % 2 = 0 then 1 else -1) = ↑n.factorial -/ split <;> simp
    --> c : ¬(i = j ∧ ∀ k < n + 1, o k = u k)
    --> ⊢ … = if i = j ∧ ∀ k < n + 1, o k = u k then ↑n.factorial else 0
    rw [if_neg c]; /-> ⊢ Sn i * ((if o i / 256 = u j / 256 then if o i % 256 = u j % 256 then 1 else 0 else 0) * if ∀ k < n, o (Sk i k) = u (Sk j k) then ↑n.factorial else 0) * Sn j = 0 -/ split_ifs with x y z <;> first | exact absurd (k.1 ⟨by omega,by assumption⟩) c | simp
lemma Do_gd (F : Facts) {d} (h : d<Ndet) : GdL 12 (Do d) := by
  obtain ⟨a,b⟩ := F_det F d h
  --> a : ∀ i < 11, Do d i < Do d (i + 1);  b : ∀ i < 12, Do d i % 256 < Mo 1 ∧ Do d i / 256 = i / 6
  refine ⟨fun i p => ⟨(b i p).1,by have := (b i p).2; omega⟩,fun j p i q => ?_⟩
  --> j : ℕ;  p : j < 12;  i : ℕ;  q : i < j  ⊢ Do d i < Do d j
  induction j,q using Nat.le_induction with
  --> p : i.succ < 12  ⊢ Do d i < Do d i.succ
  | base => exact a i (by omega)
  --> n : ℕ;  hmn✝ : i.succ ≤ n;  h : n < 12 → Do d i < Do d n;  p : n + 1 < 12  ⊢ Do d i < Do d (n + 1)
  | succ n _ h => exact (h (by omega)).trans (a n (by omega))
abbrev fU (r : ℝ) := kr 3 r+-Par 11
lemma fU_bd : Bd (vN fU) := .sum fun c => (Bd.const _).mul ((kr_bd1 _ _).add (.const _))
def Bf (x y : (Sw → Sw) → V 12) := 12*(Cu*∑ k, R (x (dd k)) (y (dd k))+∑ σ, R (sl σ (x id)) (fU_bd.l (sl σ (y id))))+66*R (s2 (x id)) ((kr_bd 2).l (s2 (y id)))+(eN-Par 12)*R (x id) (y id)
lemma Bf_sym (x y) : Bf x y=Bf y x := by
  simp only [Bf,R_comm (x _),Bd.l,Bd.sym _ (s2 (x id)),Bd.sym _ (sl _ (x id))]
lemma Bf_l {ι} (s : Finset ι) (c : ι → ℝ) (x : ι → (Sw → Sw) → V 12) (y) : Bf (fun L => ∑ i∈s, (c i:ℂ)•x i L) y=∑ i∈s, c i*Bf (x i) y := by
  simp only [Bf,Fin.sum_univ_three,Fintype.sum_bool,map_sum,map_smul,R_suml,R_smull,mul_sum s,← sum_add_distrib (s:=s)]; exact sum_congr rfl fun _ _ => by ring
lemma Bf_r {ι} (s : Finset ι) (c : ι → ℝ) (x : ι → (Sw → Sw) → V 12) (y) : Bf y (fun L => ∑ i∈s, (c i:ℂ)•x i L)=∑ i∈s, c i*Bf y (x i) := by simp only [Bf_sym y,Bf_l]
def t2 (p q : ℕ) (A : V 10) (L : Sw → Sw) : V 12 := ad (O (L (uo p))) (us p) (ad (O (uo q)) (us q) A)
lemma Bf_t2 (F : Facts) {p q r s} (a : Gd1 p) (b : Gd1 q) (c : Gd1 r) (d : Gd1 s) (A B) :
    Bf (t2 p q A) (t2 r s B)=(if p/256=r/256 ∧ q/256=s/256 then Htwo (p%256) (q%256) (r%256) (s%256) else 0)*R A B := by
  have o (k) := orb_ip k 1 1 (Om 1 (p%256)) (Om 1 (r%256)) (Ok 1 (p%256)) (Ok 1 (r%256))
  --> o : ∀ (k : ℕ), inner ℂ (O (orb 1 (Om 1 (p % 256)) (Ok 1 (p % 256)))) ((Op k) (orb 1 (Om 1 (r % 256)) (Ok 1 (r % 256)))) = ↑(if Om 1 (p % 256) = Om 1 (r % 256) then OM k 1 1 (Am (Om 1 (p % 256))) (Ok 1 (p % 256)) (Ok 1 (r % 256)) else 0)
  simp only [← fs.eq_1,← uo.eq_1] at o
  --> o : ∀ (k : ℕ), inner ℂ (O (uo p)) ((Op k) (uo r)) = …
  have k (A B : V 11) (σ τ) : ∑ k, R (ad (O (dd k (uo p))) σ A) (ad (O (dd k (uo r))) τ B)=R (ad (O (uo p)) σ A) (ad (Op 1 (uo r)) τ B) := by
    simp only [ad_R,an,LinearMap.comp_apply,sl_ad]; split
    --> h✝ : σ = τ
    --> ⊢ ∑ x, R A ((ct (O ((dd x) (uo p)))) ((tn (O ((dd x) (uo r)))) B)) = R A ((ct (O (uo p))) ((tn ((Op 1) (uo r))) B))
    · simp only [ct_tn,Op1,lap_ip,sum_smul,R_sumr]
    --> h✝ : ¬σ = τ  ⊢ ∑ x, R A ((ct (O ((dd x) (uo p)))) 0) = R A ((ct (O (uo p))) 0)
    simp
  have v (σ τ) (A : V 11) : fU_bd.l (sl σ (ad (O (uo r)) τ A))=sl σ (ad (Op 4 (uo r)) τ A+((11*Par 11:ℝ):ℂ)•ad (O (uo r)) τ A) := by
    have e (y) : vN fU y=pot 4 y+11*Par 11 := by
      simp only [vN,fU,mul_add,sum_add_distrib,kr,mul_sum]; rw [sum_comm]; /-> ⊢ ∑ y_1 ∈ range (Kn 3), ∑ x ∈ range 3, -nZ x * (Kw 3 y_1 * Real.exp (-Ks 3 y_1 * ‖y - zc (nP x)‖ ^ 2)) + ∑ x ∈ range 3, -nZ x * -Par 11 = pot 4 y + 11 * Par 11 -/ simp [pot,Ng,Ow,Os,Oz,ga,Zq_eq,Zp_eq,mul_assoc,← sum_mul,nZ_sum]
    have e2 (y) : Op 4 (uo r) y=pot 4 y*uo r y := rfl
    ext x; simp only [Bd.l,Bd.op_ap,sl_ap,Nc.add,Nc.smul,ad_ap,Fin.cons_zero,e,e2,O_ap]; push_cast; /-> x : Space × Cf 11  ⊢ (↑(pot 4 x.1) + 11 * ↑(Par 11)) * (((uo r) x.1 * if σ = τ then 1 else 0) * A (Fin.tail (Fin.cons (x.1, σ) x.2))) = (↑(pot 4 x.1) * (uo r) x.1 * if σ = τ then 1 else 0) * A (Fin.tail (Fin.cons (x.1, σ) x.2)) + 11 * ↑(Par 11) * (((uo r) x.1 * if σ = τ then 1 else 0) * A (Fin.tail (Fin.cons (x.1, σ) x.2))) -/ ring
  obtain ⟨δ,hd⟩ : ∃ δ : Bool → Nc Bool, ∀ σ τ, δ σ τ=if τ=σ then 1 else 0 := ⟨fun σ => Ni.mk (f:=fun τ : Bool => if τ=σ then 1 else 0) ⟨by fun_prop,1,fun x => by dsimp; split <;> simp⟩,fun _ _ => rfl⟩
  have e (f g σ τ) (A : V 10) : s2 (ad f σ (ad g τ A))=tn (tn f g) (tn (δ σ) (tn (δ τ) A)) := by
    ext x; simp only [s2_ap,ad_ap,tn_ap,Fin.cons_zero,Fin.tail_cons,hd]; /-> x : (Space × Space) × Bool × Bool × Cf 10  ⊢ (f x.1.1 * if x.2.1 = σ then 1 else 0) * ((g x.1.2 * if x.2.2.1 = τ then 1 else 0) * A x.2.2.2) = f x.1.1 * g x.1.2 * ((if x.2.1 = σ then 1 else 0) * ((if x.2.2.1 = τ then 1 else 0) * A x.2.2.2)) -/ ring
  have dl (σ τ) : inner ℂ (δ σ) (δ τ)=((if σ=τ then 1 else 0:ℝ):ℂ) := by rw [ip,int_bool]; /-> ⊢ ∑ x, (starRingEnd ℂ) ((δ σ) x) * (δ τ) x = ↑(if σ = τ then 1 else 0) -/ cases σ <;> cases τ <;> simp [hd]
  have m {x} (a : Gd1 x) := (F_om F 1 one_lt_two _ a.1).1
  --> m : ∀ {x : ℕ}, Gd1 x → Om 1 (x % 256) < 15
  have y : inner ℂ (tn (O (uo p)) (O (uo q))) ((kr_bd 2).op (tn (O (uo r)) (O (uo s))))=_ := Yp_eq 1 _ _ _ _ ⟨m a,m b,m c,m d⟩
  --> y : inner ℂ ((tn (O (uo p))) (O (uo q))) (⋯.op ((tn (O (uo r))) (O (uo s)))) = ↑(Yp 1 (Om 1 (p % 256)) (Om 1 (q % 256)) (Om 1 (r % 256)) (Om 1 (s % 256)) (Ok 1 (p % 256)) (Ok 1 (q % 256)) (Ok 1 (r % 256)) (Ok 1 (s % 256)))
  simp only [Bf,t2,id,k,v,e,Bd.l_tn,R_tn y,R_tn (dl _ _),← sl_R]
  simp only [R_addr,R_smulr,adad (o _),adad (uo_ip F a c),adad (uo_ip F b d),us_eq a c,us_eq b d,Htwo,Hone,eN_eq,Dl_R (q%256),ite_and]
  split_ifs <;> ring
def dT (d : ℕ) (L : Sw → Sw) : V 12 := ∑ i∈range 12, (Sn i:ℂ)•∑ j∈range 11, (Sn j:ℂ)•t2 (Do d i) (Do d (Sk i j)) (Dt 10 fun k => Do d (Sk i (Sk j k))) L
lemma Dt_two (n a b) (ha : a=n+1+1) (hb : b=n+1) (o : ℕ → ℕ) (t : ℕ → ℕ → V n → V (n+1+1)) (ht : ∀ p q A, t p q A=ad (O (uo p)) (us p) (ad (O (uo q)) (us q) A)) :
    ∑ i∈range a, (Sn i:ℂ)•∑ j∈range b, (Sn j:ℂ)•t (o i) (o (Sk i j)) (Dt n fun k => o (Sk i (Sk j k)))=Dt (n+1+1) o := by
  subst ha hb; rw [Dt_s]; refine sum_congr rfl fun i _ => congrArg _ ?_
  --> i : ℕ;  x✝ : i ∈ range (n + 1 + 1)
  --> ⊢ ∑ j ∈ range (n + 1), … = ad (O (uo (o i))) (us (o i)) (Dt (n + 1) fun k => o (Sk i k))
  rw [Dt_s]; simp only [ht]; ext x
  --> x : Cf (n + 1 + 1)
  --> ⊢ (∑ x ∈ range (n + 1), ↑(Sn x) • ad (O (uo (o i))) (us (o i)) (ad (O (uo (o (Sk i x)))) (us (o (Sk i x))) (Dt n fun k => o (Sk i (Sk x k))))) x = (ad (O (uo (o i))) (us (o i)) (∑ i_1 ∈ range (n + 1), ↑(Sn i_1) • ad (O (uo (o (Sk i i_1)))) (us (o (Sk i i_1))) (Dt n fun k => o (Sk i (Sk i_1 k))))) x
  simp only [Nc.sum,Nc.smul,ad_ap,mul_sum]; exact sum_congr rfl fun j _ => by ring
lemma dT_id (d) : dT d id=Dt 12 (Do d) := by
  rw [dT]; /-> ⊢ ∑ i ∈ range 12, ↑(Sn i) • ∑ j ∈ range 11, ↑(Sn j) • t2 (Do d i) (Do d (Sk i j)) (Dt 10 fun k => Do d (Sk i (Sk j k))) id = Dt 12 (Do d) -/ exact Dt_two 10 12 11 rfl rfl (Do d) (fun p q A => t2 p q A id) fun p q A => by rw [t2]; /-> p q : ℕ;  A : V 10  ⊢ ad (O (id (uo p))) (us p) (ad (O (uo q)) (us q) A) = ad (O (uo p)) (us p) (ad (O (uo q)) (us q) A) -/ rfl
lemma hd_lin {s : Finset ℕ} {c : ℕ → ℂ} {f g : ℕ → V 12} {u : ℝ → Cf 12} {z : Cf 12} (h : ∀ i, HasDerivAt (fun t => f i (u t)) (g i z) 0) :
    HasDerivAt (fun t => (∑ i∈s, c i•f i) (u t)) ((∑ i∈s, c i•g i) z) 0 := by
  simp only [Nc.sum,Nc.smul]; /-> ⊢ HasDerivAt (fun t => ∑ i ∈ s, c i * (f i) (u t)) (∑ i ∈ s, c i * (g i) z) 0 -/ exact .fun_sum fun i _ => (h i).const_mul _
lemma hd_t2 (p q A k z) : HasDerivAt (fun t => t2 p q A id (mv 0 k t z)) (t2 p q A (dd k) z) 0 := by
  cases z using Fin.consCases with | _ y x
  --> y : Space × Bool;  x : Fin 11 → Space × Bool
  --> ⊢ HasDerivAt (fun t => (t2 p q A id) (mv 0 k t (Fin.cons y x))) ((t2 p q A ⇑(dd k)) (Fin.cons y x)) 0
  obtain ⟨y,σ⟩ := y
  --> y : Space;  σ : Bool
  --> ⊢ HasDerivAt (fun t => (t2 p q A id) (mv 0 k t (Fin.cons (y, σ) x))) ((t2 p q A ⇑(dd k)) (Fin.cons (y, σ) x)) 0
  simp only [mv_cons,t2,ad_ap,Fin.cons_zero,Fin.tail_cons,id,O_ap]
  --> ⊢ HasDerivAt (fun t => ((uo p) (y + t • ee k) * if σ = us p then 1 else 0) * (((uo q) (x 0).1 * if (x 0).2 = us q then 1 else 0) * A (Fin.tail x))) ((((dd k) (uo p)) y * if σ = us p then 1 else 0) * (((uo q) (x 0).1 * if (x 0).2 = us q then 1 else 0) * A (Fin.tail x))) 0
  refine .mul_const (.mul_const ?_ _) _
  --> ⊢ HasDerivAt (fun t => (uo p) (y + t • ee k)) (((dd k) (uo p)) y) 0
  simpa using dd_hd (uo p) k y 0
lemma lin_ap (s : Finset ℕ) (c : ℕ → ℂ) (f : ℕ → V 12) (x) : (∑ i∈s, c i•f i) x=∑ i∈s, c i*f i x := by simp only [Nc.sum,Nc.smul]
lemma Dl_sum (f g : ℕ → ℕ) (n) : ∑ x∈range n, Dl (f x) (g x)=n ↔ ∀ k<n, f k=g k := by
  simpa [Dl] using card_filter_eq_iff (s:=range n) (p:=fun x => f x=g x)
lemma sk_sum (f : ℕ → ℕ) {n i} (h : i<n+1) : ∑ k∈range (n+1), f k=f i+∑ k∈range n, f (Sk i k) := by
  rw [sum_range,sum_range,Fin.sum_univ_succAbove _ ⟨i,h⟩]; congr! 3; simp only [Sk,Fin.succAbove,Fin.lt_def,Fin.val_castSucc]; split <;> rfl
lemma Df_eq {d e i j k l} (p : k<12) (q : l<11) (h : ∀ x<10, Do d (Sk i (Sk j x))=Do e (Sk k (Sk l x))) : Df d e=Mis d (Do e k)+Mis d (Do e (Sk k l)) := by
  rw [Df,sk_sum _ p,sk_sum _ q,sum_eq_zero,add_zero]; intro x m; rw [mem_range] at m
  --> x : ℕ;  m : x < 10  ⊢ Mis d (Do e (Sk k (Sk l x))) = 0
  rw [← h x m,Mis,if_neg]; rw [sum_eq_zero_iff]; intro z
  --> z : ∀ i_1 ∈ range 12, Dl (Do d i_1) (Do d (Sk i (Sk j x))) = 0  ⊢ False
  simpa [Dl] using z (Sk i (Sk j x)) (by simp only [mem_range,Sk]; /-> ⊢ (if (if x < j then x else x + 1) < i then if x < j then x else x + 1 else (if x < j then x else x + 1) + 1) < 12 -/ split_ifs <;> omega)
lemma Bf_dT (F : Facts) {d e} (a : d<Ndet) (b : e<Ndet) : Bf (dT d) (dT e)=(Nat.factorial 10:ℝ)*if Df d e ≤ 2 then Hdet d e (Df d e) (Df e d) else 0 := by
  have a := Do_gd F a; have b := Do_gd F b
  --> a : GdL 12 (Do d);  b : GdL 12 (Do e)
  unfold dT; simp only [Bf_l]; simp only [Bf_r,Hdet,Hin,ite_sum_zero,mul_sum]
  refine sum_congr rfl fun i p => sum_congr rfl fun j q => sum_congr rfl fun k r => sum_congr rfl fun l s => ?_
  --> i : ℕ;  p : i ∈ range 12;  j : ℕ;  q : j ∈ range 11;  k : ℕ;  r : k ∈ range 12;  l : ℕ
  --> s : l ∈ range 11  ⊢ (long)
  rw [mem_range] at p q r s
  --> p : i < 12;  q : j < 11;  r : k < 12;  s : l < 11  ⊢ (long)
  rw [Bf_t2 F (a.1 i p) ((a.sk i).1 j q) (b.1 k r) ((b.sk k).1 l s),Dt_R F ((a.sk i).sk j) ((b.sk k).sk l)]
  simp only [Hel,Dl_sum]
  by_cases h : ∀ x<10, Do d (Sk i (Sk j x))=Do e (Sk k (Sk l x))
  --> h : ∀ x < 10, Do d (Sk i (Sk j x)) = Do e (Sk k (Sk l x))  ⊢ (long)
  · have m (d x) : Mis d x ≤ 1 := by unfold Mis; /-> ⊢ (if ∑ i ∈ range 12, Dl (Do d i) x = 0 then 1 else 0) ≤ 1 -/ split <;> omega
    have m2 (d x y) : Mis d x+Mis d y ≤ 2 := add_le_add (m _ _) (m _ _)
    simp only [Df_eq r s h,Df_eq p q fun x z => (h x z).symm,eq_true h,add_le_add_iff_left,m,m2,le_refl,if_true,and_true,Sn_e]; split <;> ring
  --> h : ¬∀ x < 10, Do d (Sk i (Sk j x)) = Do e (Sk k (Sk l x))  ⊢ (long)
  simp only [eq_false h,and_false,if_false,ite_self,mul_zero]
lemma up1 (F : Facts) (X : (Sw → Sw) → V 12) (neg : Bf X X<0) (a : Anti (X id)) (b : ∀ k z, HasDerivAt (fun t => X id (mv 0 k t z)) (X (dd k) z) 0)
    (c : ∀ σ x, ¬Bal σ → X id (zp σ x)=0) (d : ContDiff ℝ ∞ (cz s0 (X id))) : ∃ ψ, Mol.IsState ψ ∧ Mol.energy ψ<Par 12 := by
  obtain ⟨-,-,-,-,-,-,-,e0,-,cu,-⟩ := F_par F
  --> e0 : 0 ≤ Eps 2;  cu : 1 / 2 + 88 * Eps 2 ≤ Cu
  refine upper_red (f:=fU) (g:=kr 2) e0 cu (fun r p => ?_) (maj e0 (F_maj2 F)) fU_bd (kr_bd 2) ⟨X id,fun k => X (dd k),a,b,c,d⟩ (by rw [St.En]; rw [Bf] at neg; /-> neg : 12 * (Cu * ∑ k, R (X ⇑(dd k)) (X ⇑(dd k)) + ∑ σ, R ((sl σ) (X id)) (fU_bd.l ((sl σ) (X id)))) + 66 * R (s2 (X id)) (Bf._proof_1.l (s2 (X id))) + (eN - Par 12) * R (X id) (X id) < 0  ⊢ (long) -/ exact neg)
  --> r : ℝ;  p : r > 0  ⊢ fU r ≤ 1 / r
  have := mino (F_min3 F) p.le; unfold fU; /-> this : 0 < kr 6 r ∧ (0 < r → kr 3 r - Par 11 + 1 / kr 6 r ≤ 1 / r)  ⊢ kr 3 r + -Par 11 ≤ 1 / r -/ linarith [this.2 p,one_div_pos.2 this.1]
lemma neg_en (F : Facts) (X) (hX : X=fun L => ∑ d∈range Ndet, (Cic d:ℂ)•dT d L) : Bf X X<0 := by
    have t (f : ℕ → ℕ → ℝ) (h : ∀ i j, f i j=f j i) (n) : ∑ d∈range n, Cic d*∑ e∈range n, Cic e*f d e=∑ d∈range n, Cic d*∑ e∈range (d+1), ((if d=e then 1 else 2:ℕ):ℝ)*Cic e*f d e := by
      induction n with
      --> ⊢ ∑ d ∈ range 0, Cic d * ∑ e ∈ range 0, Cic e * f d e = ∑ d ∈ range 0, …
      | zero => simp
      | succ n i =>
        --> i : ∑ d ∈ range n, Cic d * ∑ e ∈ range n, Cic e * f d e = ∑ d ∈ range n, Cic d * ∑ e ∈ range (d + 1), ↑(if d = e then 1 else 2) * Cic e * f d e
        --> ⊢ ∑ d ∈ range (n + 1), Cic d * ∑ e ∈ range (n + 1), Cic e * f d e = ∑ d ∈ range (n + 1), …
        conv_rhs => rw [sum_range_succ,← i,sum_range_succ,sum_congr (g:=fun e => 2*(Cic e*f n e)) (f:=fun e => ((if n=e then 1 else 2:ℕ):ℝ)*Cic e*f n e) rfl fun e p => by simp [(mem_range.1 p).ne',mul_assoc]]
        --> ⊢ … = ∑ d ∈ range n, Cic d * ∑ e ∈ range n, Cic e * f d e + Cic n * (∑ e ∈ range n, 2 * (Cic e * f n e) + ↑(if n = n then 1 else 2) * Cic n * f n n)
        simp only [sum_range_succ,mul_add,sum_add_distrib,h _ n,mul_left_comm _ (Cic n),← mul_sum,if_true]; /-> ⊢ ∑ x ∈ range n, Cic x * ∑ e ∈ range n, Cic e * f x e + Cic n * ∑ e ∈ range n, Cic e * f n e + (Cic n * ∑ i ∈ range n, Cic i * f n i + Cic n * (Cic n * f n n)) = ∑ x ∈ range n, Cic x * ∑ e ∈ range n, Cic e * f x e + (Cic n * (2 * ∑ e ∈ range n, Cic e * f n e) + Cic n * (↑1 * Cic n * f n n)) -/ ring
    rw [hX,Bf_l]; simp only [Bf_r _ Cic dT]; rw [t (fun d e => Bf (dT d) (dT e)) fun _ _ => Bf_sym _ _]
    --> ⊢ ∑ d ∈ range Ndet, Cic d * ∑ e ∈ range (d + 1), ↑(if d = e then 1 else 2) * Cic e * Bf (dT d) (dT e) < 0
    refine lt_of_eq_of_lt ?_ (mul_neg_of_pos_of_neg (a:=(Nat.factorial 10:ℝ)) (by positivity) (F_up F))
    --> ⊢ … = ↑(Nat.factorial 10) * ∑ d ∈ range Ndet, Cic d * ∑ e ∈ range (d + 1), if Df d e ≤ 2 then ↑(if d = e then 1 else 2) * Cic e * Hdet d e (Df d e) (Df e d) else 0
    simp only [mul_sum]; refine sum_congr rfl fun d p => sum_congr rfl fun e q => ?_
    --> d : ℕ;  p : d ∈ range Ndet;  e : ℕ;  q : e ∈ range (d + 1)
    --> ⊢ Cic d * (↑(if d = e then 1 else 2) * Cic e * Bf (dT d) (dT e)) = ↑(Nat.factorial 10) * (Cic d * …)
    rw [mem_range] at p q; rw [Bf_dT F p (by omega)]; /-> p : d < Ndet;  q : e < d + 1  ⊢ Cic d * (↑(if d = e then 1 else 2) * Cic e * (↑(Nat.factorial 10) * if Df d e ≤ 2 then Hdet d e (Df d e) (Df e d) else 0)) = … -/ split_ifs <;> ring
attribute [local irreducible] Dt dT
lemma upper (F : Facts) : ∃ ψ, Mol.IsState ψ ∧ Mol.energy ψ<Par 12 := by
  obtain ⟨-,-,-,-,-,-,-,e0,-,cu,-⟩ := F_par F
  --> e0 : 0 ≤ Eps 2;  cu : 1 / 2 + 88 * Eps 2 ≤ Cu
  obtain ⟨X,hX⟩ : ∃ X : (Sw → Sw) → V 12, X=fun L => ∑ d∈range Ndet, (Cic d:ℂ)•dT d L := ⟨_,rfl⟩
  have e (x) : X id x=∑ d∈range Ndet, Cic d*Dt 12 (Do d) x := by simp only [hX,dT_id,lin_ap]
  refine up1 F X (neg_en F X hX) (fun p x => ?_) (fun k z => ?_) (fun σ x b => ?_) ?_
  --> p : Equiv.Perm (Fin 12);  x : Fin 12 → Space × Bool  ⊢ (X id) (x ∘ ⇑p) = sg p * (X id) x
  · simp only [e,Dt_anti _ _ p,mul_sum]; /-> ⊢ ∑ x_1 ∈ range Ndet, ↑(Cic x_1) * (sg p * (Dt 12 (Do x_1)) x) = ∑ i ∈ range Ndet, sg p * (↑(Cic i) * (Dt 12 (Do i)) x) -/ exact sum_congr rfl fun _ _ => mul_left_comm _ _ _
  --> k : Fin 3;  z : Cf 12  ⊢ HasDerivAt (fun t => (X id) (mv 0 k t z)) ((X ⇑(dd k)) z) 0
  · rw [hX]; refine hd_lin fun d => ?_
    --> d : ℕ  ⊢ HasDerivAt (fun t => (dT d id) (mv 0 k t z)) ((dT d ⇑(dd k)) z) 0
    rw [dT,dT]; /-> ⊢ HasDerivAt (fun t => (∑ i ∈ range 12, ↑(Sn i) • ∑ j ∈ range 11, ↑(Sn j) • t2 (Do d i) (Do d (Sk i j)) (Dt 10 fun k => Do d (Sk i (Sk j k))) id) (mv 0 k t z)) ((∑ i ∈ range 12, ↑(Sn i) • ∑ j ∈ range 11, ↑(Sn j) • t2 (Do d i) (Do d (Sk i j)) (Dt 10 fun k => Do d (Sk i (Sk j k))) ⇑(dd k)) z) 0 -/ exact hd_lin fun i => hd_lin fun j => hd_t2 _ _ _ k z
  --> σ : Fin 12 → Bool;  x : XX;  b : ¬Bal σ  ⊢ (X id) (zp σ x) = 0
  · rw [e]; refine sum_eq_zero fun d p => mul_eq_zero_of_right _ ?_
    --> d : ℕ;  p : d ∈ range Ndet  ⊢ (Dt 12 (Do d)) (zp σ x) = 0
    contrapose! b; obtain ⟨q,h⟩ := Dt_bal b
    --> b : (Dt 12 (Do d)) (zp σ x) ≠ 0;  q : Equiv.Perm (Fin 12)
    --> h : ∀ (i : Fin 12), (zp σ x (q i)).2 = us (Do d ↑i)  ⊢ Bal σ
    exact ⟨q,funext fun i => (h i).trans (by simp only [us,s0,((F_det F d (mem_range.1 p)).2 i i.2).2,decide_eq_decide]; /-> i : Fin 12  ⊢ ↑i / 6 = 0 ↔ ↑i < 6 -/ omega)⟩
  --> ⊢ ContDiff ℝ ∞ ⇑((cz s0) (X id))
  rw [show ⇑(cz s0 (X id))=_ from funext fun x => e (zp s0 x)]
  --> ⊢ ContDiff ℝ ∞ fun x => ∑ d ∈ range Ndet, ↑(Cic d) * (Dt 12 (Do d)) (zp s0 x)
  exact .sum fun d _ => contDiff_const.mul (Dt_sm 12 _ s0)
lemma both (F : Facts) {a b : ℝ} (p : a ≤ Numerics.Lower) (q : Par 12 ≤ b) : Claim a ∧ ¬Claim b := by
  obtain ⟨ψ,s,h⟩ := upper F
  --> ψ : (Fin 12 → Space) → ℝ;  s : Mol.IsState ψ;  h : Mol.energy ψ < Par 12
  have l : ∀ e∈Mol.energy '' {ψ | Mol.IsState ψ}, a ≤ e := by rintro _ ⟨f,s,rfl⟩; /-> f : (Fin 12 → Space) → ℝ;  s : f ∈ {ψ | Mol.IsState ψ}  ⊢ a ≤ Mol.energy f -/ exact p.trans (lower F s)
  exact ⟨le_csInf ⟨_,ψ,s,rfl⟩ l,not_le.2 ((csInf_le ⟨a,l⟩ ⟨ψ,s,rfl⟩).trans_lt (h.trans_le q))⟩
end KK
end
end

theorem main : Facts → Claim (-53.73105) ∧ ¬Claim (-53.17225) :=
  fun F => both F (F_lo F) (F_ub F)
```
